# LiHe₃²⁺: spin gap: bounds proved in Lean

## Problem

I want rigorous lower and upper bounds on a spin gap, in hartree, of LiHe₃²⁺ in a three-dimensional arrangement. It is the lowest energy among states with total spin 3/2, minus the lowest among states with total spin 1/2. The Hamiltonian is the nonrelativistic Coulomb one, with fixed point nuclei, and the energy includes their repulsion. The Lean file below gives their positions in bohr.

## Result

The exact value is between 0.2286131 and 0.9983917. The bounds differ by 77% of the upper one.

## The claim in Lean 4

```lean
import Mathlib

open MeasureTheory

abbrev Space := EuclideanSpace ℝ (Fin 3)

/-- `N` quantum particles: their masses, their potential energy, and a condition on their wave function. -/
structure Particles (N : ℕ) where
  mass : Fin N → ℝ
  potential : (Fin N → Space) → ℝ
  Allowed : ((Fin N → Space) → ℝ) → Prop

def Particles.IsState {N : ℕ} (S : Particles N) (ψ : (Fin N → Space) → ℝ) : Prop :=
  ContDiff ℝ (⊤ : ℕ∞) ψ ∧ HasCompactSupport ψ ∧ S.Allowed ψ ∧ ∫ x, ψ x ^ 2 = 1

noncomputable def kinetic {N : ℕ} (mass : Fin N → ℝ) (ψ : (Fin N → Space) → ℝ)
    (x : Fin N → Space) : ℝ :=
  ∑ i, ∑ k, fderiv ℝ ψ x (Pi.single i (EuclideanSpace.single k 1)) ^ 2 / (2 * mass i)

noncomputable def Particles.energy {N : ℕ} (S : Particles N) (ψ : (Fin N → Space) → ℝ) : ℝ :=
  ∫ x, (kinetic S.mass ψ x + S.potential x * ψ x ^ 2)

noncomputable def Particles.groundEnergy {N : ℕ} (S : Particles N) : ℝ :=
  sInf (S.energy '' {ψ | S.IsState ψ})

/-- The Pauli principle for electrons, of which the first `up` have spin up and the rest spin down. -/
def Pauli {N : ℕ} (up : ℕ) (ψ : (Fin N → Space) → ℝ) : Prop :=
  ∀ i j : Fin N, i ≠ j → (i.val < up ↔ j.val < up) → ∀ x, ψ (x ∘ Equiv.swap i j) = -ψ x

/-- The Coulomb energy of electrons at `x`, among nuclei given as (charge, position). -/
noncomputable def coulomb {N : ℕ} (nuclei : List (ℝ × Space)) (x : Fin N → Space) : ℝ :=
  ∑ i, ((∑ j ∈ Finset.Iio i, 1 / ‖x i - x j‖) - (nuclei.map fun n => n.1 / ‖x i - n.2‖).sum)

/-- The Coulomb repulsion of the nuclei, with each pair counted once. -/
noncomputable def nuclearRepulsion : List (ℝ × Space) → ℝ
  | [] => 0
  | n :: rest => (rest.map fun m => n.1 * m.1 / ‖n.2 - m.2‖).sum + nuclearRepulsion rest

/-- `N` electrons, `up` of them with spin up, among fixed nuclei. -/
noncomputable def molecule (N up : ℕ) (nuclei : List (ℝ × Space)) : Particles N where
  mass _ := 1
  potential x := coulomb nuclei x + nuclearRepulsion nuclei
  Allowed := Pauli up

/-- The same particles, with a further condition on their wave function. -/
def Particles.restrict {N : ℕ} (S : Particles N) (P : ((Fin N → Space) → ℝ) → Prop) : Particles N :=
  { S with Allowed := fun ψ => S.Allowed ψ ∧ P ψ }

/-- The same particles, with `V` added to their potential energy. -/
def Particles.perturb {N : ℕ} (S : Particles N) (V : (Fin N → Space) → ℝ) : Particles N :=
  { S with potential := fun x => S.potential x + V x }

/-- The energy levels, by the min-max principle. They are counted from 0, with multiplicity. -/
noncomputable def Particles.level {N : ℕ} (S : Particles N) (k : ℕ) : ℝ :=
  sInf {E | ∃ ψ : Fin (k + 1) → (Fin N → Space) → ℝ, ∀ c : Fin (k + 1) → ℝ, ∑ a, c a ^ 2 = 1 →
    S.IsState (∑ a, c a • ψ a) ∧ S.energy (∑ a, c a • ψ a) ≤ E}

noncomputable def mean {N : ℕ} (f ψ : (Fin N → Space) → ℝ) : ℝ :=
  ∫ x, f x * ψ x ^ 2

/-- The value of `A` in the ground state, or its least value if there are several: the lower limit of
`A ψ` as the energy of `ψ` tends to the lowest. -/
noncomputable def Particles.groundValue {N : ℕ} (S : Particles N) (A : ((Fin N → Space) → ℝ) → ℝ) : ℝ :=
  sSup {a | ∃ ε > 0, ∀ ψ, S.IsState ψ → S.energy ψ ≤ S.groundEnergy + ε → a ≤ A ψ}

/-- Fock's condition that the spin can't be raised. With `Pauli up`, it makes the total spin exactly `up - N / 2`. -/
def PureSpin {N : ℕ} (up : ℕ) (ψ : (Fin N → Space) → ℝ) : Prop :=
  ∀ j : Fin N, up ≤ j.val → ∀ x, ψ x = ∑ i : Fin N with i.val < up, ψ (x ∘ Equiv.swap i j)

noncomputable def nuclei : List (ℝ × Space) :=
  [(3, !₂[0.073, 0.015, -2.67]), (2, !₂[-0.251, 0.962, 0.308]), (2, !₂[0.174, 1.006, 2.377]),
   (2, !₂[-0.033, -1.99, 1.32])]

noncomputable def reference : Particles 7 :=
  (molecule 7 4 nuclei).restrict fun ψ =>
    PureSpin 4 ψ

noncomputable def states : Particles 7 :=
  (molecule 7 5 nuclei).restrict fun ψ =>
    PureSpin 5 ψ

noncomputable def quantity : ℝ :=
  states.groundEnergy - reference.groundEnergy

def Claim (bound : ℝ) : Prop :=
  bound ≤ quantity
```

## Numerical facts

These assertions were checked in ball arithmetic. The proof assumes them, as the proposition `Facts` about exact real numbers, with their definitions in the namespace `Numerics`. A body of `...` stands for an array in the certificate.

```python
# Left out here: 78 repetitive lines, which define qm_gauss_derivative, qm_gauss_coefficient, qm_boys_down, qm_hermite_coulomb, qm_expansion, qm_product, qm_overlap, qm_slopes, qm_triple, qm_avg_inv, qm_avg_inv_sq, qm_avg_sq_div and more.

def db(k: Nat, t: Nat) -> Nat: ...
def dinfo(d: Nat, k: Nat) -> Nat: ...
def dsc(t: Nat) -> Real: ...
def dpar(k: Nat) -> Nat: ...
def dreal(k: Nat) -> Real: ...
def dprim(i: Nat, k: Nat) -> Real: ...
def tptr(r: Nat) -> Nat: ...
def tidx(t: Nat) -> Nat: ...
def tval(t: Nat) -> Real: ...

# Unpacking of the data. The proof needs to know nothing about it.
def dnat(t: Nat) -> Nat:
    return db(0, t) + 256 * (db(1, t) + 256 * (db(2, t) + 256 * (db(3, t) + 256 * (db(4, t) + 256 * db(5, t)))))
def dint(t: Nat) -> Real:
    u = dnat(t)
    return real(u // 2) if u % 2 == 0 else -real((u + 1) // 2)
def dm(d: Nat, i: Nat, j: Nat) -> Real:
    return dint(dinfo(d, 0) + (i * (i + 1) // 2 if dinfo(d, 1) == 0 else i * dinfo(d, 1)) + j) * dsc(dinfo(d, 2) + i) * dsc(dinfo(d, 3) + j)
def dsym(d: Nat, i: Nat, j: Nat) -> Real:
    return dm(d, max(i, j), min(i, j))
def dn(d: Nat, i: Nat) -> Nat:
    return dnat(dinfo(d, 0) + i)
def tl(r: Nat) -> Nat:
    return tptr(r + 1) - tptr(r)
def ti(n: Nat, r: Nat, k: Nat) -> Nat:
    return tidx(tptr(r) + k) % n
def tx(r: Nat, k: Nat) -> Real:
    return tval(tptr(r) + k)
def nkd(i: Nat, j: Nat) -> Real:
    return 1 if i == j else 0

# The nuclei.
@table(4)
def nuZ(c: Nat) -> Real:
    return 3 if c == 0 else 2
@table(4, 3)
def nuR(c: Nat, k: Nat) -> Real:
    return (0.073 if k == 0 else 0.015 if k == 1 else -2.67) if c == 0 else (-0.251 if k == 0 else 0.962 if k == 1 else 0.308) if c == 1 else (0.174 if k == 0 else 1.006 if k == 1 else 2.377) if c == 2 else (-0.033 if k == 0 else -1.99 if k == 1 else 1.32)
enuc = sum(nuZ(c) * nuZ(e) / sqrt(sum((nuR(c, k) - nuR(e, k)) ** 2 for k in range(3))) for c in range(4) for e in range(c))

# Spherical Gaussians: nL for the lower bounds, and then nU for the upper bounds.
nL = dpar(0) + 1
nU = dpar(1) + 1
nP = nL + nU
@table(nP)
def pa(i: Nat) -> Real:
    return exp(dprim(i, 3))
@table(nP)
def pn(i: Nat) -> Real:
    return sqrt(sqrt(2 * pa(i) / pi)) ** 3
@table(nP, nP)
def ps(i: Nat, j: Nat) -> Real:
    return 1 / (pa(i) + pa(j))
def pd2(i: Nat, j: Nat) -> Real:
    return (dprim(i, 0) - dprim(j, 0)) ** 2 + (dprim(i, 1) - dprim(j, 1)) ** 2 + (dprim(i, 2) - dprim(j, 2)) ** 2
@table(nP, nP)
def pS(i: Nat, j: Nat) -> Real:
    return pn(i) * pn(j) * exp(-(pa(i) * pa(j) * ps(i, j) * pd2(i, j))) * sqrt(pi * ps(i, j)) ** 3
@table(nP, nP, 3)
def pP(i: Nat, j: Nat, k: Nat) -> Real:
    return (pa(i) * dprim(i, k) + pa(j) * dprim(j, k)) * ps(i, j)

# The means of 1/r and r in a cloud exp(-r^2/s) at squared distance d.
def ck(s: Real, d: Real) -> Real:
    x = d / s
    return erf(sqrt(x)) / sqrt(d) if 0.000001 < x else 2 / sqrt(pi * s) * boys(0, x)
def rk(s: Real, d: Real) -> Real:
    return (d + s / 2) * ck(s, d) + s / sqrt(pi * s) * exp(-(d / s))
def pdn(c: Nat, i: Nat, j: Nat) -> Real:
    return (pP(i, j, 0) - nuR(c, 0)) ** 2 + (pP(i, j, 1) - nuR(c, 1)) ** 2 + (pP(i, j, 2) - nuR(c, 2)) ** 2
def pd4(i: Nat, j: Nat, k: Nat, l: Nat) -> Real:
    return (pP(i, j, 0) - pP(k, l, 0)) ** 2 + (pP(i, j, 1) - pP(k, l, 1)) ** 2 + (pP(i, j, 2) - pP(k, l, 2)) ** 2
def pT(i: Nat, j: Nat) -> Real:
    m = pa(i) * pa(j) * ps(i, j)
    return pS(i, j) * (m * (3 - 2 * m * pd2(i, j)))
def pV(c: Nat, i: Nat, j: Nat) -> Real:
    return pS(i, j) * ck(ps(i, j), pdn(c, i, j))

# Integrals of the primitive functions of the upper bounds. Unordered pairs are numbered by ux.
nUU = nU * (nU + 1) // 2
@table(nUU)
def uI(t: Nat) -> Nat:
    return dn(10, t)
@table(nUU)
def uJ(t: Nat) -> Nat:
    return dn(11, t)
@table(nU, nU)
def ux(i: Nat, j: Nat) -> Nat:
    return max(i, j) * (max(i, j) + 1) // 2 + min(i, j)
assert all(uI(ux(i, j)) == max(i, j) and uJ(ux(i, j)) == min(i, j) for i in range(nU) for j in range(nU))
@table(nUU, nUU)
def uEh(t: Nat, u: Nat) -> Real:
    return pS(nL + uI(t), nL + uJ(t)) * pS(nL + uI(u), nL + uJ(u)) * ck(ps(nL + uI(t), nL + uJ(t)) + ps(nL + uI(u), nL + uJ(u)), pd4(nL + uI(t), nL + uJ(t), nL + uI(u), nL + uJ(u))) if u <= t else 0
def uE(t: Nat, u: Nat) -> Real:
    return uEh(max(t, u), min(t, u))
@table(nU, nU)
def uH(i: Nat, j: Nat) -> Real:
    return pT(nL + i, nL + j) - sum(nuZ(c) * pV(c, nL + i, nL + j) for c in range(4))
def sk(i: Nat, k: Nat) -> Nat:
    return k if k < i else k + 1
@table(32)
def sgn(i: Nat) -> Real:
    return (-1) ** i
def spl(r: Nat, p: Nat) -> Real:
    return nkd(r + 1, p) * nkd(r % 2, 0)

# A configuration interaction with exactly pure spin.
d_um = dpar(100)
@table(d_um)
def d_uL(r: Nat) -> Nat:
    return dn(102, r)
@table(d_um, nU)
def d_uX(r: Nat, k: Nat) -> Real:
    return dm(100, r, k)
@table(d_um, nU)
def d_uN(r: Nat, k: Nat) -> Nat:
    return dn(101, r * nU + k) % nU
d_umm = d_um * (d_um + 1) // 2
@table(d_um, d_um)
def d_uS(p: Nat, q: Nat) -> Real:
    return sum(d_uX(p, k) * pS(nL + d_uN(p, k), nL + d_uN(q, l)) * d_uX(q, l) for k in range(d_uL(p)) for l in range(d_uL(q)))
@table(d_um, d_um)
def d_uH(p: Nat, q: Nat) -> Real:
    return sum(d_uX(p, k) * uH(d_uN(p, k), d_uN(q, l)) * d_uX(q, l) for k in range(d_uL(p)) for l in range(d_uL(q)))
@table(d_um, d_um)
def d_uW(i: Nat, j: Nat) -> Real:
    return d_uS(j, i) - sum(d_uW(k, j) * d_uW(k, i) / d_uW(k, k) for k in range(i))
@table(d_um, d_um)
def d_uU(i: Nat, p: Nat) -> Real:
    return (nkd(i, p) - sum(d_uW(k, i) / sqrt(d_uW(k, k)) * d_uU(k, p) for k in range(i))) / sqrt(d_uW(i, i))
assert d_um <= nU
assert all(0 < d_uW(i, i) for i in range(d_um))
@table(d_um, d_um)
def d_uh(i: Nat, j: Nat) -> Real:
    return sum(d_uU(i, p) * d_uH(p, q) * d_uU(j, q) for p in range(i + 1) for q in range(j + 1))
@table(nUU, nU, d_um)
def d_u1(t: Nat, l: Nat, r: Nat) -> Real:
    return sum(d_uX(r, k) * uE(t, ux(l, d_uN(r, k))) for k in range(d_uL(r)))
@table(d_umm, nUU)
def d_u2(u: Nat, t: Nat) -> Real:
    return sum(d_uX(uI(u), l) * d_u1(t, d_uN(uI(u), l), uJ(u)) for l in range(d_uL(uI(u))))
@table(d_umm, nU, d_um)
def d_u3(t: Nat, l: Nat, r: Nat) -> Real:
    return sum(d_uX(r, k) * d_u2(t, ux(l, d_uN(r, k))) for k in range(d_uL(r)))
@table(d_umm, d_umm)
def d_u4(u: Nat, t: Nat) -> Real:
    return sum(d_uX(uI(u), l) * d_u3(t, d_uN(uI(u), l), uJ(u)) for l in range(d_uL(uI(u))))
@table(d_umm, d_um, d_um)
def d_u5(t: Nat, l: Nat, r: Nat) -> Real:
    return sum(d_uU(r, k) * d_u4(t, ux(l, k)) for k in range(r + 1))
@table(d_umm, d_umm)
def d_u6(u: Nat, t: Nat) -> Real:
    return sum(d_uU(uI(u), l) * d_u5(t, l, uJ(u)) for l in range(uI(u) + 1))
@table(d_umm, d_um, d_um)
def d_u7(t: Nat, l: Nat, r: Nat) -> Real:
    return sum(d_uU(r, k) * d_u6(t, ux(l, k)) for k in range(r + 1))
@table(d_umm, d_umm)
def d_u8(u: Nat, t: Nat) -> Real:
    return sum(d_uU(uI(u), l) * d_u7(t, l, uJ(u)) for l in range(uI(u) + 1))
d_UB = dreal(100)
def d_uc0(w: Nat) -> Real:
    return enuc - d_UB if w == 0 else 0
@table(2, 2 * d_um, 2 * d_um)
def d_uc1(w: Nat, p: Nat, q: Nat) -> Real:
    return (d_uh(p // 2, q // 2) if p % 2 == q % 2 else 0) if w == 0 else sum(spl(r, p) * spl(r, q) for r in range(2 * d_um))
def d_uc2(w: Nat, p: Nat, q: Nat, r: Nat, s: Nat) -> Real:
    return (d_u8(ux(p // 2, q // 2), ux(r // 2, s // 2)) if p % 2 == q % 2 and r % 2 == s % 2 else 0) / 2 if w == 0 else -(spl(s, p) * spl(r, q))
d_und = dpar(101)
@table(d_und, 7)
def d_ua(d: Nat, i: Nat) -> Nat:
    return dn(103, i * d_und + d)
@table(d_und)
def d_uv(d: Nat) -> Real:
    return dm(104, 0, d)
@table(2 * d_um, d_und)
def d_uo(p: Nat, d: Nat) -> Nat:
    return sum(1 if d_ua(d, k) == p else 0 for k in range(7))
def d_uup(d: Nat) -> Nat:
    return sum(1 if d_ua(d, k) % 2 == 0 else 0 for k in range(7))
assert all(d_ua(d, i) < 2 * d_um and all(d_ua(d, j) < d_ua(d, i) for j in range(i)) for d in range(d_und) for i in range(7))
assert all(d_uup(d) == 4 for d in range(d_und))
def d_uel(w: Nat, a: Nat, e: Nat) -> Real:
    return ((d_uc0(w) if sum(0 if d_ua(a, m) == d_ua(e, m) else 1 for m in range(7)) == 0 else 0)
        + sum(sum(sgn(i + k) * d_uc1(w, d_ua(a, i), d_ua(e, k)) if sum(0 if d_ua(a, sk(i, m)) == d_ua(e, sk(k, m)) else 1 for m in range(6)) == 0 else 0 for k in range(7))
            if 6 <= sum(d_uo(d_ua(a, sk(i, m)), e) for m in range(6)) else 0 for i in range(7))
        + sum(sum(sgn(i + k + j + l) * d_uc2(w, d_ua(a, i), d_ua(e, k), d_ua(a, sk(i, j)), d_ua(e, sk(k, l)))
            if sum(0 if d_ua(a, sk(i, sk(j, m))) == d_ua(e, sk(k, sk(l, m))) else 1 for m in range(5)) == 0 else 0 for k in range(7) for l in range(6))
            if 5 <= sum(d_uo(d_ua(a, sk(i, sk(j, m))), e) for m in range(5)) else 0 for i in range(7) for j in range(6)))
def d_uq(w: Nat) -> Real:
    return sum(d_uv(a) * sum(d_uel(w, a, e) * d_uv(e) if 5 <= sum(d_uo(d_ua(a, m), e) for m in range(7)) else 0 for e in range(d_und)) for a in range(d_und))
assert d_uq(0) < 0
assert d_uq(1) == 0

# A configuration interaction with exactly pure spin.
q_um = dpar(300)
@table(q_um)
def q_uL(r: Nat) -> Nat:
    return dn(302, r)
@table(q_um, nU)
def q_uX(r: Nat, k: Nat) -> Real:
    return dm(300, r, k)
@table(q_um, nU)
def q_uN(r: Nat, k: Nat) -> Nat:
    return dn(301, r * nU + k) % nU
q_umm = q_um * (q_um + 1) // 2
@table(q_um, q_um)
def q_uS(p: Nat, q: Nat) -> Real:
    return sum(q_uX(p, k) * pS(nL + q_uN(p, k), nL + q_uN(q, l)) * q_uX(q, l) for k in range(q_uL(p)) for l in range(q_uL(q)))
@table(q_um, q_um)
def q_uH(p: Nat, q: Nat) -> Real:
    return sum(q_uX(p, k) * uH(q_uN(p, k), q_uN(q, l)) * q_uX(q, l) for k in range(q_uL(p)) for l in range(q_uL(q)))
@table(q_um, q_um)
def q_uW(i: Nat, j: Nat) -> Real:
    return q_uS(j, i) - sum(q_uW(k, j) * q_uW(k, i) / q_uW(k, k) for k in range(i))
@table(q_um, q_um)
def q_uU(i: Nat, p: Nat) -> Real:
    return (nkd(i, p) - sum(q_uW(k, i) / sqrt(q_uW(k, k)) * q_uU(k, p) for k in range(i))) / sqrt(q_uW(i, i))
assert q_um <= nU
assert all(0 < q_uW(i, i) for i in range(q_um))
@table(q_um, q_um)
def q_uh(i: Nat, j: Nat) -> Real:
    return sum(q_uU(i, p) * q_uH(p, q) * q_uU(j, q) for p in range(i + 1) for q in range(j + 1))
@table(nUU, nU, q_um)
def q_u1(t: Nat, l: Nat, r: Nat) -> Real:
    return sum(q_uX(r, k) * uE(t, ux(l, q_uN(r, k))) for k in range(q_uL(r)))
@table(q_umm, nUU)
def q_u2(u: Nat, t: Nat) -> Real:
    return sum(q_uX(uI(u), l) * q_u1(t, q_uN(uI(u), l), uJ(u)) for l in range(q_uL(uI(u))))
@table(q_umm, nU, q_um)
def q_u3(t: Nat, l: Nat, r: Nat) -> Real:
    return sum(q_uX(r, k) * q_u2(t, ux(l, q_uN(r, k))) for k in range(q_uL(r)))
@table(q_umm, q_umm)
def q_u4(u: Nat, t: Nat) -> Real:
    return sum(q_uX(uI(u), l) * q_u3(t, q_uN(uI(u), l), uJ(u)) for l in range(q_uL(uI(u))))
@table(q_umm, q_um, q_um)
def q_u5(t: Nat, l: Nat, r: Nat) -> Real:
    return sum(q_uU(r, k) * q_u4(t, ux(l, k)) for k in range(r + 1))
@table(q_umm, q_umm)
def q_u6(u: Nat, t: Nat) -> Real:
    return sum(q_uU(uI(u), l) * q_u5(t, l, uJ(u)) for l in range(uI(u) + 1))
@table(q_umm, q_um, q_um)
def q_u7(t: Nat, l: Nat, r: Nat) -> Real:
    return sum(q_uU(r, k) * q_u6(t, ux(l, k)) for k in range(r + 1))
@table(q_umm, q_umm)
def q_u8(u: Nat, t: Nat) -> Real:
    return sum(q_uU(uI(u), l) * q_u7(t, l, uJ(u)) for l in range(uI(u) + 1))
q_UB = dreal(300)
def q_uc0(w: Nat) -> Real:
    return enuc - q_UB if w == 0 else 0
@table(2, 2 * q_um, 2 * q_um)
def q_uc1(w: Nat, p: Nat, q: Nat) -> Real:
    return (q_uh(p // 2, q // 2) if p % 2 == q % 2 else 0) if w == 0 else sum(spl(r, p) * spl(r, q) for r in range(2 * q_um))
def q_uc2(w: Nat, p: Nat, q: Nat, r: Nat, s: Nat) -> Real:
    return (q_u8(ux(p // 2, q // 2), ux(r // 2, s // 2)) if p % 2 == q % 2 and r % 2 == s % 2 else 0) / 2 if w == 0 else -(spl(s, p) * spl(r, q))
q_und = dpar(301)
@table(q_und, 7)
def q_ua(d: Nat, i: Nat) -> Nat:
    return dn(303, i * q_und + d)
@table(q_und)
def q_uv(d: Nat) -> Real:
    return dm(304, 0, d)
@table(2 * q_um, q_und)
def q_uo(p: Nat, d: Nat) -> Nat:
    return sum(1 if q_ua(d, k) == p else 0 for k in range(7))
def q_uup(d: Nat) -> Nat:
    return sum(1 if q_ua(d, k) % 2 == 0 else 0 for k in range(7))
assert all(q_ua(d, i) < 2 * q_um and all(q_ua(d, j) < q_ua(d, i) for j in range(i)) for d in range(q_und) for i in range(7))
assert all(q_uup(d) == 5 for d in range(q_und))
def q_uel(w: Nat, a: Nat, e: Nat) -> Real:
    return ((q_uc0(w) if sum(0 if q_ua(a, m) == q_ua(e, m) else 1 for m in range(7)) == 0 else 0)
        + sum(sum(sgn(i + k) * q_uc1(w, q_ua(a, i), q_ua(e, k)) if sum(0 if q_ua(a, sk(i, m)) == q_ua(e, sk(k, m)) else 1 for m in range(6)) == 0 else 0 for k in range(7))
            if 6 <= sum(q_uo(q_ua(a, sk(i, m)), e) for m in range(6)) else 0 for i in range(7))
        + sum(sum(sgn(i + k + j + l) * q_uc2(w, q_ua(a, i), q_ua(e, k), q_ua(a, sk(i, j)), q_ua(e, sk(k, l)))
            if sum(0 if q_ua(a, sk(i, sk(j, m))) == q_ua(e, sk(k, sk(l, m))) else 1 for m in range(5)) == 0 else 0 for k in range(7) for l in range(6))
            if 5 <= sum(q_uo(q_ua(a, sk(i, sk(j, m))), e) for m in range(5)) else 0 for i in range(7) for j in range(6)))
def q_uq(w: Nat) -> Real:
    return sum(q_uv(a) * sum(q_uel(w, a, e) * q_uv(e) if 5 <= sum(q_uo(q_ua(a, m), e) for m in range(7)) else 0 for e in range(q_und)) for a in range(q_und))
assert q_uq(0) < 0
assert q_uq(1) == 0

# A fast approximation of the integrals of r12 between Gaussians.
kpi = 2 / sqrt(pi)
kw = 0.002
keps = 0.0000000002
@table(16384)
def kX(i: Nat) -> Real:
    return real(i) / 256
@table(16384)
def kT(i: Nat) -> Real:
    return (real(i) - 0.5 + pi / 100000) / 256
@table(10243, 7)
def kB(i: Nat, n: Nat) -> Real:
    return boys(n, kX(i))
def kD(i: Nat, k: Nat) -> Real:
    return (kB(i, k) - kB(i, k + 1)) / real(factorial(k))
@table(10243, 7)
def kC(i: Nat, k: Nat) -> Real:
    return (kB(i, k) / real(factorial(k)) + kX(i) * kD(i, k) if k < 6 else 0) - (kD(i, k - 1) if 0 < k else 0)
def kS(x: Real, i: Nat, h: Nat) -> Nat:
    return i if x < kT(i + h) else i + h
def kI(x: Real) -> Nat:
    return kS(x, kS(x, kS(x, kS(x, kS(x, kS(x, kS(x, kS(x, kS(x, kS(x, kS(x, kS(x, kS(x, kS(x, 0, 8192), 4096), 2048), 1024), 512), 256), 128), 64), 32), 16), 8), 4), 2), 1)
def kG(x: Real, i: Nat) -> Real:
    e = kX(i) - x
    return (kC(i, 0) + e * (kC(i, 1) + e * (kC(i, 2) + e * (kC(i, 3) + e * (kC(i, 4) + e * (kC(i, 5) + e * kC(i, 6))))))
        if abs(e) < kw else (1 + x) * boys(0, x) - x * boys(1, x))
def kf(s: Real, d: Real) -> Real:
    x = d / s
    return (d + s / 2) / sqrt(d) if 40 < x else kpi * sqrt(s) * kG(x, kI(x))
def Rt(a: Nat, b: Nat, i: Nat, j: Nat) -> Real:
    return pS(a, i) * pS(b, j) * kf(ps(a, i) + ps(b, j), pd4(a, i, b, j)) + (keps if a == i and b == j else 0)
assert nL <= 1000
assert all(ps(i, j) < 50 and abs(pS(i, j)) < 1.1 for i in range(nL) for j in range(nL))

# Two-electron functions, in two stages of sparse combinations, and the matrices of r12 between them.
tk = dpar(30)
tnt = dpar(31)
tnm = dpar(32)
tnc = tk * 4 + tnt + tnm
tnE = dpar(33) + 1
tnf = dpar(34)
tb0 = dpar(35)
tno = dpar(36) + 4
tns = dpar(37)
@table(tk)
def tq(j: Nat) -> Nat:
    return dn(23, j) % nL
@table(tnf)
def tJ(f: Nat) -> Nat:
    return tb0 + dn(24, f)
@table(tnf)
def tsp(f: Nat) -> Nat:
    return dn(25, f)
def tI(f: Nat, k: Nat) -> Nat:
    return tsp(f) if tsp(f) < nL else ti(nL, tJ(f) + 1, k)
@table(nL, tnE)
def tlk(i: Nat, e: Nat) -> Nat:
    return dn(26, i * tnE + e)
@table(tnc)
def trX(c: Nat) -> Nat:
    return tb0 + dn(27, c)
@table(tnc)
def trM(c: Nat) -> Nat:
    return tb0 + dn(28, c)
def tfi(c: Nat, a: Nat, b: Nat) -> Nat:
    return tlk(ti(nL, trX(c), a), ti(tnE, trM(c), b))
@table(tnm, 2)
def tmi(e: Nat, z: Nat) -> Nat:
    return dn(29, e * 2 + z) % tno
@table(tnt)
def tsw(e: Nat) -> Nat:
    return dn(30, e)
@table(tnt)
def tln(e: Nat) -> Nat:
    return dn(31, e)
@table(tnt, tns)
def tsu(e: Nat, i: Nat) -> Nat:
    return dn(32, e * tns + i) % nL
@table(tnt, nL)
def tcn(e: Nat, i: Nat) -> Nat:
    return sum((1 if tsu(e, l) == i else 0) for l in range(tln(e)))
def spf(r: Nat, i: Nat) -> Real:
    return sum(tx(r, k) * nkd(ti(nL, r, k), i) for k in range(tl(r)))
def tMr(r: Nat, i: Nat) -> Real:
    return sum(tx(r, b) * spf(tb0 + ti(tnE, r, b), i) for b in range(tl(r)))
@table(tno, nL)
def tMo(o: Nat, i: Nat) -> Real:
    return tMr(tb0 + tnE + o, i)
assert all(tJ(tfi(c, a, b)) == tb0 + ti(tnE, trM(c), b) and tsp(tfi(c, a, b)) == ti(nL, trX(c), a) for c in range(tk * 4) for a in range(tl(trX(c))) for b in range(tl(trM(c))))
def tmc(e: Nat) -> Nat:
    return tk * 4 + tnt + e
assert all(tJ(tfi(tmc(e), a, b)) == tb0 + ti(tnE, trM(tmc(e)), b) and tsp(tfi(tmc(e), a, b)) == ti(nL, trX(tmc(e)), a) for e in range(tnm) for a in range(tl(trX(tmc(e)))) for b in range(tl(trM(tmc(e)))))
assert all(trM(j * 4 + o) == tb0 + tnE + o and spf(trX(j * 4 + o), i) == nkd(tq(j), i) for j in range(tk) for o in range(4) for i in range(nL))
assert all(trM(tmc(e)) == tb0 + tnE + tmi(e, 1) and spf(trX(tmc(e)), i) == tMo(tmi(e, 0), i) for e in range(tnm) for i in range(nL))
assert all(tsw(e) < tnt and tsw(tsw(e)) == e for e in range(tnt))
assert all(tcn(e, tI(tfi(tk * 4 + e, a, b), k)) == 1 and tcn(tsw(e), ti(nL, tJ(tfi(tk * 4 + e, a, b)), k)) == 1 for e in range(tnt) for a in range(tl(trX(tk * 4 + e))) for b in range(tl(trM(tk * 4 + e))) for k in range(tl(tJ(tfi(tk * 4 + e, a, b)))))
def tF1(f: Nat, i: Nat, j: Nat) -> Real:
    return sum(tx(tJ(f), k) * (nkd(tI(f, k), i) * nkd(ti(nL, tJ(f), k), j)) for k in range(tl(tJ(f))))
def tF(c: Nat, i: Nat, j: Nat) -> Real:
    return sum(tx(trX(c), a) * sum(tx(trM(c), b) * tF1(tfi(c, a, b), i, j) for b in range(tl(trM(c)))) for a in range(tl(trX(c))))
@table(tnt, tns, tns)
def tFs(e: Nat, i: Nat, j: Nat) -> Real:
    return tF(tk * 4 + e, tsu(e, i), tsu(tsw(e), j))
def tRz(z: Nat, a: Nat, b: Nat, i: Nat, j: Nat) -> Real:
    return Rt(a, b, i, j) if z == 0 else Rt(a, b, j, i)
@table(2, tnf, tnf)
def tR1(z: Nat, f: Nat, g: Nat) -> Real:
    return sum(tx(tJ(f), k) * sum(tx(tJ(g), l) * tRz(z, tI(f, k), ti(nL, tJ(f), k), tI(g, l), ti(nL, tJ(g), l)) for l in range(tl(tJ(g)))) for k in range(tl(tJ(f)))) if g <= f else 0
@table(2, tnf, tnc)
def tR2(z: Nat, f: Nat, c: Nat) -> Real:
    return sum(tx(trX(c), a) * sum(tx(trM(c), b) * tR1(z, max(f, tfi(c, a, b)), min(f, tfi(c, a, b))) for b in range(tl(trM(c)))) for a in range(tl(trX(c))))
@table(2, tnc, tnc)
def tR(z: Nat, c: Nat, e: Nat) -> Real:
    return sum(tx(trX(c), a) * sum(tx(trM(c), b) * tR2(z, tfi(c, a, b), e) for b in range(tl(trM(c)))) for a in range(tl(trX(c))))

# A block diagonal matrix above them, and lower bounds on the inverses of its blocks.
@table(tk, 4)
def tSO(j: Nat, o: Nat) -> Real:
    return sum(pS(tq(j), i) * tMo(o, i) for i in range(nL))
@table(4, tk, tk)
def tRs(s: Nat, j: Nat, l: Nat) -> Real:
    return tR(0, j * 4 + s, l * 4 + s) + dsym(12 + s, j, l) + 100000 * sum(tSO(j, o) * tSO(l, o) for o in range(4))
def tRP(c: Nat, e: Nat) -> Real:
    return ((tRs(c % 4, c // 4, e // 4) if c % 4 == e % 4 else 0) if e < tk * 4 else 0) if c < tk * 4 else 0 if c < tk * 4 else 0 if e < tk * 4 else dsym(16, c - tk * 4, e - tk * 4)
assert psd(tnc, lambda i, j: tRP(i, j) - tR(0, i, j) + tR(1, i, j))
assert psd(tnc, lambda i, j: tRP(i, j) - tR(0, i, j) - tR(1, i, j))
@table(5, 4)
def tka(t: Nat, s: Nat) -> Real:
    return dm(22, t, s)
def tn(t: Nat) -> Nat:
    return tk if t < 5 else tnm
def tD(t: Nat, j: Nat, i: Nat) -> Real:
    return dm(17 + t, j, i) if t < 4 else dm(21, j, i) if t == 5 and j < tnm else 0
@table(6, tk, tk)
def tX(t: Nat, j: Nat, i: Nat) -> Real:
    return tD(t, j, i) if i <= j else 0
@table(6, tk, tk)
def tK(t: Nat, i: Nat, j: Nat) -> Real:
    return sum(tka(t, s) * tka(t, s) * tRs(s, i, j) for s in range(4)) if t < 5 else dsym(16, tnt + i, tnt + j)
@table(6, tk, tk)
def tKX(t: Nat, j: Nat, a: Nat) -> Real:
    return sum(tX(t, j, i) * tK(t, a, i) for i in range(j + 1)) if a <= j else 0
@table(6, tk, tk)
def tC(t: Nat, j: Nat, l: Nat) -> Real:
    return sum(tX(t, l, a) * tKX(t, j, a) for a in range(l + 1)) if l <= j else 0
assert all(psd(tn(t), lambda i, j: nkd(i, j) - tC(t, max(i, j), min(i, j))) for t in range(6))
@table(6, tk, tk)
def tUh(t: Nat, i: Nat, j: Nat) -> Real:
    return sum(tX(t, i + l, i) * tX(t, i + l, j) for l in range(tn(t) - i)) if j <= i else 0
def tUF(t: Nat, i: Nat, j: Nat) -> Real:
    return tUh(t, max(i, j), min(i, j))
def tact(t: Nat) -> Real:
    return real(1 if t < 4 else 0)
assert all((tact(t) * tact(u) - nkd(t, u) * tact(t)) * (tka(t, s) * tka(u, s)) == 0 for t in range(5) for u in range(5) for s in range(4))
@table(tk, 4, tk, 4)
def tUD(j: Nat, s: Nat, l: Nat, r: Nat) -> Real:
    return sum(tact(t) * tka(t, s) * tka(t, r) * tUF(t, j, l) for t in range(5))
@table(tnc, tnc)
def tU(c: Nat, e: Nat) -> Real:
    return (tUD(c // 4, c % 4, e // 4, e % 4) if e < tk * 4 else 0) if c < tk * 4 else 0 if c < tk * 4 + tnt else 0 if e < tk * 4 + tnt else tUF(5, c - (tk * 4 + tnt), e - (tk * 4 + tnt))
def tmk(t: Nat, k: Nat, l: Nat, p: Nat, T: Nat, K: Nat, L: Nat, P: Nat) -> Nat:
    return 1 if P <= p and (k == K or k == L or l == K or (t == T and (l == L or p == P))) else 0
def tPP(i: Nat) -> Nat:
    return dn(33, 2 * i)
def tQQ(i: Nat) -> Nat:
    return dn(33, 2 * i + 1)

# A finite-rank lower bound on the one-electron Hamiltonian.
@table(4)
def oth(c: Nat) -> Real:
    return dreal(c)
@table(4)
def oet(c: Nat) -> Real:
    return dreal(4 + c)
@table(4)
def oep(c: Nat) -> Real:
    return (9 + oet(c)) ** 2 / (162 * (1 - oth(c)))
assert all(0 < oth(c) and oth(c) < 1 and 0 < oet(c) for c in range(4))
@table(nL)
def oq(i: Nat) -> Real:
    return pn(i) * sqrt(pi * (1 / pa(i))) ** 3
@table(5, nL, nL)
def oKh(k: Nat, i: Nat, j: Nat) -> Real:
    return (pS(i, j) * rk(ps(i, j), pdn(k, i, j)) if k < 4 else oq(i) * oq(j) * ck(1 / pa(i) + 1 / pa(j), pd2(i, j)) / (2 * pi)) if j <= i else 0
@table(5, nL, nL)
def oF(k: Nat, i: Nat, j: Nat) -> Real:
    return (pV(k, i, j) if k < 4 else pT(i, j)) if j <= i else 0
@table(5, nL, nL)
def oKer(k: Nat, i: Nat, j: Nat) -> Real:
    return oKh(k, max(i, j), min(i, j))
@table(9, nL, nL)
def oX(k: Nat, j: Nat, i: Nat) -> Real:
    return dm(k, j, i) if i <= j else 0
@table(5, nL, nL)
def oXt(k: Nat, i: Nat, j: Nat) -> Real:
    return oX(k, j, i)
@table(5, nL, nL)
def oKX(k: Nat, j: Nat, a: Nat) -> Real:
    return sum(oX(k, j, i) * oKer(k, a, i) for i in range(j + 1)) if a <= j else 0
@table(5, nL, nL)
def oC(k: Nat, j: Nat, l: Nat) -> Real:
    return sum(oX(k, l, a) * oKX(k, j, a) for a in range(l + 1)) if l <= j else 0
assert all(psd(nL, lambda i, j: 1 * nkd(i, j) - oC(k, max(i, j), min(i, j))) for k in range(5))
@table(5, nL, nL)
def oV(k: Nat, a: Nat, j: Nat) -> Real:
    return sum(oX(k, j, i) * pS(a, i) for i in range(j + 1))
@table(5, nL, nL)
def oE(k: Nat, a: Nat, b: Nat) -> Real:
    return oF(k, a, b) - sum(oV(k, a, j) * oV(k, b, j) for j in range(nL)) if b <= a else 0
@table(5, nL, nL)
def oN(k: Nat, i: Nat, a: Nat) -> Real:
    return sum(oXt(k, i, i + j) * oV(k, a, i + j) for j in range(nL - i))
@table(5, nL, nL)
def oY(k: Nat, a: Nat, b: Nat) -> Real:
    return sum(oXt(k, a, a + j) * oXt(k, b, a + j) for j in range(nL - a)) if b <= a else 0
@table(4, nL, nL)
def oOh(c: Nat, a: Nat, b: Nat) -> Real:
    return (1 - oth(c)) * oF(4, a, b) + oep(c) * pS(a, b) - (9 + oet(c)) * oF(c, a, b) + (1 - oth(c)) ** 2 / oth(c) * oE(4, a, b) + (9 + oet(c)) ** 2 / oet(c) * oE(c, a, b) if b <= a else 0
@table(4, nL, nL)
def oO(c: Nat, a: Nat, b: Nat) -> Real:
    return oOh(c, max(a, b), min(a, b))
@table(4, nL, nL)
def oOX(c: Nat, j: Nat, a: Nat) -> Real:
    return sum(oX(5 + c, j, i) * oO(c, a, i) for i in range(j + 1)) if a <= j else 0
@table(4, nL, nL)
def oD(c: Nat, j: Nat, l: Nat) -> Real:
    return sum(oX(5 + c, l, a) * oOX(c, j, a) for a in range(l + 1)) if l <= j else 0
@table(4, nL)
def oJ(c: Nat, j: Nat) -> Real:
    return -1 if dn(9, c * nL + j) == 1 else 1
assert all(psd(nL, lambda i, j: oJ(c, i) * nkd(i, j) - oD(c, max(i, j), min(i, j))) for c in range(4))
@table(4, nL, nL)
def oM(c: Nat, i: Nat, a: Nat) -> Real:
    return (1 - oth(c)) * oN(4, i, a) - (9 + oet(c)) * oN(c, i, a) + oep(c) * nkd(i, a)
@table(4, nL, nL)
def oL(c: Nat, i: Nat, j: Nat) -> Real:
    return sum(oX(5 + c, j, a) * oM(c, i, a) for a in range(j + 1))
@table(4, nL, nL)
def oLJ(c: Nat, i: Nat, j: Nat) -> Real:
    return oL(c, i, j) * oJ(c, j)
@table(nL, nL)
def oKl(a: Nat, b: Nat) -> Real:
    return sum(nuZ(c) / 9 * (oth(c) * oY(4, a, b) + oet(c) * oY(c, a, b) + sum(oLJ(c, a, j) * oL(c, b, j) for j in range(nL))) for c in range(4)) if b <= a else 0
def oK(a: Nat, b: Nat) -> Real:
    return oKl(max(a, b), min(a, b))
oEP = sum(nuZ(c) / 9 * oep(c) for c in range(4))
def oNeg(c: Nat) -> Nat:
    return sum(1 if dn(9, c * nL + j) == 1 else 0 for j in range(nL))
assert all(oNeg(c) == 204 for c in range(4))

# Orthonormal orbitals.
d_m = dpar(102)
d_M = d_m + tno + dpar(104)
d_th = dreal(101)
d_ta = dreal(102)
d_om = dreal(103)
d_LB = dreal(111)
@table(d_M, nL)
def d_C(p: Nat, i: Nat) -> Real:
    return dm(111, p, i) if p < d_m else tMo(p - d_m, i) if p - d_m < tno else dm(111, p, i)
@table(d_M, nL)
def d_SC(i: Nat, p: Nat) -> Real:
    return sum(pS(p, q) * d_C(i, q) for q in range(nL))
@table(d_M, d_M)
def d_GW(i: Nat, j: Nat) -> Real:
    return sum(d_C(j, p) * d_SC(i, p) for p in range(nL)) - sum(d_GW(k, j) * d_GW(k, i) / d_GW(k, k) for k in range(i))
assert 0 < d_th and 0 < d_ta and 0 < d_om
assert all(0 < d_GW(i, i) for i in range(d_M))
@table(d_M, nL)
def d_P(i: Nat, p: Nat) -> Real:
    return (d_C(i, p) - sum(d_GW(k, i) / sqrt(d_GW(k, k)) * d_P(k, p) for k in range(i))) / sqrt(d_GW(i, i))
@table(tno, d_M)
def d_Ro(o: Nat, k: Nat) -> Real:
    return d_GW(k, d_m + o) / sqrt(d_GW(k, k)) if k < d_m + o + 1 else 0
@table(nL, d_M)
def d_SP(i: Nat, p: Nat) -> Real:
    return sum(d_P(p, j) * pS(i, j) for j in range(nL))
@table(nL, nL)
def d_SQ(i: Nat, j: Nat) -> Real:
    return pS(i, j) - sum(d_SP(i, p) * d_SP(j, p) for p in range(d_M))

# The screening.
def d_cap(t: Nat) -> Real:
    return dreal(105 + t)
@table(2, 5)
def d_act(s: Nat, t: Nat) -> Real:
    return abs(dm(110, s, t))
assert all(0 <= d_cap(t) for t in range(5))
def d_XD(t: Nat, j: Nat, i: Nat) -> Real:
    return dm(125 + t if t < 5 else 112, j, i)
@table(6, tk, tk)
def d_X(t: Nat, j: Nat, i: Nat) -> Real:
    return d_XD(t, j, i) if i <= j else 0
@table(6, tk, tk)
def d_Uh(t: Nat, i: Nat, j: Nat) -> Real:
    return sum(d_X(t, i + l, i) * d_X(t, i + l, j) for l in range(tk - i)) if j <= i else 0
def d_U(t: Nat, i: Nat, j: Nat) -> Real:
    return d_Uh(t, max(i, j), min(i, j))
@table(tk, tk)
def d_KX(j: Nat, a: Nat) -> Real:
    return sum(d_X(5, j, i) * d_SQ(tq(a), tq(i)) for i in range(j + 1)) if a <= j else 0
@table(tk, tk)
def d_KC(j: Nat, l: Nat) -> Real:
    return sum(d_X(5, l, a) * d_KX(j, a) for a in range(l + 1)) if l <= j else 0
assert psd(tk, lambda i, j: nkd(i, j) - d_KC(max(i, j), min(i, j)))
@table(6, d_M, tk)
def d_UO(t: Nat, p: Nat, j: Nat) -> Real:
    return sum(d_U(t, j, l) * d_SP(tq(l), p) for l in range(tk))
@table(d_M, d_M)
def d_OO(p: Nat, r: Nat) -> Real:
    return sum(d_SP(tq(l), p) * d_UO(5, r, l) for l in range(tk))
@table(5, d_M, d_M)
def d_Ct(t: Nat, p: Nat, r: Nat) -> Real:
    return dsym(120 + t, p, r) - d_cap(t) * nkd(p, r)
assert all(psd(tk + d_M, lambda i, j: (d_cap(t) * d_U(5, i, j) - d_U(t, i, j) if j < tk else -d_UO(t, j - tk, i)) if i < tk else (-d_UO(t, i - tk, j) if j < tk else d_Ct(t, i - tk, j - tk) + d_cap(t) * nkd(i - tk, j - tk) - sum(d_SP(tq(l), i - tk) * d_UO(t, j - tk, l) for l in range(tk)))) for t in range(5))
@table(5, d_M)
def d_kk(t: Nat, p: Nat) -> Real:
    return sum(tka(t, o) * d_Ro(o, p) for o in range(4))
@table(5)
def d_w(t: Nat) -> Real:
    return sum(d_act(s, t) for s in range(2)) * sum(d_kk(t, p) * d_kk(t, p) for p in range(d_M))
def d_E(t: Nat, e: Nat, o: Nat) -> Real:
    return dm(113, t * 4 + e, o)
@table(2, 4, 4)
def d_Ep(t: Nat, o: Nat, r: Nat) -> Real:
    return sum(d_E(t, e, o) * d_E(t, e, r) for e in range(4))
def d_N(t: Nat, i: Nat, j: Nat) -> Real:
    return dsym(130 + t, i, j)
def d_pm(t: Nat, j: Nat, o: Nat, l: Nat, r: Nat) -> Real:
    return (tUD(j, o, l, r) - sum(d_act(t, e) * tka(e, o) * tka(e, r) * d_U(e, j, l) for e in range(5)) + d_Ep(t, o, r) * d_U(5, j, l) if l < tk else -d_Ep(t, o, r) * d_UO(5, l - tk, j)) if j < tk else (-d_Ep(t, o, r) * d_UO(5, j - tk, l) if l < tk else d_N(t, (j - tk) * 4 + o, (l - tk) * 4 + r) + d_Ep(t, o, r) * d_OO(j - tk, l - tk))
assert all(psd((tk + d_M) * 4, lambda I, J: d_pm(t, I // 4, I % 4, J // 4, J % 4)) for t in range(2))
@table(2, d_M, d_M, 4, 4)
def d_CD(t: Nat, p: Nat, r: Nat, o: Nat, e: Nat) -> Real:
    return d_Ep(t, o, e) * nkd(p, r) - d_N(t, p * 4 + o, r * 4 + e)
def d_hs1(s: Nat, p: Nat, r: Nat) -> Real:
    return sum(6 * d_act(s, t) * d_cap(t) * d_kk(t, p) * d_kk(t, r) - d_w(t) * d_Ct(t, p, r) for t in range(5)) - 6 * sum(d_Ep(s, o, e) * d_Ro(o, p) * d_Ro(e, r) for o in range(4) for e in range(4))
def d_hs2(s: Nat, p: Nat, q: Nat, r: Nat, u: Nat) -> Real:
    return sum(d_kk(t, q) * d_kk(t, u) * d_act(s, t) * d_Ct(t, p, r) for t in range(5)) + sum(d_Ro(o, q) * sum(d_CD(s, p, r, o, e) * d_Ro(e, u) for e in range(4)) for o in range(4))
@table(d_M, d_M, tnm)
def d_Pm(r: Nat, u: Nat, e: Nat) -> Real:
    return d_Ro(tmi(e, 0), r) * d_Ro(tmi(e, 1), u)
@table(d_M, d_M, tnm)
def d_PU(r: Nat, u: Nat, e: Nat) -> Real:
    return sum(tUF(5, e, f) * d_Pm(r, u, f) for f in range(tnm))
@table(d_M, d_M, d_M, d_M)
def d_hm2(p: Nat, q: Nat, r: Nat, u: Nat) -> Real:
    return sum(d_Pm(p, q, e) * d_PU(r, u, e) for e in range(tnm))
@table(2, d_M, d_M, d_M, d_M)
def d_g2(t: Nat, p: Nat, q: Nat, r: Nat, u: Nat) -> Real:
    return d_hs2(t, p, q, r, u) + d_hm2(p, q, r, u)

# The multipliers for pairs of occupied orbitals.
@table(tnc, d_m, d_m)
def d_W(i: Nat, p: Nat, l: Nat) -> Real:
    return dm(118, i, p * d_m + l)
@table(tnc, d_m, d_m)
def d_B(i: Nat, p: Nat, l: Nat) -> Real:
    return sum(tR(0, i, j) * d_W(j, p, l) + tR(1, i, j) * d_W(j, l, p) for j in range(tnc))
@table(tnc, d_m, d_m)
def d_Wp(i: Nat, p: Nat, l: Nat) -> Real:
    return d_W(i, p, l) - sum(tU(i, j) * d_B(j, p, l) for j in range(tnc))
@table(tnt, d_m, d_m)
def d_Wt(e: Nat, p: Nat, l: Nat) -> Real:
    return d_W(tk * 4 + e, p, l)
assert all(d_Wt(tsw(e), r, p) == d_Wt(e, p, r) for e in range(tnt) for p in range(d_m) for r in range(d_m))
assert psd(d_m * d_m, lambda I, J: d_om * nkd(I // d_m, J // d_m) * nkd(I % d_m, J % d_m) - sum(d_Wt(e, I // d_m, I % d_m) * d_Wt(e, J // d_m, J % d_m) for e in range(tnt)))
@table(nL, nL)
def d_L(j: Nat, i: Nat) -> Real:
    return dm(114, j, i) if i <= j else 0
@table(nL, nL)
def d_Lt(i: Nat, j: Nat) -> Real:
    return d_L(j, i)
@table(nL, nL)
def d_Gh(i: Nat, j: Nat) -> Real:
    return sum(d_Lt(i, i + l) * d_Lt(j, i + l) for l in range(nL - i)) if j <= i else 0
@table(nL, nL)
def d_G(i: Nat, j: Nat) -> Real:
    return d_Gh(max(i, j), min(i, j))
@table(tnt, tns, tns)
def d_Xl(e: Nat, i: Nat, j: Nat) -> Real:
    return (tFs(e, i, j) + tFs(tsw(e), j, i)) / 2 + dm(115, e * tns + i, j) - dm(115, tsw(e) * tns + j, i)
@table(nL, d_M)
def d_La(j: Nat, p: Nat) -> Real:
    return dm(116, j, p)
@table(2, d_m, nL)
def d_lam(s: Nat, r: Nat, i: Nat) -> Real:
    return dm(119, s * d_m + r, i)
@table(2, nL, d_M)
def d_Lb(s: Nat, j: Nat, p: Nat) -> Real:
    return d_La(j, p) - (sum(d_L(i, j) * d_lam(s, p, i) for i in range(nL)) if p < d_m else 0)
@table(tnt, nL, tns)
def d_GX(e: Nat, i: Nat, j: Nat) -> Real:
    return sum(d_G(i, tsu(e, a)) * d_Xl(e, a, j) for a in range(tln(e)))
@table(tnt, tns, tns)
def d_Zl(e: Nat, i: Nat, j: Nat) -> Real:
    return sum(d_Xl(e, a, i) * d_GX(e, tsu(e, a), j) for a in range(tln(e)))
@table(tnt, nL, tns)
def d_Z1(e: Nat, j: Nat, i: Nat) -> Real:
    return 0 if tcn(tsw(e), j) == 0 else sum((d_Zl(e, i, l) if tsu(tsw(e), l) == j else 0) for l in range(tln(tsw(e))))
def d_Z2(e: Nat, i: Nat, j: Nat) -> Real:
    return 0 if tcn(tsw(e), i) == 0 else sum((d_Z1(e, j, l) if tsu(tsw(e), l) == i else 0) for l in range(tln(tsw(e))))
@table(nL, nL)
def d_Z(i: Nat, j: Nat) -> Real:
    return sum(d_Z2(e, i, j) for e in range(tnt))
@table(nL, d_M)
def d_ZS(i: Nat, p: Nat) -> Real:
    return sum(d_Z(i, j) * d_SP(j, p) for j in range(nL))
d_cz = 30 * ((1 + d_th) * d_om + d_ta)
@table(d_M, d_M)
def d_HZ(r: Nat, p: Nat) -> Real:
    return dsym(117, r, p) + d_cz * sum(d_SP(j, r) * d_ZS(j, p) for j in range(nL))
@table(nL, d_M)
def d_Lq(i: Nat, p: Nat) -> Real:
    return 2 * d_cz * d_ZS(i, p) - sum(d_P(r, i) * d_HZ(r, p) for r in range(d_M))
def d_UW(i: Nat, j: Nat) -> Real:
    return sum(d_w(t) * d_U(t, i, j) for t in range(5))
@table(nL, tk)
def d_A1(j: Nat, i: Nat) -> Real:
    return sum((d_UW(i, l) if tq(l) == j else 0) for l in range(tk))
def d_A(i: Nat, j: Nat) -> Real:
    return oK(i, j) + sum((d_A1(j, l) if tq(l) == i else 0) for l in range(tk))
@table(nL, nL)
def d_IP(j: Nat, i: Nat) -> Real:
    return nkd(j, i) - sum(d_La(j, p) * d_P(p, i) for p in range(d_M))
assert psd(nL + nL, lambda i, j: (d_A(i, j) - d_cz * d_Z(i, j) + sum(d_Lq(i, p) * d_P(p, j) for p in range(d_M)) if j < nL else d_IP(j - nL, i)) if i < nL else (d_IP(i - nL, j) if j < nL else d_G(i - nL, j - nL)))
@table(tnt, nL, tns)
def d_XS(e: Nat, j: Nat, a: Nat) -> Real:
    f = tsw(e)
    return sum(d_Xl(e, a, l) * d_SQ(tsu(f, l), j) for l in range(tln(f)))
@table(tnt, tnt)
def d_dQ(e: Nat, f: Nat) -> Real:
    return sum(d_XS(e, tsu(tsw(f), j), a) * d_GX(f, tsu(e, a), j) for a in range(tln(e)) for j in range(tln(tsw(f))))
@table(tnt, d_M, tns)
def d_XP(e: Nat, p: Nat, a: Nat) -> Real:
    return sum(d_Xl(e, a, j) * d_SP(tsu(tsw(e), j), p) for j in range(tln(tsw(e))))
@table(d_M, nL, tnt)
def d_hP(p: Nat, i: Nat, e: Nat) -> Real:
    return sum(d_L(i, tsu(e, a)) * d_XP(e, p, a) for a in range(tln(e)))
@table(2, tnt, d_M, tns)
def d_LX(t: Nat, e: Nat, p: Nat, j: Nat) -> Real:
    return sum(d_Xl(e, a, j) * d_Lb(t, tsu(e, a), p) for a in range(tln(e)))
@table(2, d_M, nL, tnt)
def d_hL(t: Nat, p: Nat, i: Nat, e: Nat) -> Real:
    return sum(d_L(i, tsu(tsw(e), j)) * d_LX(t, e, p, j) for j in range(tln(tsw(e))))
@table(2, 2, d_M, d_M, tnt)
def d_TT(s: Nat, t: Nat, r: Nat, u: Nat, e: Nat) -> Real:
    return sum(d_LX(s, e, r, j) * d_Lb(t, tsu(tsw(e), j), u) for j in range(tln(tsw(e))))
@table(2, d_m, d_m, d_M, 4)
def d_WL(s: Nat, p: Nat, l: Nat, r: Nat, o: Nat) -> Real:
    return sum(d_Wp(j * 4 + o, p, l) * d_Lb(s, tq(j), r) for j in range(tk))
def d_T(s: Nat, t: Nat, p: Nat, l: Nat, r: Nat, u: Nat) -> Real:
    return sum(d_WL(s, p, l, r, o) * d_Ro(o, u) for o in range(4)) + sum(d_Wt(e, p, l) * d_TT(s, t, r, u, e) for e in range(tnt)) + sum(d_Wp(tk * 4 + tnt + e, p, l) * d_Pm(r, u, e) for e in range(tnm))
@table(d_m, d_m, nL, 4)
def d_LW(r: Nat, l: Nat, i: Nat, o: Nat) -> Real:
    return sum(d_L(i, tq(j)) * d_Wp(j * 4 + o, r, l) for j in range(tk))
@table(2, d_m, d_m, d_M, nL)
def d_x(t: Nat, r: Nat, l: Nat, p: Nat, i: Nat) -> Real:
    return sum(d_Ro(o, p) * d_LW(r, l, i, o) for o in range(4)) + sum(d_Wt(e, r, l) * d_hP(p, i, e) + d_Wt(e, l, r) * d_hL(t, p, i, e) for e in range(tnt))
def d_dot(t: Nat, k: Nat, l: Nat, p: Nat, T: Nat, K: Nat, L: Nat, P: Nat) -> Real:
    return sum(d_x(t, k, l, p, i) * d_x(T, K, L, P, i) for i in range(nL))
@table(2, d_m, d_m, d_M, 2, d_m, d_m, d_M)
def d_Gt(t: Nat, k: Nat, l: Nat, p: Nat, T: Nat, K: Nat, L: Nat, P: Nat) -> Real:
    return d_dot(t, k, l, p, T, K, L, P) if tmk(t, k, l, p, T, K, L, P) == 1 else 0
def d_GG(t: Nat, k: Nat, l: Nat, p: Nat, T: Nat, K: Nat, L: Nat, P: Nat) -> Real:
    return d_Gt(t, k, l, p, T, K, L, P) if tmk(t, k, l, p, T, K, L, P) == 1 else d_Gt(T, K, L, P, t, k, l, p) if tmk(T, K, L, P, t, k, l, p) == 1 else d_dot(t, k, l, p, T, K, L, P)
def d_XX(s: Nat, r: Nat, t: Nat, k: Nat, l: Nat, p: Nat) -> Real:
    return sum(d_lam(s, r, i) * d_x(t, k, l, p, i) for i in range(nL))
def d_Y(s: Nat, p: Nat, q: Nat) -> Real:
    return sum(d_lam(s, p, i) * d_lam(s, q, i) for i in range(nL))
def d_chi(p: Nat) -> Real:
    return 1 if p < d_m else 0
def d_GF(t: Nat, k: Nat, l: Nat, p: Nat, T: Nat, K: Nat, L: Nat, P: Nat) -> Real:
    return d_chi(p) * d_chi(P) * d_GG(t, k, l, p, T, K, L, P)
def d_XF(s: Nat, r: Nat, t: Nat, k: Nat, l: Nat, p: Nat) -> Real:
    return d_chi(p) * d_XX(s, r, t, k, l, p)
def d_hb1(s: Nat, p: Nat, r: Nat) -> Real:
    return dsym(117, p, r) + ((d_Y(s, p, r) if r < d_m else 0) if p < d_m else 0) - 30 * d_om / d_ta * (1 - d_chi(p)) * (1 - d_chi(r)) * sum(d_GG(s, k, l, p, s, k, l, r) for k in range(d_m) for l in range(d_m))
@table(2, d_M, d_M)
def d_a1(t: Nat, p: Nat, q: Nat) -> Real:
    return sum(d_GG(t, k, l, p, t, k, l, q) for z in range(2) for k in range(d_m) for l in range(d_m)) - sum(d_GG(t, k, l, p, t, l, k, q) for k in range(d_m) for l in range(d_m)) + (sum(2 * d_XX(t, l, t, p, l, q) for l in range(d_m)) if p < d_m else 0) - (sum(2 * d_XX(z, k, t, k, p, q) for z in range(2) for k in range(d_m)) if p < d_m else 0)
def d_a2(s: Nat, t: Nat, p: Nat, q: Nat, r: Nat, u: Nat) -> Real:
    return (((sum(d_GG(t, p, q, w, t, r, u, w) for w in range(d_M)) if u < d_m else 0) if p < d_m else 0) + sum(sum(d_GG(s, k, r, p, t, k, q, u) for z in range(2)) - d_GG(s, k, r, p, t, q, k, u) - d_GG(s, r, k, p, t, k, q, u) for k in range(d_m)) if r < d_m else 0) - (sum(d_GG(s, u, l, p, s, q, l, r) for l in range(d_m)) if u < d_m else 0) if q < d_m else 0
@table(2, d_M, d_M)
def d_f1(t: Nat, p: Nat, q: Nat) -> Real:
    return sum(d_GF(t, k, l, p, t, k, l, q) for z in range(2) for k in range(d_m) for l in range(d_m)) - sum(d_GF(t, k, l, p, t, l, k, q) for k in range(d_m) for l in range(d_m)) + (sum(2 * d_XF(t, l, t, p, l, q) for l in range(d_m)) if p < d_m else 0) - (sum(2 * d_XF(z, k, t, k, p, q) for z in range(2) for k in range(d_m)) if p < d_m else 0)
@table(2, 2, d_M, d_M, d_M, d_M)
def d_f2(s: Nat, t: Nat, p: Nat, q: Nat, r: Nat, u: Nat) -> Real:
    return (((sum(d_GF(t, p, q, w, t, r, u, w) for w in range(d_M)) if u < d_m else 0) if p < d_m else 0) + sum(sum(d_GF(s, k, r, p, t, k, q, u) for z in range(2)) - d_GF(s, k, r, p, t, q, k, u) - d_GF(s, r, k, p, t, k, q, u) for k in range(d_m)) if r < d_m else 0) - (sum(d_GF(s, u, l, p, s, q, l, r) for l in range(d_m)) if u < d_m else 0) if q < d_m else 0
@table(d_m, d_m, d_m, d_m)
def d_WB(p: Nat, l: Nat, r: Nat, u: Nat) -> Real:
    return sum(d_Wp(i, p, l) * d_B(i, r, u) for i in range(tnc)) + (1 + d_th) * sum(d_dQ(e, f) * d_Wt(e, p, l) * d_Wt(f, r, u) for e in range(tnt) for f in range(tnt))

# The finite Hamiltonian that is left, and sums of squares below it for each number of electrons.
d_y0 = sum(d_Y(s, r, r) for s in range(2) for r in range(d_m))
d_h0 = -7 * sum(d_w(t) * d_cap(t) for t in range(5)) - d_y0
def d_h1(s: Nat, p: Nat, r: Nat) -> Real:
    return d_hs1(s, p, r) + d_hb1(s, p, r) - d_a1(s, p, r)
@table(2, 2, d_M, d_M, d_M, d_M)
def d_h2(s: Nat, t: Nat, p: Nat, l: Nat, r: Nat, u: Nat) -> Real:
    return d_g2(t, p, l, r, u) + ((2 * d_T(s, t, p, l, r, u) - ((d_WB(p, l, r, u) if u < d_m else 0) if r < d_m else 0) if l < d_m else 0) if p < d_m else 0) - d_a2(s, t, p, l, r, u)
d_nce = dpar(110) + 2
@table(d_nce, 11, d_M, d_M)
def d_cL(e: Nat, k: Nat, p: Nat, q: Nat) -> Nat:
    return dn(135, ((e * 11 + k) * d_M + p) * d_M + q)
@table(d_nce, 11, d_M, d_M)
def d_cO(e: Nat, k: Nat, p: Nat, q: Nat) -> Nat:
    return dn(136, ((e * 11 + k) * d_M + p) * d_M + q)
@table(dpar(111))
def d_cF(i: Nat) -> Real:
    return dint(dinfo(137, 0) + i) * dreal(110)
def d_cY(e: Nat, k: Nat, p: Nat, q: Nat, l: Nat, r: Nat, u: Nat) -> Real:
    a = d_cO(e, k, p, q)
    b = d_cO(e, l, r, u)
    return sum(d_cF(a + i) * d_cF(b + i) for i in range(min(d_cL(e, k, p, q), d_cL(e, l, r, u))))
@table(d_nce, 2, 2, d_M, d_M)
def d_cA(e: Nat, s: Nat, t: Nat, p: Nat, r: Nat) -> Real:
    return dm(138, ((e * 2 + s) * 2 + t) * d_M + p, r)
@table(d_nce)
def d_cw(e: Nat) -> Real:
    return 0 if e == 0 else 1 / d_th
def d_R(e: Nat, s: Nat, t: Nat, p: Nat, q: Nat, r: Nat, u: Nat) -> Real:
    return d_h2(s, t, p, q, r, u) - d_cw(e) * d_f2(s, t, p, q, r, u) - d_cY(e, s, p, r, t, u, q) + d_cY(e, 2 + 2 * s + t, p, u, 2 + 2 * s + t, r, q) - d_cY(e, 6 + 2 * s + t, p, q, 6 + 2 * s + t, r, u) - (d_cA(e, s, t, p, r) if q == u else 0)
@table(d_nce, 2, d_M, d_M)
def d_r1(e: Nat, s: Nat, p: Nat, r: Nat) -> Real:
    return d_h1(s, p, r) - d_cw(e) * d_f1(s, p, r) - d_cY(e, 10, 0, 0, s, p, r) - d_cY(e, s, p, r, 10, 0, 0) + sum(sum(d_cY(e, 6 + 2 * t + s, q, p, 6 + 2 * t + s, q, r) + d_cY(e, 6 + 2 * s + t, p, q, 6 + 2 * s + t, r, q) - d_cY(e, 2 + 2 * s + t, p, q, 2 + 2 * s + t, r, q) for t in range(2)) - d_cY(e, s, p, q, s, r, q) - d_cY(e, 6 + 2 * s + s, q, p, 6 + 2 * s + s, r, q) - d_cY(e, 6 + 2 * s + s, p, q, 6 + 2 * s + s, q, r) for q in range(d_M))
@table(d_nce)
def d_r0(e: Nat) -> Real:
    return d_h0 - d_cw(e) * d_y0 - d_cY(e, 10, 0, 0, 10, 0, 0) - sum(d_cY(e, 6 + 2 * s + t, p, q, 6 + 2 * s + t, p, q) for s in range(2) for t in range(2) for p in range(d_M) for q in range(d_M)) + sum(d_cY(e, 6 + 2 * s + s, p, q, 6 + 2 * s + s, q, p) for s in range(2) for p in range(d_M) for q in range(d_M))
def d_ce(a: Nat, b: Nat) -> Nat:
    return 0 if a == 4 and b == 7 - 4 else dn(141, a * 4 + b) % (dpar(110) + 1) + 1
def d_Fo(a: Nat, b: Nat, s: Nat, j: Nat, p: Nat) -> Real:
    return dm(139, ((a * 4 + b) * 2 + s) * 5 + j, p)
def d_sv(a: Nat, b: Nat, s: Nat) -> Real:
    return real(a if s == 0 else b)
def d_val(a: Nat, b: Nat) -> Real:
    return d_r0(d_ce(a, b)) + sum(dm(140, a * 4 + b, s) * d_sv(a, b, s) - sum(d_Fo(a, b, s, j, p) * d_Fo(a, b, s, j, p) for j in range(5) for p in range(d_M)) for s in range(2))
assert all(tPP(p * (p - 1) // 2 + q) == p and tQQ(p * (p - 1) // 2 + q) == q for p in range(d_M) for q in range(p))
assert all(d_LB < d_val(a, b) for a in range(4 + 1) for b in range(8 - 4))
assert all(psd(d_M, lambda p, q: d_r1(d_ce(a, b), s, p, q) + sum((d_sv(a, b, t) - nkd(t, s)) * d_cA(d_ce(a, b), s, t, p, q) for t in range(2)) - dm(140, a * 4 + b, s) * nkd(p, q) + sum(d_Fo(a, b, s, j, p) * d_Fo(a, b, s, j, q) for j in range(5))) for a in range(4 + 1) for b in range(8 - 4) for s in range(2))
def d_Ra(e: Nat, s: Nat, p: Nat, q: Nat, r: Nat, u: Nat) -> Real:
    return d_R(e, s, s, p, q, r, u) - d_R(e, s, s, q, p, r, u) - d_R(e, s, s, p, q, u, r) + d_R(e, s, s, q, p, u, r)
assert all(psd(d_M * (d_M - 1) // 2, lambda I, J: d_Ra(e, s, tPP(I), tQQ(I), tPP(J), tQQ(J))) for e in range(d_nce) for s in range(2))
assert all(psd(d_M * d_M, lambda I, J: d_R(e, 0, 1, I // d_M, I % d_M, J // d_M, J % d_M) + d_R(e, 1, 0, I % d_M, I // d_M, J % d_M, J // d_M)) for e in range(d_nce))

# Orthonormal orbitals.
q_m = dpar(302)
q_M = q_m + tno + dpar(304)
q_th = dreal(301)
q_ta = dreal(302)
q_om = dreal(303)
q_LB = dreal(311)
@table(q_M, nL)
def q_C(p: Nat, i: Nat) -> Real:
    return dm(311, p, i) if p < q_m else tMo(p - q_m, i) if p - q_m < tno else dm(311, p, i)
@table(q_M, nL)
def q_SC(i: Nat, p: Nat) -> Real:
    return sum(pS(p, q) * q_C(i, q) for q in range(nL))
@table(q_M, q_M)
def q_GW(i: Nat, j: Nat) -> Real:
    return sum(q_C(j, p) * q_SC(i, p) for p in range(nL)) - sum(q_GW(k, j) * q_GW(k, i) / q_GW(k, k) for k in range(i))
assert 0 < q_th and 0 < q_ta and 0 < q_om
assert all(0 < q_GW(i, i) for i in range(q_M))
@table(q_M, nL)
def q_P(i: Nat, p: Nat) -> Real:
    return (q_C(i, p) - sum(q_GW(k, i) / sqrt(q_GW(k, k)) * q_P(k, p) for k in range(i))) / sqrt(q_GW(i, i))
@table(tno, q_M)
def q_Ro(o: Nat, k: Nat) -> Real:
    return q_GW(k, q_m + o) / sqrt(q_GW(k, k)) if k < q_m + o + 1 else 0
@table(nL, q_M)
def q_SP(i: Nat, p: Nat) -> Real:
    return sum(q_P(p, j) * pS(i, j) for j in range(nL))
@table(nL, nL)
def q_SQ(i: Nat, j: Nat) -> Real:
    return pS(i, j) - sum(q_SP(i, p) * q_SP(j, p) for p in range(q_M))

# The screening.
def q_cap(t: Nat) -> Real:
    return dreal(305 + t)
@table(2, 5)
def q_act(s: Nat, t: Nat) -> Real:
    return abs(dm(310, s, t))
assert all(0 <= q_cap(t) for t in range(5))
def q_XD(t: Nat, j: Nat, i: Nat) -> Real:
    return dm(325 + t if t < 5 else 312, j, i)
@table(6, tk, tk)
def q_X(t: Nat, j: Nat, i: Nat) -> Real:
    return q_XD(t, j, i) if i <= j else 0
@table(6, tk, tk)
def q_Uh(t: Nat, i: Nat, j: Nat) -> Real:
    return sum(q_X(t, i + l, i) * q_X(t, i + l, j) for l in range(tk - i)) if j <= i else 0
def q_U(t: Nat, i: Nat, j: Nat) -> Real:
    return q_Uh(t, max(i, j), min(i, j))
@table(tk, tk)
def q_KX(j: Nat, a: Nat) -> Real:
    return sum(q_X(5, j, i) * q_SQ(tq(a), tq(i)) for i in range(j + 1)) if a <= j else 0
@table(tk, tk)
def q_KC(j: Nat, l: Nat) -> Real:
    return sum(q_X(5, l, a) * q_KX(j, a) for a in range(l + 1)) if l <= j else 0
assert psd(tk, lambda i, j: nkd(i, j) - q_KC(max(i, j), min(i, j)))
@table(6, q_M, tk)
def q_UO(t: Nat, p: Nat, j: Nat) -> Real:
    return sum(q_U(t, j, l) * q_SP(tq(l), p) for l in range(tk))
@table(q_M, q_M)
def q_OO(p: Nat, r: Nat) -> Real:
    return sum(q_SP(tq(l), p) * q_UO(5, r, l) for l in range(tk))
@table(5, q_M, q_M)
def q_Ct(t: Nat, p: Nat, r: Nat) -> Real:
    return dsym(320 + t, p, r) - q_cap(t) * nkd(p, r)
assert all(psd(tk + q_M, lambda i, j: (q_cap(t) * q_U(5, i, j) - q_U(t, i, j) if j < tk else -q_UO(t, j - tk, i)) if i < tk else (-q_UO(t, i - tk, j) if j < tk else q_Ct(t, i - tk, j - tk) + q_cap(t) * nkd(i - tk, j - tk) - sum(q_SP(tq(l), i - tk) * q_UO(t, j - tk, l) for l in range(tk)))) for t in range(5))
@table(5, q_M)
def q_kk(t: Nat, p: Nat) -> Real:
    return sum(tka(t, o) * q_Ro(o, p) for o in range(4))
@table(5)
def q_w(t: Nat) -> Real:
    return sum(q_act(s, t) for s in range(2)) * sum(q_kk(t, p) * q_kk(t, p) for p in range(q_M))
def q_E(t: Nat, e: Nat, o: Nat) -> Real:
    return dm(313, t * 4 + e, o)
@table(2, 4, 4)
def q_Ep(t: Nat, o: Nat, r: Nat) -> Real:
    return sum(q_E(t, e, o) * q_E(t, e, r) for e in range(4))
def q_N(t: Nat, i: Nat, j: Nat) -> Real:
    return dsym(330 + t, i, j)
def q_pm(t: Nat, j: Nat, o: Nat, l: Nat, r: Nat) -> Real:
    return (tUD(j, o, l, r) - sum(q_act(t, e) * tka(e, o) * tka(e, r) * q_U(e, j, l) for e in range(5)) + q_Ep(t, o, r) * q_U(5, j, l) if l < tk else -q_Ep(t, o, r) * q_UO(5, l - tk, j)) if j < tk else (-q_Ep(t, o, r) * q_UO(5, j - tk, l) if l < tk else q_N(t, (j - tk) * 4 + o, (l - tk) * 4 + r) + q_Ep(t, o, r) * q_OO(j - tk, l - tk))
assert all(psd((tk + q_M) * 4, lambda I, J: q_pm(t, I // 4, I % 4, J // 4, J % 4)) for t in range(2))
@table(2, q_M, q_M, 4, 4)
def q_CD(t: Nat, p: Nat, r: Nat, o: Nat, e: Nat) -> Real:
    return q_Ep(t, o, e) * nkd(p, r) - q_N(t, p * 4 + o, r * 4 + e)
def q_hs1(s: Nat, p: Nat, r: Nat) -> Real:
    return sum(6 * q_act(s, t) * q_cap(t) * q_kk(t, p) * q_kk(t, r) - q_w(t) * q_Ct(t, p, r) for t in range(5)) - 6 * sum(q_Ep(s, o, e) * q_Ro(o, p) * q_Ro(e, r) for o in range(4) for e in range(4))
def q_hs2(s: Nat, p: Nat, q: Nat, r: Nat, u: Nat) -> Real:
    return sum(q_kk(t, q) * q_kk(t, u) * q_act(s, t) * q_Ct(t, p, r) for t in range(5)) + sum(q_Ro(o, q) * sum(q_CD(s, p, r, o, e) * q_Ro(e, u) for e in range(4)) for o in range(4))
@table(q_M, q_M, tnm)
def q_Pm(r: Nat, u: Nat, e: Nat) -> Real:
    return q_Ro(tmi(e, 0), r) * q_Ro(tmi(e, 1), u)
@table(q_M, q_M, tnm)
def q_PU(r: Nat, u: Nat, e: Nat) -> Real:
    return sum(tUF(5, e, f) * q_Pm(r, u, f) for f in range(tnm))
@table(q_M, q_M, q_M, q_M)
def q_hm2(p: Nat, q: Nat, r: Nat, u: Nat) -> Real:
    return sum(q_Pm(p, q, e) * q_PU(r, u, e) for e in range(tnm))
@table(2, q_M, q_M, q_M, q_M)
def q_g2(t: Nat, p: Nat, q: Nat, r: Nat, u: Nat) -> Real:
    return q_hs2(t, p, q, r, u) + q_hm2(p, q, r, u)

# The multipliers for pairs of occupied orbitals.
@table(tnc, q_m, q_m)
def q_W(i: Nat, p: Nat, l: Nat) -> Real:
    return dm(318, i, p * q_m + l)
@table(tnc, q_m, q_m)
def q_B(i: Nat, p: Nat, l: Nat) -> Real:
    return sum(tR(0, i, j) * q_W(j, p, l) + tR(1, i, j) * q_W(j, l, p) for j in range(tnc))
@table(tnc, q_m, q_m)
def q_Wp(i: Nat, p: Nat, l: Nat) -> Real:
    return q_W(i, p, l) - sum(tU(i, j) * q_B(j, p, l) for j in range(tnc))
@table(tnt, q_m, q_m)
def q_Wt(e: Nat, p: Nat, l: Nat) -> Real:
    return q_W(tk * 4 + e, p, l)
assert all(q_Wt(tsw(e), r, p) == q_Wt(e, p, r) for e in range(tnt) for p in range(q_m) for r in range(q_m))
assert psd(q_m * q_m, lambda I, J: q_om * nkd(I // q_m, J // q_m) * nkd(I % q_m, J % q_m) - sum(q_Wt(e, I // q_m, I % q_m) * q_Wt(e, J // q_m, J % q_m) for e in range(tnt)))
@table(nL, nL)
def q_L(j: Nat, i: Nat) -> Real:
    return dm(314, j, i) if i <= j else 0
@table(nL, nL)
def q_Lt(i: Nat, j: Nat) -> Real:
    return q_L(j, i)
@table(nL, nL)
def q_Gh(i: Nat, j: Nat) -> Real:
    return sum(q_Lt(i, i + l) * q_Lt(j, i + l) for l in range(nL - i)) if j <= i else 0
@table(nL, nL)
def q_G(i: Nat, j: Nat) -> Real:
    return q_Gh(max(i, j), min(i, j))
@table(tnt, tns, tns)
def q_Xl(e: Nat, i: Nat, j: Nat) -> Real:
    return (tFs(e, i, j) + tFs(tsw(e), j, i)) / 2 + dm(315, e * tns + i, j) - dm(315, tsw(e) * tns + j, i)
@table(nL, q_M)
def q_La(j: Nat, p: Nat) -> Real:
    return dm(316, j, p)
@table(2, q_m, nL)
def q_lam(s: Nat, r: Nat, i: Nat) -> Real:
    return dm(319, s * q_m + r, i)
@table(2, nL, q_M)
def q_Lb(s: Nat, j: Nat, p: Nat) -> Real:
    return q_La(j, p) - (sum(q_L(i, j) * q_lam(s, p, i) for i in range(nL)) if p < q_m else 0)
@table(tnt, nL, tns)
def q_GX(e: Nat, i: Nat, j: Nat) -> Real:
    return sum(q_G(i, tsu(e, a)) * q_Xl(e, a, j) for a in range(tln(e)))
@table(tnt, tns, tns)
def q_Zl(e: Nat, i: Nat, j: Nat) -> Real:
    return sum(q_Xl(e, a, i) * q_GX(e, tsu(e, a), j) for a in range(tln(e)))
@table(tnt, nL, tns)
def q_Z1(e: Nat, j: Nat, i: Nat) -> Real:
    return 0 if tcn(tsw(e), j) == 0 else sum((q_Zl(e, i, l) if tsu(tsw(e), l) == j else 0) for l in range(tln(tsw(e))))
def q_Z2(e: Nat, i: Nat, j: Nat) -> Real:
    return 0 if tcn(tsw(e), i) == 0 else sum((q_Z1(e, j, l) if tsu(tsw(e), l) == i else 0) for l in range(tln(tsw(e))))
@table(nL, nL)
def q_Z(i: Nat, j: Nat) -> Real:
    return sum(q_Z2(e, i, j) for e in range(tnt))
@table(nL, q_M)
def q_ZS(i: Nat, p: Nat) -> Real:
    return sum(q_Z(i, j) * q_SP(j, p) for j in range(nL))
q_cz = 30 * ((1 + q_th) * q_om + q_ta)
@table(q_M, q_M)
def q_HZ(r: Nat, p: Nat) -> Real:
    return dsym(317, r, p) + q_cz * sum(q_SP(j, r) * q_ZS(j, p) for j in range(nL))
@table(nL, q_M)
def q_Lq(i: Nat, p: Nat) -> Real:
    return 2 * q_cz * q_ZS(i, p) - sum(q_P(r, i) * q_HZ(r, p) for r in range(q_M))
def q_UW(i: Nat, j: Nat) -> Real:
    return sum(q_w(t) * q_U(t, i, j) for t in range(5))
@table(nL, tk)
def q_A1(j: Nat, i: Nat) -> Real:
    return sum((q_UW(i, l) if tq(l) == j else 0) for l in range(tk))
def q_A(i: Nat, j: Nat) -> Real:
    return oK(i, j) + sum((q_A1(j, l) if tq(l) == i else 0) for l in range(tk))
@table(nL, nL)
def q_IP(j: Nat, i: Nat) -> Real:
    return nkd(j, i) - sum(q_La(j, p) * q_P(p, i) for p in range(q_M))
assert psd(nL + nL, lambda i, j: (q_A(i, j) - q_cz * q_Z(i, j) + sum(q_Lq(i, p) * q_P(p, j) for p in range(q_M)) if j < nL else q_IP(j - nL, i)) if i < nL else (q_IP(i - nL, j) if j < nL else q_G(i - nL, j - nL)))
@table(tnt, nL, tns)
def q_XS(e: Nat, j: Nat, a: Nat) -> Real:
    f = tsw(e)
    return sum(q_Xl(e, a, l) * q_SQ(tsu(f, l), j) for l in range(tln(f)))
@table(tnt, tnt)
def q_dQ(e: Nat, f: Nat) -> Real:
    return sum(q_XS(e, tsu(tsw(f), j), a) * q_GX(f, tsu(e, a), j) for a in range(tln(e)) for j in range(tln(tsw(f))))
@table(tnt, q_M, tns)
def q_XP(e: Nat, p: Nat, a: Nat) -> Real:
    return sum(q_Xl(e, a, j) * q_SP(tsu(tsw(e), j), p) for j in range(tln(tsw(e))))
@table(q_M, nL, tnt)
def q_hP(p: Nat, i: Nat, e: Nat) -> Real:
    return sum(q_L(i, tsu(e, a)) * q_XP(e, p, a) for a in range(tln(e)))
@table(2, tnt, q_M, tns)
def q_LX(t: Nat, e: Nat, p: Nat, j: Nat) -> Real:
    return sum(q_Xl(e, a, j) * q_Lb(t, tsu(e, a), p) for a in range(tln(e)))
@table(2, q_M, nL, tnt)
def q_hL(t: Nat, p: Nat, i: Nat, e: Nat) -> Real:
    return sum(q_L(i, tsu(tsw(e), j)) * q_LX(t, e, p, j) for j in range(tln(tsw(e))))
@table(2, 2, q_M, q_M, tnt)
def q_TT(s: Nat, t: Nat, r: Nat, u: Nat, e: Nat) -> Real:
    return sum(q_LX(s, e, r, j) * q_Lb(t, tsu(tsw(e), j), u) for j in range(tln(tsw(e))))
@table(2, q_m, q_m, q_M, 4)
def q_WL(s: Nat, p: Nat, l: Nat, r: Nat, o: Nat) -> Real:
    return sum(q_Wp(j * 4 + o, p, l) * q_Lb(s, tq(j), r) for j in range(tk))
def q_T(s: Nat, t: Nat, p: Nat, l: Nat, r: Nat, u: Nat) -> Real:
    return sum(q_WL(s, p, l, r, o) * q_Ro(o, u) for o in range(4)) + sum(q_Wt(e, p, l) * q_TT(s, t, r, u, e) for e in range(tnt)) + sum(q_Wp(tk * 4 + tnt + e, p, l) * q_Pm(r, u, e) for e in range(tnm))
@table(q_m, q_m, nL, 4)
def q_LW(r: Nat, l: Nat, i: Nat, o: Nat) -> Real:
    return sum(q_L(i, tq(j)) * q_Wp(j * 4 + o, r, l) for j in range(tk))
@table(2, q_m, q_m, q_M, nL)
def q_x(t: Nat, r: Nat, l: Nat, p: Nat, i: Nat) -> Real:
    return sum(q_Ro(o, p) * q_LW(r, l, i, o) for o in range(4)) + sum(q_Wt(e, r, l) * q_hP(p, i, e) + q_Wt(e, l, r) * q_hL(t, p, i, e) for e in range(tnt))
def q_dot(t: Nat, k: Nat, l: Nat, p: Nat, T: Nat, K: Nat, L: Nat, P: Nat) -> Real:
    return sum(q_x(t, k, l, p, i) * q_x(T, K, L, P, i) for i in range(nL))
@table(2, q_m, q_m, q_M, 2, q_m, q_m, q_M)
def q_Gt(t: Nat, k: Nat, l: Nat, p: Nat, T: Nat, K: Nat, L: Nat, P: Nat) -> Real:
    return q_dot(t, k, l, p, T, K, L, P) if tmk(t, k, l, p, T, K, L, P) == 1 else 0
def q_GG(t: Nat, k: Nat, l: Nat, p: Nat, T: Nat, K: Nat, L: Nat, P: Nat) -> Real:
    return q_Gt(t, k, l, p, T, K, L, P) if tmk(t, k, l, p, T, K, L, P) == 1 else q_Gt(T, K, L, P, t, k, l, p) if tmk(T, K, L, P, t, k, l, p) == 1 else q_dot(t, k, l, p, T, K, L, P)
def q_XX(s: Nat, r: Nat, t: Nat, k: Nat, l: Nat, p: Nat) -> Real:
    return sum(q_lam(s, r, i) * q_x(t, k, l, p, i) for i in range(nL))
def q_Y(s: Nat, p: Nat, q: Nat) -> Real:
    return sum(q_lam(s, p, i) * q_lam(s, q, i) for i in range(nL))
def q_chi(p: Nat) -> Real:
    return 1 if p < q_m else 0
def q_GF(t: Nat, k: Nat, l: Nat, p: Nat, T: Nat, K: Nat, L: Nat, P: Nat) -> Real:
    return q_chi(p) * q_chi(P) * q_GG(t, k, l, p, T, K, L, P)
def q_XF(s: Nat, r: Nat, t: Nat, k: Nat, l: Nat, p: Nat) -> Real:
    return q_chi(p) * q_XX(s, r, t, k, l, p)
def q_hb1(s: Nat, p: Nat, r: Nat) -> Real:
    return dsym(317, p, r) + ((q_Y(s, p, r) if r < q_m else 0) if p < q_m else 0) - 30 * q_om / q_ta * (1 - q_chi(p)) * (1 - q_chi(r)) * sum(q_GG(s, k, l, p, s, k, l, r) for k in range(q_m) for l in range(q_m))
@table(2, q_M, q_M)
def q_a1(t: Nat, p: Nat, q: Nat) -> Real:
    return sum(q_GG(t, k, l, p, t, k, l, q) for z in range(2) for k in range(q_m) for l in range(q_m)) - sum(q_GG(t, k, l, p, t, l, k, q) for k in range(q_m) for l in range(q_m)) + (sum(2 * q_XX(t, l, t, p, l, q) for l in range(q_m)) if p < q_m else 0) - (sum(2 * q_XX(z, k, t, k, p, q) for z in range(2) for k in range(q_m)) if p < q_m else 0)
def q_a2(s: Nat, t: Nat, p: Nat, q: Nat, r: Nat, u: Nat) -> Real:
    return (((sum(q_GG(t, p, q, w, t, r, u, w) for w in range(q_M)) if u < q_m else 0) if p < q_m else 0) + sum(sum(q_GG(s, k, r, p, t, k, q, u) for z in range(2)) - q_GG(s, k, r, p, t, q, k, u) - q_GG(s, r, k, p, t, k, q, u) for k in range(q_m)) if r < q_m else 0) - (sum(q_GG(s, u, l, p, s, q, l, r) for l in range(q_m)) if u < q_m else 0) if q < q_m else 0
@table(2, q_M, q_M)
def q_f1(t: Nat, p: Nat, q: Nat) -> Real:
    return sum(q_GF(t, k, l, p, t, k, l, q) for z in range(2) for k in range(q_m) for l in range(q_m)) - sum(q_GF(t, k, l, p, t, l, k, q) for k in range(q_m) for l in range(q_m)) + (sum(2 * q_XF(t, l, t, p, l, q) for l in range(q_m)) if p < q_m else 0) - (sum(2 * q_XF(z, k, t, k, p, q) for z in range(2) for k in range(q_m)) if p < q_m else 0)
@table(2, 2, q_M, q_M, q_M, q_M)
def q_f2(s: Nat, t: Nat, p: Nat, q: Nat, r: Nat, u: Nat) -> Real:
    return (((sum(q_GF(t, p, q, w, t, r, u, w) for w in range(q_M)) if u < q_m else 0) if p < q_m else 0) + sum(sum(q_GF(s, k, r, p, t, k, q, u) for z in range(2)) - q_GF(s, k, r, p, t, q, k, u) - q_GF(s, r, k, p, t, k, q, u) for k in range(q_m)) if r < q_m else 0) - (sum(q_GF(s, u, l, p, s, q, l, r) for l in range(q_m)) if u < q_m else 0) if q < q_m else 0
@table(q_m, q_m, q_m, q_m)
def q_WB(p: Nat, l: Nat, r: Nat, u: Nat) -> Real:
    return sum(q_Wp(i, p, l) * q_B(i, r, u) for i in range(tnc)) + (1 + q_th) * sum(q_dQ(e, f) * q_Wt(e, p, l) * q_Wt(f, r, u) for e in range(tnt) for f in range(tnt))

# The finite Hamiltonian that is left, and sums of squares below it for each number of electrons.
q_y0 = sum(q_Y(s, r, r) for s in range(2) for r in range(q_m))
q_h0 = -7 * sum(q_w(t) * q_cap(t) for t in range(5)) - q_y0
def q_h1(s: Nat, p: Nat, r: Nat) -> Real:
    return q_hs1(s, p, r) + q_hb1(s, p, r) - q_a1(s, p, r)
@table(2, 2, q_M, q_M, q_M, q_M)
def q_h2(s: Nat, t: Nat, p: Nat, l: Nat, r: Nat, u: Nat) -> Real:
    return q_g2(t, p, l, r, u) + ((2 * q_T(s, t, p, l, r, u) - ((q_WB(p, l, r, u) if u < q_m else 0) if r < q_m else 0) if l < q_m else 0) if p < q_m else 0) - q_a2(s, t, p, l, r, u)
q_nce = dpar(310) + 2
@table(q_nce, 11, q_M, q_M)
def q_cL(e: Nat, k: Nat, p: Nat, q: Nat) -> Nat:
    return dn(335, ((e * 11 + k) * q_M + p) * q_M + q)
@table(q_nce, 11, q_M, q_M)
def q_cO(e: Nat, k: Nat, p: Nat, q: Nat) -> Nat:
    return dn(336, ((e * 11 + k) * q_M + p) * q_M + q)
@table(dpar(311))
def q_cF(i: Nat) -> Real:
    return dint(dinfo(337, 0) + i) * dreal(310)
def q_cY(e: Nat, k: Nat, p: Nat, q: Nat, l: Nat, r: Nat, u: Nat) -> Real:
    a = q_cO(e, k, p, q)
    b = q_cO(e, l, r, u)
    return sum(q_cF(a + i) * q_cF(b + i) for i in range(min(q_cL(e, k, p, q), q_cL(e, l, r, u))))
@table(q_nce, 2, 2, q_M, q_M)
def q_cA(e: Nat, s: Nat, t: Nat, p: Nat, r: Nat) -> Real:
    return dm(338, ((e * 2 + s) * 2 + t) * q_M + p, r)
@table(q_nce)
def q_cw(e: Nat) -> Real:
    return 0 if e == 0 else 1 / q_th
def q_R(e: Nat, s: Nat, t: Nat, p: Nat, q: Nat, r: Nat, u: Nat) -> Real:
    return q_h2(s, t, p, q, r, u) - q_cw(e) * q_f2(s, t, p, q, r, u) - q_cY(e, s, p, r, t, u, q) + q_cY(e, 2 + 2 * s + t, p, u, 2 + 2 * s + t, r, q) - q_cY(e, 6 + 2 * s + t, p, q, 6 + 2 * s + t, r, u) - (q_cA(e, s, t, p, r) if q == u else 0)
@table(q_nce, 2, q_M, q_M)
def q_r1(e: Nat, s: Nat, p: Nat, r: Nat) -> Real:
    return q_h1(s, p, r) - q_cw(e) * q_f1(s, p, r) - q_cY(e, 10, 0, 0, s, p, r) - q_cY(e, s, p, r, 10, 0, 0) + sum(sum(q_cY(e, 6 + 2 * t + s, q, p, 6 + 2 * t + s, q, r) + q_cY(e, 6 + 2 * s + t, p, q, 6 + 2 * s + t, r, q) - q_cY(e, 2 + 2 * s + t, p, q, 2 + 2 * s + t, r, q) for t in range(2)) - q_cY(e, s, p, q, s, r, q) - q_cY(e, 6 + 2 * s + s, q, p, 6 + 2 * s + s, r, q) - q_cY(e, 6 + 2 * s + s, p, q, 6 + 2 * s + s, q, r) for q in range(q_M))
@table(q_nce)
def q_r0(e: Nat) -> Real:
    return q_h0 - q_cw(e) * q_y0 - q_cY(e, 10, 0, 0, 10, 0, 0) - sum(q_cY(e, 6 + 2 * s + t, p, q, 6 + 2 * s + t, p, q) for s in range(2) for t in range(2) for p in range(q_M) for q in range(q_M)) + sum(q_cY(e, 6 + 2 * s + s, p, q, 6 + 2 * s + s, q, p) for s in range(2) for p in range(q_M) for q in range(q_M))
def q_ce(a: Nat, b: Nat) -> Nat:
    return 0 if a == 5 and b == 7 - 5 else dn(341, a * 4 + b) % (dpar(310) + 1) + 1
def q_Fo(a: Nat, b: Nat, s: Nat, j: Nat, p: Nat) -> Real:
    return dm(339, ((a * 4 + b) * 2 + s) * 5 + j, p)
def q_sv(a: Nat, b: Nat, s: Nat) -> Real:
    return real(a if s == 0 else b)
def q_val(a: Nat, b: Nat) -> Real:
    return q_r0(q_ce(a, b)) + sum(dm(340, a * 4 + b, s) * q_sv(a, b, s) - sum(q_Fo(a, b, s, j, p) * q_Fo(a, b, s, j, p) for j in range(5) for p in range(q_M)) for s in range(2))
assert all(tPP(p * (p - 1) // 2 + q) == p and tQQ(p * (p - 1) // 2 + q) == q for p in range(q_M) for q in range(p))
assert all(q_LB < q_val(a, b) for a in range(5 + 1) for b in range(8 - 5))
assert all(psd(q_M, lambda p, q: q_r1(q_ce(a, b), s, p, q) + sum((q_sv(a, b, t) - nkd(t, s)) * q_cA(q_ce(a, b), s, t, p, q) for t in range(2)) - dm(340, a * 4 + b, s) * nkd(p, q) + sum(q_Fo(a, b, s, j, p) * q_Fo(a, b, s, j, q) for j in range(5))) for a in range(5 + 1) for b in range(8 - 5) for s in range(2))
def q_Ra(e: Nat, s: Nat, p: Nat, q: Nat, r: Nat, u: Nat) -> Real:
    return q_R(e, s, s, p, q, r, u) - q_R(e, s, s, q, p, r, u) - q_R(e, s, s, p, q, u, r) + q_R(e, s, s, q, p, u, r)
assert all(psd(q_M * (q_M - 1) // 2, lambda I, J: q_Ra(e, s, tPP(I), tQQ(I), tPP(J), tQQ(J))) for e in range(q_nce) for s in range(2))
assert all(psd(q_M * q_M, lambda I, J: q_R(e, 0, 1, I // q_M, I % q_M, J // q_M, J % q_M) + q_R(e, 1, 0, I % q_M, I // q_M, J % q_M, J // q_M)) for e in range(q_nce))

assert 0.2286131 < show(enuc - 7 * oEP + q_LB - d_UB)
assert show(q_UB - (enuc - 7 * oEP + d_LB)) < 0.9983917
```

## Proof

Comments that start with `-->` or `/->` are Lean's own output: what is new in the first goal and its hypotheses before the next tactic, apart from very long entries. In them, … is a subterm that hasn't changed since that goal or hypothesis was last shown.

```lean
-- Left out here: 1499 repetitive declarations (quad, quad_add, quad_sub, …, admits_confined).
section
namespace TC
theorem s_congr {ι : Type*} (s : Finset ι) (f g : ι → ℝ) (h : ∀ i, f i = g i) : s.sum f = s.sum g :=
  Finset.sum_congr rfl fun i _ => h i
theorem s_swap {ι κ : Type*} (s : Finset ι) (t : Finset κ) (f : ι → κ → ℝ) :
    ∑ i ∈ s, ∑ j ∈ t, f i j = ∑ j ∈ t, ∑ i ∈ s, f i j := Finset.sum_comm
theorem s_const {ι : Type*} (s : Finset ι) (f g : ι → ℝ) (c : ℝ) (h : ∀ i, f i = c * g i) :
    s.sum f = c * s.sum g := by rw [Finset.mul_sum]; exact s_congr _ _ _ h
theorem m_congr {a b c d : ℝ} (h : a = c) (k : b = d) : a * b = c * d := by rw [h, k]
theorem r_trans (a b c : ℝ) (h : a = b) (k : b = c) : a = c := h.trans k
theorem r_fin (a c b d : ℝ) (h : a = c * b) (k : b = d) : a = c * d := by rw [h, k]
theorem vec_ext {H : Type*} [AddCommGroup H] [Module ℝ H] {u v : H} (h : ∀ φ : H →ₗ[ℝ] ℝ, φ u = φ v) :
    u = v := by
  rw [← sub_eq_zero, ← Module.forall_dual_apply_eq_zero_iff ℝ]
  intro φ; rw [map_sub, h, sub_self]

open Lean Meta Elab Tactic
structure B where
  x : Expr
  s : Expr
  hd : Expr
  deriving Inhabited
def isSum (e : Expr) : Bool := e.isAppOfArity ``Finset.sum 5 && (e.getArg! 1).isConstOf ``Real
def mkSum (bs : List B) (d : Expr) : MetaM Expr :=
  bs.foldrM (fun b acc => do return mkApp b.hd (← mkLambdaFVars #[b.x] acc)) d
def tele {α} : Nat → Expr → Array B → (Array B → Expr → MetaM α) → MetaM α
  | 0, e, bs, k => k bs e
  | n + 1, e, bs, k =>
    if isSum e && !(bs.any fun b => (e.getArg! 3).containsFVar b.x.fvarId!) then
      withLocalDeclD (Name.mkSimple s!"i{bs.size}") (e.getArg! 0) fun x =>
        tele n ((e.getArg! 4).beta #[x]).consumeMData (bs.push ⟨x, e.getArg! 3, e.appFn!⟩) k
    else k bs e
def factors : Nat → Expr → List Expr
  | 0, e => [e]
  | n + 1, e => if e.isAppOfArity ``HMul.hMul 6 then factors n (e.getArg! 4) ++ factors n (e.getArg! 5) else [e]
def tokens (xs : Array Expr) : Nat → Expr → MetaM (List Nat)
  | 0, _ => return []
  | n + 1, e => do
    let e := e.consumeMData
    if let some i := xs.idxOf? e then return [i]
    if e.isLambda then return ← tokens xs n e.bindingBody!
    let f := e.getAppFn
    let mut ty := f
    let mut r := [100 + f.hash.toNat % 1000000007]
    if let .const c _ := f then
      ty := (← getConstInfo c).type
      r := [100 + c.hash.toNat % 1000000007]
    for a in e.getAppArgs do
      let mut use := true
      if ty.isForall then
        use := ty.binderInfo.isExplicit
        ty := ty.bindingBody!
      if use then r := r ++ (← tokens xs n a)
    return r
structure V where
  old : Expr
  e : Expr
  pf : Expr
  tk : List Nat
  key : List Nat
def variants (xs : Array Expr) (ls : Array AbstractMVarsResult) (f : Expr) : MetaM (List V) := do
  let mk (e pf : Expr) : MetaM V := do
    let tk ← tokens xs 50 e
    return ⟨f, e, pf, tk, tk.map fun t => if t < 100 then 0 else t⟩
  let mut r := [← mk f (← mkEqRefl f)]
  if f.isAppOfArity ``Inner.inner 5 then
    r := (← mk (mkApp2 f.appFn!.appFn! (f.getArg! 4) (f.getArg! 3))
      (← mkAppM ``real_inner_comm #[f.getArg! 4, f.getArg! 3])) :: r
  else
    for l in ls do
      for v in r do
        let o ← withNewMCtxDepth do
          let (_, _, e) ← openAbstractMVarsResult l
          let (ms, _, ty) ← forallMetaTelescope (← inferType e)
          let some (_, a, b) := (← instantiateMVars ty).eq? | return none
          if ← withReducible (isDefEq a v.e) then
            return some (← instantiateMVars b, ← instantiateMVars (mkAppN e ms))
          else return none
        if let some (b, p) := o then r := (← mk b (← mkEqTrans v.pf p)) :: r
  return r
def orders : Nat → List V → List (List V)
  | 0, _ => [[]]
  | n + 1, l => match l with
    | [] => [[]]
    | a :: _ =>
      let m := l.foldl (fun m v => if v.key < m then v.key else m) a.key
      l.zipIdx.flatMap fun (v, i) => if v.key == m then (orders n (l.eraseIdx i)).map (v :: ·) else []
def trans3 (a b c p q : Expr) : Expr := mkApp5 (mkConst ``r_trans) a b c p q
def under (b : B) (f g p : Expr) : MetaM Expr := do
  return mkApp3 (← mkAppM ``s_congr #[b.s]) (← mkLambdaFVars #[b.x] f) (← mkLambdaFVars #[b.x] g)
    (← mkLambdaFVars #[b.x] p)
def pull (t : B) (d : Expr) : List B → MetaM Expr
  | [] => mkEqRefl d
  | b :: rest => do
    if b.x == t.x then return ← mkEqRefl (← mkSum (b :: rest) d)
    let r := rest.filter (·.x != t.x)
    let p ← under b (← mkSum rest d) (← mkSum (t :: r) d) (← pull t d rest)
    let q := mkApp (← mkAppM ``s_swap #[b.s, t.s]) (← mkLambdaFVars #[b.x, t.x] (← mkSum r d))
    return trans3 (← mkSum (b :: rest) d) (← mkSum (b :: t :: r) d) (← mkSum (t :: b :: r) d) p q
def permute (d : Expr) : List B → List B → MetaM Expr
  | [], _ => mkEqRefl d
  | t :: ts, bs => do
    let r := bs.filter (·.x != t.x)
    let q ← under t (← mkSum r d) (← mkSum ts d) (← permute d ts r)
    return trans3 (← mkSum bs d) (← mkSum (t :: r) d) (← mkSum (t :: ts) d) (← pull t d bs) q
def mkProd : List Expr → MetaM Expr
  | [] => mkNumeral (mkConst ``Real) 1
  | a :: l => l.foldlM mkMul a
def canon (ls : Array AbstractMVarsResult) (e : Expr) : MetaM Simp.Result := tele 30 e #[] fun bs body => do
  let xs := bs.map (·.x)
  let (dep, cl) := (factors 50 body).partition fun f => xs.any fun x => f.containsFVar x.fvarId!
  let mut all : List (List V) := [[]]
  for f in dep do
    let vs ← variants xs ls f
    all := all.flatMap fun l => vs.map (· :: l)
  let mut best : Option (List Nat × List Nat × List V) := none
  for l in all do
    for o in orders 50 l do
      let tk := o.flatMap (·.tk)
      let ord := ((tk.filter (· < 100)) ++ List.range xs.size).eraseDups
      let k := tk.map fun t => if t < 100 then ord.idxOf t else t
      if best.all fun b => k < b.1 then best := some (k, ord, o)
  let some (_, ord, o) := best | throwError "canon"
  let c ← mkProd cl
  let d0 ← mkProd (o.map (·.old))
  let d ← mkProd (o.map (·.e))
  let g ← mkFreshExprMVar (← mkEq body (← mkMul c d0))
  Mathlib.Tactic.AtomM.run .reducible (Mathlib.Tactic.Ring.proveEq g.mvarId!)
  let p0 ← match o with
    | [] => mkEqRefl d
    | a :: l => l.foldlM (fun p v => mkAppM ``m_congr #[p, v.pf]) a.pf
  let mut p := mkAppN (mkConst ``r_fin) #[body, c, d0, d, ← instantiateMVars g, p0]
  let mut f := body
  let mut h := d
  for b in bs.reverse do
    let f' ← mkLambdaFVars #[b.x] f
    let h' ← mkLambdaFVars #[b.x] h
    p := mkApp4 (← mkAppM ``s_const #[b.s]) f' h' c (← mkLambdaFVars #[b.x] p)
    f := mkApp b.hd f'
    h := mkApp b.hd h'
  let ts := ord.map (bs[·]!)
  let r ← mkSum ts d
  return { expr := ← mkMul c r, proof? := mkAppN (mkConst ``r_fin) #[e, c, h, r, p, ← permute d ts bs.toList] }

/-- Puts nested sums of monomials in a canonical order, using the given symmetries. -/
elab "scanon" "[" ts:term,* "]" : tactic => withMainContext do
  let ls ← ts.getElems.mapM fun t => Term.withoutModifyingElabMetaStateWithInfo do
    let e ← Term.elabTerm t none
    Term.synthesizeSyntheticMVars (postpone := .no) (ignoreStuckTC := true)
    abstractMVars (← instantiateMVars e)
  let g ← getMainGoal
  let t ← instantiateMVars (← g.getType)
  let ctx ← Simp.mkContext { singlePass := true } #[] (← getSimpCongrTheorems)
  let (r, _) ← Simp.main t ctx (methods := { pre := fun e => do
    if isSum e then return .done (← canon ls e) else return .continue })
  replaceMainGoal [← applySimpResultToTarget g t r]

macro "spush" "[" ts:Lean.Parser.Tactic.simpLemma,* "]" : tactic =>
  `(tactic| try simp only [add_mul, mul_add, sub_mul, mul_sub, neg_mul, mul_neg, Finset.sum_add_distrib,
    Finset.sum_sub_distrib, Finset.sum_neg_distrib, Finset.sum_mul, Finset.mul_sum, inner_add_left, inner_add_right,
    inner_sub_left, inner_sub_right, inner_neg_left, inner_neg_right, sum_inner, inner_sum, real_inner_smul_left,
    real_inner_smul_right, div_eq_mul_inv, pow_two, map_sum, map_smul, map_add, map_sub, map_neg, smul_eq_mul,
    Finset.sum_product, mul_zero, zero_mul, Finset.sum_const_zero, inner_zero_left, inner_zero_right, map_zero,
    LinearMap.sum_apply, LinearMap.smul_apply, LinearMap.add_apply, LinearMap.sub_apply, $ts,*])
macro "tensor" "[" ts:Lean.Parser.Tactic.simpLemma,* "]" "[" ss:term,* "]" : tactic =>
  `(tactic| focus (spush [$ts,*] <;> scanon [$ss,*] <;> first | ring1 | (intros; linarith)))
macro "vtensor" "[" ts:Lean.Parser.Tactic.simpLemma,* "]" "[" ss:term,* "]" : tactic =>
  `(tactic| (refine vec_ext fun _ => ?_; tensor [$ts,*] [$ss,*]))
end TC
end

-- Module LA
section
noncomputable section
namespace QM
open Finset
open Numerics (psd)
open scoped RealInnerProductSpace
variable {H : Type*} [SeminormedAddCommGroup H] [InnerProductSpace ℝ H]

/-- Kronecker's delta. -/
def kd (i j : ℕ) : ℝ := if i = j then 1 else 0
theorem kd_comm (i j : ℕ) : kd i j = kd j i := by simp [kd, eq_comm]
@[simp] theorem kd_self (i : ℕ) : kd i i = 1 := by simp [kd]
theorem sum_kd {n i : ℕ} (h : i ∈ range n) (f : ℕ → ℝ) : ∑ j ∈ range n, kd i j * f j = f i := by
  simp only [kd, ite_mul, one_mul, zero_mul, sum_ite_eq, h, if_true]
theorem sum_kd_smul {H : Type*} [AddCommGroup H] [Module ℝ H] {n i : ℕ} (h : i ∈ range n) (f : ℕ → H) :
    ∑ j ∈ range n, kd i j • f j = f i := by
  simp only [kd, ite_smul, one_smul, zero_smul, sum_ite_eq, h, if_true]
/-- A real quadratic form. -/
def qf (n : ℕ) (A : ℕ → ℕ → ℝ) (x : ℕ → ℝ) : ℝ := ∑ i ∈ range n, ∑ j ∈ range n, x i * A i j * x j
/-- A bilinear form on families of vectors. -/
def bil (n : ℕ) (A : ℕ → ℕ → ℝ) (u v : ℕ → H) : ℝ := ∑ i ∈ range n, ∑ j ∈ range n, A i j * ⟪u i, v j⟫
theorem bil_kd (n : ℕ) (u v : ℕ → H) : bil n kd u v = ∑ i ∈ range n, ⟪u i, v i⟫ :=
  sum_congr rfl fun _ h => sum_kd h _
theorem qf_kd (n : ℕ) (d x : ℕ → ℝ) : qf n (fun i j => d i * kd i j) x = ∑ i ∈ range n, d i * x i ^ 2 :=
  sum_congr rfl fun i h => by
    have := sum_kd h fun j => d i * x i * x j
    revert this; tensor [] []

theorem psd_bil {n : ℕ} {A : ℕ → ℕ → ℝ} (h : psd n A) (v : ℕ → H) : 0 ≤ bil n A v v := by
  refine psd_trace h (fun x => ?_) (fun i _ j _ => real_inner_comm _ _)
  have := real_inner_self_nonneg (x := ∑ i ∈ range n, x i • v i)
  --> this : 0 ≤ ⟪∑ i ∈ range n, x i • v i, ∑ i ∈ range n, x i • v i⟫
  revert this; /-> ⊢ 0 ≤ ⟪∑ i ∈ range n, x i • v i, ∑ i ∈ range n, x i • v i⟫ → … -/ tensor [] []

theorem sum_block (n m : ℕ) (f : ℕ → ℝ) (a b : ℕ → ℝ) (ha : ∀ i < n, f i = a i) (hb : ∀ i, f (n + i) = b i) :
    ∑ i ∈ range (n + m), f i = ∑ i ∈ range n, a i + ∑ i ∈ range m, b i := by
  rw [sum_range_add]
  exact congrArg₂ _ (sum_congr rfl fun i h => ha i (mem_range.1 h)) (sum_congr rfl fun i _ => hb i)

/-- A block matrix. -/
theorem psd_blocks {n m : ℕ} {A B C : ℕ → ℕ → ℝ}
    (h : psd (n + m) fun i j => if i < n then (if j < n then A i j else B (j - n) i)
      else (if j < n then B (i - n) j else C (i - n) (j - n))) (u v : ℕ → H) :
    0 ≤ bil n A u u + 2 * ∑ i ∈ range m, ∑ j ∈ range n, B i j * ⟪v i, u j⟫ + bil m C v v := by
  have := psd_bil h fun i => if i < n then u i else v (i - n)
  --> this : 0 ≤ bil (n + m) (fun i j => if i < n then if j < n then A i j else B (j - n) i else if j < n then B (i - n) j else C (i - n) (j - n)) (fun i => if i < n then u i else v (i - n)) fun i => if i < n then u i else v (i - n)
  rw [bil, sum_block n m _ (fun i => ∑ j ∈ range n, A i j * ⟪u i, u j⟫ + ∑ j ∈ range m, B j i * ⟪u i, v j⟫)
    (fun i => ∑ j ∈ range n, B i j * ⟪v i, u j⟫ + ∑ j ∈ range m, C i j * ⟪v i, v j⟫)] at this
  --> this : 0 ≤ ∑ i ∈ range n, (∑ j ∈ range n, A i j * ⟪u i, u j⟫ + ∑ j ∈ range m, B j i * ⟪u i, v j⟫) + ∑ i ∈ range m, (∑ j ∈ range n, B i j * ⟪v i, u j⟫ + ∑ j ∈ range m, C i j * ⟪v i, v j⟫)
  · revert this; /-> ⊢ 0 ≤ ∑ i ∈ range n, (∑ j ∈ range n, A i j * ⟪u i, u j⟫ + ∑ j ∈ range m, B j i * ⟪u i, v j⟫) + ∑ i ∈ range m, (∑ j ∈ range n, B i j * ⟪v i, u j⟫ + ∑ j ∈ range m, C i j * ⟪v i, v j⟫) → … -/ tensor [bil] []
  --> this : 0 ≤ ∑ i ∈ range (n + m), ∑ j ∈ range (n + m), (if i < n then … else …) * ⟪if i < n then u i else v (i - n), if j < n then u j else v (j - n)⟫
  --> ⊢ ∀ i < n, ∑ j ∈ range (n + m), (if i < n then if j < n then A i j else B (j - n) i else if j < n then B (i - n) j else C (i - n) (j - n)) * ⟪if i < n then u i else v (i - n), if j < n then u j else v (j - n)⟫ = ∑ j ∈ range n, A i j * ⟪u i, u j⟫ + ∑ j ∈ range m, B j i * ⟪u i, v j⟫
  · intro i hi; /-> i : ℕ;  hi : i < n -/ apply sum_block <;> simp +contextual [hi]
  --> this : 0 ≤ ∑ i ∈ range (n + m), ∑ j ∈ range (n + m), (if i < n then … else …) * ⟪if i < n then u i else v (i - n), if j < n then u j else v (j - n)⟫
  --> ⊢ ∀ (i : ℕ), ∑ j ∈ range (n + m), (if n + i < n then if j < n then A (n + i) j else B (j - n) (n + i) else if j < n then B (n + i - n) j else C (n + i - n) (j - n)) * ⟪if n + i < n then u (n + i) else v (n + i - n), if j < n then u j else v (j - n)⟫ = ∑ j ∈ range n, B i j * ⟪v i, u j⟫ + ∑ j ∈ range m, C i j * ⟪v i, v j⟫
  · intro i; /-> i : ℕ -/ apply sum_block <;> simp +contextual

/-- A lower triangular matrix. -/
def low (X : ℕ → ℕ → ℝ) (j i : ℕ) : ℝ := if i ≤ j then X j i else 0
theorem sum_low {n j : ℕ} (h : j ∈ range n) (X : ℕ → ℕ → ℝ) (f : ℕ → ℝ) :
    ∑ i ∈ range (j + 1), X j i * f i = ∑ i ∈ range n, low X j i * f i := by
  simp only [low, ite_mul, zero_mul]
  --> ⊢ ∑ i ∈ range (j + 1), X j i * f i = ∑ i ∈ range n, if i ≤ j then X j i * f i else 0
  rw [← sum_filter]
  --> ⊢ ∑ i ∈ range (j + 1), X j i * f i = ∑ a ∈ range n with a ≤ j, X j a * f a
  refine sum_congr ?_ fun _ _ => rfl
  --> ⊢ range (j + 1) = {a ∈ range n | a ≤ j}
  ext i; simp at h ⊢; /-> i : ℕ;  h : j < n  ⊢ i ≤ j → i < n -/ omega
theorem sum_low' (n i : ℕ) (X : ℕ → ℕ → ℝ) (f : ℕ → ℝ) :
    ∑ j ∈ range (n - i), X (i + j) i * f (i + j) = ∑ j ∈ range n, low X j i * f j := by
  simp only [low, ite_mul, zero_mul]
  --> ⊢ ∑ j ∈ range (n - i), X (i + j) i * f (i + j) = ∑ j ∈ range n, if i ≤ j then X j i * f j else 0
  rw [← sum_filter, ← sum_Ico_eq_sum_range (fun j => X j i * f j)]
  --> ⊢ ∑ k ∈ Ico i n, X k i * f k = ∑ a ∈ range n with i ≤ a, X a i * f a
  refine sum_congr ?_ fun _ _ => rfl
  --> ⊢ Ico i n = {a ∈ range n | i ≤ a}
  ext i; simp; /-> ⊢ i✝ ≤ i ∧ i < n ↔ i < n ∧ i✝ ≤ i -/ omega

/-- Reading a symmetric matrix from its lower half. -/
theorem sym_half {n : ℕ} {C F : ℕ → ℕ → ℝ} (h : ∀ i ∈ range n, ∀ j ∈ range n, j ≤ i → C i j = F i j)
    (hF : ∀ i j, F i j = F j i) {i j : ℕ} (hi : i ∈ range n) (hj : j ∈ range n) :
    C (max i j) (min i j) = F i j := by
  rcases le_total i j with k | k
  --> k : i ≤ j
  · rw [max_eq_right k, min_eq_left k, h j hj i hi k, hF]
  --> k : j ≤ i
  · rw [max_eq_left k, min_eq_right k, h i hi j hj k]
theorem sym_ite {F : ℕ → ℕ → ℝ} (hF : ∀ i j, F i j = F j i) (i j : ℕ) : F (max i j) (min i j) = F i j := by
  rcases le_total i j with k | k
  · rw [max_eq_right k, min_eq_left k, hF]
  · rw [max_eq_left k, min_eq_right k]

theorem qf_congr {n : ℕ} {A B : ℕ → ℕ → ℝ} (h : ∀ i ∈ range n, ∀ j ∈ range n, A i j = B i j) (x : ℕ → ℝ) :
    qf n A x = qf n B x := sum_congr rfl fun i hi => sum_congr rfl fun j hj => by rw [h i hi j hj]
theorem bil_congr {n : ℕ} {A B : ℕ → ℕ → ℝ} (h : ∀ i ∈ range n, ∀ j ∈ range n, A i j = B i j) (u v : ℕ → H) :
    bil n A u v = bil n B u v := sum_congr rfl fun i hi => sum_congr rfl fun j hj => by rw [h i hi j hj]

/-- Conjugation by a triangular matrix. -/
theorem conj_le {n : ℕ} {K X KX C : ℕ → ℕ → ℝ} {d : ℕ → ℝ} (hK : ∀ i j, K i j = K j i)
    (hKX : ∀ j a, a ≤ j → KX j a = ∑ i ∈ range (j + 1), X j i * K a i)
    (hC : ∀ j l, l ≤ j → C j l = ∑ a ∈ range (l + 1), X l a * KX j a)
    (h : psd n fun i j => d i * kd i j - C (max i j) (min i j)) (c : ℕ → ℝ) :
    qf n K (fun i => ∑ j ∈ range n, low X j i * c j) ≤ ∑ j ∈ range n, d j * c j ^ 2 := by
  have e : ∀ j ∈ range n, ∀ l ∈ range n, C (max j l) (min j l) =
      ∑ a ∈ range n, low X l a * ∑ i ∈ range n, low X j i * K a i := fun j hj l hl => by
    --> j : ℕ;  hj : j ∈ range n;  l : ℕ;  hl : l ∈ range n
    --> ⊢ C (max j l) (min j l) = ∑ a ∈ range n, low X l a * ∑ i ∈ range n, low X j i * K a i
    refine sym_half (F := fun j l => ∑ a ∈ range n, low X l a * ∑ i ∈ range n, low X j i * K a i)
      (fun j hj l hl k => ?_) (fun i j => by tensor [] [hK]) hj hl
    --> hj✝ : j✝ ∈ range n;  hl✝ : l✝ ∈ range n;  k : l ≤ j
    --> ⊢ C j l = ∑ a ∈ range n, low X l a * ∑ i ∈ range n, low X j i * K a i
    rw [hC j l k, ← sum_low hl]
    --> ⊢ ∑ a ∈ range (l + 1), X l a * KX j a = ∑ i ∈ range (l + 1), X l i * ∑ i_1 ∈ range n, low X j i_1 * K i i_1
    refine sum_congr rfl fun a ha => ?_
    --> a : ℕ;  ha : a ∈ range (l + 1)  ⊢ X l a * KX j a = X l a * ∑ i ∈ range n, low X j i * K a i
    rw [hKX j a (by simp at ha; omega), sum_low hj]
  have h1 := h c
  have h2 := qf_congr e c
  --> h2 : qf n (fun i j => C (max i j) (min i j)) c = qf n (fun i j => ∑ a ∈ range n, low X j a * ∑ i_1 ∈ range n, low X i i_1 * K a i_1) c
  have h3 := qf_kd n d c
  --> h3 : qf n (fun i j => d i * kd i j) c = ∑ i ∈ range n, d i * c i ^ 2
  revert h1 h2 h3; tensor [qf] [hK]
end QM
end
end

-- Module Base
section
noncomputable section
namespace QM
open Real Finset Numerics

theorem nkd_eq : nkd = kd := by ext; simp [nkd, kd]
theorem dsym_comm (d i j : ℕ) : dsym d i j = dsym d j i := by rw [dsym, dsym, max_comm, min_comm]

/-- A sparse row. -/
def sp (n r ν : ℕ) : ℝ := ∑ k ∈ range (tl r), tx r k * kd (ti n r k) ν
theorem sum_sp {n : ℕ} (hn : 0 < n) (r : ℕ) (F : ℕ → ℝ) :
    ∑ k ∈ range (tl r), tx r k * F (ti n r k) = ∑ ν ∈ range n, sp n r ν * F ν := by
  simp only [sp, sum_mul]
  --> ⊢ ∑ k ∈ range (tl r), tx r k * F (ti n r k) = ∑ ν ∈ range n, ∑ i ∈ range (tl r), tx r i * kd (ti n r i) ν * F ν
  rw [sum_comm]
  --> ⊢ ∑ k ∈ range (tl r), tx r k * F (ti n r k) = ∑ y ∈ range (tl r), ∑ x ∈ range n, tx r y * kd (ti n r y) x * F x
  refine sum_congr rfl fun k _ => ?_
  --> k : ℕ;  x✝ : k ∈ range (tl r)
  --> ⊢ tx r k * F (ti n r k) = ∑ x ∈ range n, tx r k * kd (ti n r k) x * F x
  rw [← sum_kd (mem_range.2 (Nat.mod_lt _ hn) : ti n r k ∈ range n) F]
  --> ⊢ tx r k * ∑ j ∈ range n, kd (ti n r k) j * F j = ∑ x ∈ range n, tx r k * kd (ti n r k) x * F x
  tensor [] []
theorem nL_pos : 0 < nL := Nat.succ_pos _
theorem nU_pos : 0 < nU := Nat.succ_pos _

theorem nsq (x y : Space) : ‖x - y‖ ^ 2 = (x 0 - y 0) ^ 2 + (x 1 - y 1) ^ 2 + (x 2 - y 2) ^ 2 := by
  simp [EuclideanSpace.norm_sq_eq, Fin.sum_univ_three]

def cl (s : ℝ) (P x : Space) : ℝ := (√(π * s) ^ 3)⁻¹ * gto s⁻¹ P 0 x
theorem gto0 (a : ℝ) (A x : Space) : gto a A 0 x = exp (-a * ‖x - A‖ ^ 2) := by simp [gto]
theorem gto0_h (a : ℝ) (A x : Space) : gto a A 0 x = hermiteGauss a 0 (A - x) := by
  rw [gto0, hermiteGauss, norm_sub_rev]; /-> ⊢ rexp (-a * ‖A - x‖ ^ 2) = (∏ k, qm_gauss_derivative (0 k) a ((A - x).ofLp k)) * rexp (-a * ‖A - x‖ ^ 2) -/ simp [qm_gauss_derivative]

theorem ck_eq {s d : ℝ} (hs : 0 < s) (hd : 0 ≤ d) : ck s d = 2 / √(π * s) * boys 0 (d / s) := by
  simp only [ck]
  --> ⊢ (if 1e-6 < d / s then erf √(d / s) / √d else 2 / √(π * s) * boys 0 (d / s)) = 2 / √(π * s) * boys 0 (d / s)
  split_ifs with h
  --> h : 1e-6 < d / s  ⊢ erf √(d / s) / √d = 2 / √(π * s) * boys 0 (d / s)
  · have hd' : 0 < d := hd.lt_of_ne (by rintro rfl; /-> hd : 0 ≤ 0;  h : 1e-6 < 0 / s  ⊢ False -/ norm_num at h)
    have h1 := softCoulomb_eq_erf (√s)⁻¹ (sqrt_pos.2 hd').ne'
    --> h1 : softCoulomb (√s)⁻¹ √d = erf ((√s)⁻¹ * √d) / √d
    rw [softCoulomb_eq_boys, inv_pow, sq_sqrt hs.le, sq_sqrt hd] at h1
    --> h1 : 2 * (√s)⁻¹ / √π * boys 0 (s⁻¹ * d) = erf ((√s)⁻¹ * √d) / √d
    rw [sqrt_div hd, div_eq_inv_mul (√d), ← h1, sqrt_mul pi_pos.le, div_eq_inv_mul d]
    --> ⊢ 2 * (√s)⁻¹ / √π * boys 0 (s⁻¹ * d) = 2 / (√π * √s) * boys 0 (s⁻¹ * d)
    ring
  --> h : ¬1e-6 < d / s  ⊢ 2 / √(π * s) * boys 0 (d / s) = 2 / √(π * s) * boys 0 (d / s)
  · rfl

theorem vec000 : (![0, 0, 0] : Fin 3 → ℕ) = 0 := by ext i; /-> i : Fin (Nat.succ 2)  ⊢ ![0, 0, 0] i = 0 i -/ fin_cases i <;> rfl
theorem cl_const {s : ℝ} (hs : 0 < s) : (√(π * s) ^ 3)⁻¹ * (2 * π / s⁻¹) = 2 / √(π * s) := by
  rw [pow_succ, sq_sqrt (by positivity)]; /-> ⊢ (π * s * √(π * s))⁻¹ * (2 * π / s⁻¹) = 2 / √(π * s) -/ field_simp
theorem cl_ck {s : ℝ} (hs : 0 < s) (P C : Space) : ∫ x, 1 / ‖x - C‖ * cl s P x = ck s (‖P - C‖ ^ 2) := by
  simp only [cl, mul_left_comm _ (√(π * s) ^ 3)⁻¹, gto0_h]
  --> ⊢ ∫ (x : Space), (√(π * s) ^ 3)⁻¹ * (1 / ‖x - C‖ * hermiteGauss s⁻¹ 0 (P - x)) = ck s (‖P - C‖ ^ 2)
  rw [integral_const_mul, hermiteGauss_coulomb (inv_pos.2 hs), ← mul_assoc, cl_const hs, ck_eq hs (sq_nonneg _),
    ← vec000, hermiteCoulomb_zero]
  --> ⊢ 2 / √(π * s) * ((-2 * s⁻¹) ^ 0 * boys 0 (s⁻¹ * ((P - C).ofLp 0 ^ 2 + (P - C).ofLp 1 ^ 2 + (P - C).ofLp 2 ^ 2))) = 2 / √(π * s) * boys 0 (‖P - C‖ ^ 2 / s)
  simp [div_eq_inv_mul, nsq]

theorem cl_rk {s : ℝ} (hs : 0 < s) (P C : Space) : ∫ x, ‖x - C‖ * cl s P x = rk s (‖P - C‖ ^ 2) := by
  have hp : 0 < s⁻¹ := inv_pos.2 hs
  have e : ∀ x, ‖x - C‖ * cl s P x = (√(π * s) ^ 3)⁻¹ * (1 / ‖x - C‖ * (gto 0 C ![2, 0, 0] x * gto s⁻¹ P 0 x) +
      1 / ‖x - C‖ * (gto 0 C ![0, 2, 0] x * gto s⁻¹ P 0 x) + 1 / ‖x - C‖ * (gto 0 C ![0, 0, 2] x * gto s⁻¹ P 0 x)) := by
    intro x
    --> x : Space
    have : ‖x - C‖ = 1 / ‖x - C‖ * ‖x - C‖ ^ 2 := by
      by_cases h : ‖x - C‖ = 0
      --> h : ‖x - C‖ = 0
      · simp [h]
      --> h : ¬‖x - C‖ = 0
      · field_simp
    conv_lhs => rw [this, nsq, cl]
    --> ⊢ 1 / ‖x - C‖ * ((x.ofLp 0 - C.ofLp 0) ^ 2 + (x.ofLp 1 - C.ofLp 1) ^ 2 + (x.ofLp 2 - C.ofLp 2) ^ 2) * ((√(π * s) ^ 3)⁻¹ * gto s⁻¹ P 0 x) = …
    generalize gto s⁻¹ P 0 x = g
    --> g : ℝ
    --> ⊢ … * ((√(π * s) ^ 3)⁻¹ * g) = (√(π * s) ^ 3)⁻¹ * (1 / ‖x - C‖ * (gto 0 C ![2, 0, 0] x * g) + 1 / ‖x - C‖ * (gto 0 C ![0, 2, 0] x * g) + 1 / ‖x - C‖ * (gto 0 C ![0, 0, 2] x * g))
    simp [gto, Fin.prod_univ_three]; /-> ⊢ ‖x - C‖⁻¹ * … * ((√(π * s) ^ 3)⁻¹ * g) = (√(π * s) ^ 3)⁻¹ * (‖x - C‖⁻¹ * ((x.ofLp 0 - C.ofLp 0) ^ 2 * g) + ‖x - C‖⁻¹ * ((x.ofLp 1 - C.ofLp 1) ^ 2 * g) + ‖x - C‖⁻¹ * ((x.ofLp 2 - C.ofLp 2) ^ 2 * g)) -/ ring
  have i : ∀ l, Integrable fun x => 1 / ‖x - C‖ * (gto 0 C l x * gto s⁻¹ P 0 x) := fun l => by
    --> l : Fin 3 → ℕ  ⊢ Integrable (fun x => 1 / ‖x - C‖ * (gto 0 C l x * gto s⁻¹ P 0 x)) volume
    have : Trial (gto s⁻¹ P 0) := by fun_prop (disch := positivity)
    generalize gto s⁻¹ P 0 = g at this
    --> g : Space → ℝ;  this : Trial g  ⊢ Integrable (fun x => 1 / ‖x - C‖ * (gto 0 C l x * g x)) volume
    simp only [gto, Fin.prod_univ_three, neg_zero, zero_mul, exp_zero, mul_one]
    --> ⊢ Integrable (fun x => 1 / ‖x - C‖ * ((x.ofLp 0 - C.ofLp 0) ^ l 0 * (x.ofLp 1 - C.ofLp 1) ^ l 1 * (x.ofLp 2 - C.ofLp 2) ^ l 2 * g x)) volume
    fun_prop
  simp only [e]
  --> ⊢ ∫ (x : Space), (√(π * s) ^ 3)⁻¹ * (1 / ‖x - C‖ * (gto 0 C ![2, 0, 0] x * gto s⁻¹ P 0 x) + 1 / ‖x - C‖ * (gto 0 C ![0, 2, 0] x * gto s⁻¹ P 0 x) + 1 / ‖x - C‖ * (gto 0 C ![0, 0, 2] x * gto s⁻¹ P 0 x)) = rk s (‖P - C‖ ^ 2)
  rw [integral_const_mul, integral_add ((i _).fun_add (i _)) (i _), integral_add (i _) (i _)]
  --> ⊢ (√(π * s) ^ 3)⁻¹ * (∫ (a : Space), 1 / ‖a - C‖ * (gto 0 C ![2, 0, 0] a * gto s⁻¹ P 0 a) ∂volume + ∫ (a : Space), 1 / ‖a - C‖ * (gto 0 C ![0, 2, 0] a * gto s⁻¹ P 0 a) ∂volume + ∫ (a : Space), 1 / ‖a - C‖ * (gto 0 C ![0, 0, 2] a * gto s⁻¹ P 0 a) ∂volume) = rk s (‖P - C‖ ^ 2)
  have hc : productCentre 0 C s⁻¹ P = P := by ext k; simp [productCentre]; /-> k : Fin 3  ⊢ s⁻¹ * P.ofLp k * s = P.ofLp k -/ field_simp
  simp only [gto_coulomb (show 0 < 0 + s⁻¹ by linarith), hc, zero_add]
  --> ⊢ (√(π * s) ^ 3)⁻¹ * (((2 * π / s⁻¹ * hermiteSum 0 C ![2, 0, 0] s⁻¹ P 0 fun t => hermiteCoulomb 0 s⁻¹ t (P - C)) + 2 * π / s⁻¹ * hermiteSum 0 C ![0, 2, 0] s⁻¹ P 0 fun t => hermiteCoulomb 0 s⁻¹ t (P - C)) + 2 * π / s⁻¹ * hermiteSum 0 C ![0, 0, 2] s⁻¹ P 0 fun t => hermiteCoulomb 0 s⁻¹ t (P - C)) = rk s (‖P - C‖ ^ 2)
  rw [← mul_add, ← mul_add, ← mul_assoc, cl_const hs, rk, ck_eq hs (sq_nonneg _)]
  --> ⊢ 2 / √(π * s) * (((hermiteSum 0 C ![2, 0, 0] s⁻¹ P 0 …) + …) + …) = (‖P - C‖ ^ 2 + s / 2) * (2 / √(π * s) * boys 0 (‖P - C‖ ^ 2 / s)) + s / √(π * s) * rexp (-(‖P - C‖ ^ 2 / s))
  have hx : s⁻¹ * ((P - C) 0 ^ 2 + (P - C) 1 ^ 2 + (P - C) 2 ^ 2) = ‖P - C‖ ^ 2 / s := by rw [nsq]; simp; /-> ⊢ s⁻¹ * ((P.ofLp 0 - C.ofLp 0) ^ 2 + (P.ofLp 1 - C.ofLp 1) ^ 2 + (P.ofLp 2 - C.ofLp 2) ^ 2) = ((P.ofLp 0 - C.ofLp 0) ^ 2 + (P.ofLp 1 - C.ofLp 1) ^ 2 + (P.ofLp 2 - C.ofLp 2) ^ 2) / s -/ ring
  simp only [hermiteCoulomb_eq_sum, hx]
  have b0 := boys_succ 0 (‖P - C‖ ^ 2 / s)
  --> b0 : (2 * ↑0 + 1) * boys 0 (‖P - C‖ ^ 2 / s) = 2 * (‖P - C‖ ^ 2 / s) * boys (0 + 1) (‖P - C‖ ^ 2 / s) + rexp (-(‖P - C‖ ^ 2 / s))
  --> ⊢ (long)
  have b1 := boys_succ 1 (‖P - C‖ ^ 2 / s)
  --> b1 : (2 * ↑1 + 1) * boys 1 (‖P - C‖ ^ 2 / s) = 2 * (‖P - C‖ ^ 2 / s) * boys (1 + 1) (‖P - C‖ ^ 2 / s) + rexp (-(‖P - C‖ ^ 2 / s))
  --> ⊢ (long)
  have z : ∀ i t h u v, i < t → qm_expansion i 0 t h u v = 0 := fun i t h u v k => by rw [qm_expansion]; /-> i t : ℕ;  h u v : ℝ;  k : i < t  ⊢ (if i + 0 < t then 0 else if i > 0 then (if t = 0 then 0 else h * qm_expansion (i - 1) 0 (t - 1) h u v) + u * qm_expansion (i - 1) 0 t h u v + ↑(t + 1) * qm_expansion (i - 1) 0 (t + 1) h u v else if 0 > 0 then (if t = 0 then 0 else h * qm_expansion i (0 - 1) (t - 1) h u v) + v * qm_expansion i (0 - 1) t h u v + ↑(t + 1) * qm_expansion i (0 - 1) (t + 1) h u v else 1) = 0 -/ simp [k]
  have x00 : ∀ h u v, qm_expansion 0 0 0 h u v = 1 := fun h u v => by rw [qm_expansion]; /-> h u v : ℝ  ⊢ (if 0 + 0 < 0 then 0 else if 0 > 0 then (if 0 = 0 then 0 else h * qm_expansion (0 - 1) 0 (0 - 1) h u v) + u * qm_expansion (0 - 1) 0 0 h u v + ↑(0 + 1) * qm_expansion (0 - 1) 0 (0 + 1) h u v else if 0 > 0 then (if 0 = 0 then 0 else h * qm_expansion 0 (0 - 1) (0 - 1) h u v) + v * qm_expansion 0 (0 - 1) 0 h u v + ↑(0 + 1) * qm_expansion 0 (0 - 1) (0 + 1) h u v else 1) = 1 -/ simp
  have x10 : ∀ h u v, qm_expansion 1 0 0 h u v = u := fun h u v => by rw [qm_expansion]; /-> h u v : ℝ  ⊢ (if 1 + 0 < 0 then 0 else if 1 > 0 then (if 0 = 0 then 0 else h * qm_expansion (1 - 1) 0 (0 - 1) h u v) + u * qm_expansion (1 - 1) 0 0 h u v + ↑(0 + 1) * qm_expansion (1 - 1) 0 (0 + 1) h u v else if 0 > 0 then (if 0 = 0 then 0 else h * qm_expansion 1 (0 - 1) (0 - 1) h u v) + v * qm_expansion 1 (0 - 1) 0 h u v + ↑(0 + 1) * qm_expansion 1 (0 - 1) (0 + 1) h u v else 1) = u -/ simp [z, x00]
  have x11 : ∀ h u v, qm_expansion 1 0 1 h u v = h := fun h u v => by rw [qm_expansion]; /-> h u v : ℝ  ⊢ (if 1 + 0 < 1 then 0 else if 1 > 0 then (if 1 = 0 then 0 else h * qm_expansion (1 - 1) 0 (1 - 1) h u v) + u * qm_expansion (1 - 1) 0 1 h u v + ↑(1 + 1) * qm_expansion (1 - 1) 0 (1 + 1) h u v else if 0 > 0 then (if 1 = 0 then 0 else h * qm_expansion 1 (0 - 1) (1 - 1) h u v) + v * qm_expansion 1 (0 - 1) 1 h u v + ↑(1 + 1) * qm_expansion 1 (0 - 1) (1 + 1) h u v else 1) = h -/ simp [z, x00]
  have x20 : ∀ h u v, qm_expansion 2 0 0 h u v = u * u + h := fun h u v => by rw [qm_expansion]; /-> h u v : ℝ  ⊢ (if 2 + 0 < 0 then 0 else if 2 > 0 then (if 0 = 0 then 0 else h * qm_expansion (2 - 1) 0 (0 - 1) h u v) + u * qm_expansion (2 - 1) 0 0 h u v + ↑(0 + 1) * qm_expansion (2 - 1) 0 (0 + 1) h u v else if 0 > 0 then (if 0 = 0 then 0 else h * qm_expansion 2 (0 - 1) (0 - 1) h u v) + v * qm_expansion 2 (0 - 1) 0 h u v + ↑(0 + 1) * qm_expansion 2 (0 - 1) (0 + 1) h u v else 1) = u * u + h -/ simp [x10, x11]
  have x21 : ∀ h u v, qm_expansion 2 0 1 h u v = h * u + u * h := fun h u v => by rw [qm_expansion]; /-> h u v : ℝ  ⊢ (if 2 + 0 < 1 then 0 else if 2 > 0 then (if 1 = 0 then 0 else h * qm_expansion (2 - 1) 0 (1 - 1) h u v) + u * qm_expansion (2 - 1) 0 1 h u v + ↑(1 + 1) * qm_expansion (2 - 1) 0 (1 + 1) h u v else if 0 > 0 then (if 1 = 0 then 0 else h * qm_expansion 2 (0 - 1) (1 - 1) h u v) + v * qm_expansion 2 (0 - 1) 1 h u v + ↑(1 + 1) * qm_expansion 2 (0 - 1) (1 + 1) h u v else 1) = h * u + u * h -/ simp [z, x10, x11]
  have x22 : ∀ h u v, qm_expansion 2 0 2 h u v = h * h := fun h u v => by rw [qm_expansion]; /-> h u v : ℝ  ⊢ (if 2 + 0 < 2 then 0 else if 2 > 0 then (if 2 = 0 then 0 else h * qm_expansion (2 - 1) 0 (2 - 1) h u v) + u * qm_expansion (2 - 1) 0 2 h u v + ↑(2 + 1) * qm_expansion (2 - 1) 0 (2 + 1) h u v else if 0 > 0 then (if 2 = 0 then 0 else h * qm_expansion 2 (0 - 1) (2 - 1) h u v) + v * qm_expansion 2 (0 - 1) 2 h u v + ↑(2 + 1) * qm_expansion 2 (0 - 1) (2 + 1) h u v else 1) = h * h -/ simp [z, x11]
  have g00 : ∀ x, qm_gauss_coefficient 0 0 x = 1 := fun x => by rw [qm_gauss_coefficient]; /-> x : ℝ  ⊢ (if 0 < 0 ∨ 2 * 0 < 0 then 0 else if 0 = 0 then 1 else x * qm_gauss_coefficient (0 - 1) (0 - 1) x + ↑(0 - 1) * qm_gauss_coefficient (0 - 2) (0 - 1) x) = 1 -/ simp
  have g10 : ∀ x, qm_gauss_coefficient 1 0 x = 0 := fun x => by rw [qm_gauss_coefficient]; /-> x : ℝ  ⊢ (if 1 < 0 ∨ 2 * 0 < 1 then 0 else if 0 = 0 then 1 else x * qm_gauss_coefficient (1 - 1) (0 - 1) x + ↑(1 - 1) * qm_gauss_coefficient (1 - 2) (0 - 1) x) = 0 -/ simp
  have g01 : ∀ x, qm_gauss_coefficient 0 1 x = 0 := fun x => by rw [qm_gauss_coefficient]; /-> x : ℝ  ⊢ (if 0 < 1 ∨ 2 * 1 < 0 then 0 else if 1 = 0 then 1 else x * qm_gauss_coefficient (0 - 1) (1 - 1) x + ↑(0 - 1) * qm_gauss_coefficient (0 - 2) (1 - 1) x) = 0 -/ simp
  have g20 : ∀ x, qm_gauss_coefficient 2 0 x = 0 := fun x => by rw [qm_gauss_coefficient]; /-> x : ℝ  ⊢ (if 2 < 0 ∨ 2 * 0 < 2 then 0 else if 0 = 0 then 1 else x * qm_gauss_coefficient (2 - 1) (0 - 1) x + ↑(2 - 1) * qm_gauss_coefficient (2 - 2) (0 - 1) x) = 0 -/ simp
  have g11 : ∀ x, qm_gauss_coefficient 1 1 x = x := fun x => by rw [qm_gauss_coefficient]; /-> x : ℝ  ⊢ (if 1 < 1 ∨ 2 * 1 < 1 then 0 else if 1 = 0 then 1 else x * qm_gauss_coefficient (1 - 1) (1 - 1) x + ↑(1 - 1) * qm_gauss_coefficient (1 - 2) (1 - 1) x) = x -/ simp [g00]
  have g21 : ∀ x, qm_gauss_coefficient 2 1 x = 1 := fun x => by rw [qm_gauss_coefficient]; /-> x : ℝ  ⊢ (if 2 < 1 ∨ 2 * 1 < 2 then 0 else if 1 = 0 then 1 else x * qm_gauss_coefficient (2 - 1) (1 - 1) x + ↑(2 - 1) * qm_gauss_coefficient (2 - 2) (1 - 1) x) = 1 -/ simp [g00, g10]
  have g22 : ∀ x, qm_gauss_coefficient 2 2 x = x * x := fun x => by rw [qm_gauss_coefficient]; /-> x : ℝ  ⊢ (if 2 < 2 ∨ 2 * 2 < 2 then 0 else if 2 = 0 then 1 else x * qm_gauss_coefficient (2 - 1) (2 - 1) x + ↑(2 - 1) * qm_gauss_coefficient (2 - 2) (2 - 1) x) = x * x -/ simp [g11, g01]
  simp [hermiteSum, sum_range_succ, qm_product, x00, x20, x21, x22, g00, g10, g20, g11, g21, g22, -sqrt_mul]
  norm_num at b0 b1
  --> b0 : boys 0 (‖P - C‖ ^ 2 / s) = 2 * (‖P - C‖ ^ 2 / s) * boys 1 (‖P - C‖ ^ 2 / s) + rexp (-(‖P - C‖ ^ 2 / s))
  --> b1 : 3 * boys 1 (‖P - C‖ ^ 2 / s) = 2 * (‖P - C‖ ^ 2 / s) * boys 2 (‖P - C‖ ^ 2 / s) + rexp (-(‖P - C‖ ^ 2 / s))
  --> ⊢ (long)
  generalize boys 0 (‖P - C‖ ^ 2 / s) = F0 at *
  --> F0 : ℝ;  b0 : F0 = 2 * (‖P - C‖ ^ 2 / s) * boys 1 (‖P - C‖ ^ 2 / s) + rexp (-(‖P - C‖ ^ 2 / s))
  --> ⊢ (long)
  generalize boys 1 (‖P - C‖ ^ 2 / s) = F1 at *
  --> F1 : ℝ;  b1 : 3 * F1 = 2 * (‖P - C‖ ^ 2 / s) * boys 2 (‖P - C‖ ^ 2 / s) + rexp (-(‖P - C‖ ^ 2 / s))
  --> b0 : F0 = 2 * (‖P - C‖ ^ 2 / s) * F1 + rexp (-(‖P - C‖ ^ 2 / s))  ⊢ (long)
  generalize boys 2 (‖P - C‖ ^ 2 / s) = F2 at *
  --> F2 : ℝ;  b1 : 3 * F1 = 2 * (‖P - C‖ ^ 2 / s) * F2 + rexp (-(‖P - C‖ ^ 2 / s))  ⊢ (long)
  generalize exp (-(‖P - C‖ ^ 2 / s)) = E at *
  --> E : ℝ;  b0 : F0 = 2 * (‖P - C‖ ^ 2 / s) * F1 + E;  b1 : 3 * F1 = 2 * (‖P - C‖ ^ 2 / s) * F2 + E
  --> ⊢ (long)
  have : E = 3 * F1 - 2 * (‖P - C‖ ^ 2 / s) * F2 := by linarith
  rw [b0, this, nsq]
  have : 0 < √(π * s) := by positivity
  generalize √(π * s) = q at *
  --> q : ℝ;  e : ∀ (x : Space), ‖x - C‖ * cl s P x = (q ^ 3)⁻¹ * …;  this : 0 < q  ⊢ (long)
  field_simp
  ring

theorem cl_cl {s t : ℝ} (hs : 0 < s) (ht : 0 < t) (P Q : Space) {K : Space → ℝ} (hK : Weight K) :
    ∫ x, ∫ y, cl s P x * cl t Q y * K (x - y) = ∫ x, K (x - Q) * cl (s + t) P x := by
  have e : ∀ x y, cl s P x * cl t Q y * K (x - y) = (√(π * s) ^ 3)⁻¹ * (√(π * t) ^ 3)⁻¹ *
      (hermiteGauss s⁻¹ 0 (P - x) * hermiteGauss t⁻¹ 0 (Q - y) * K (x - y)) := fun x y => by
    --> x y : Space
    --> ⊢ cl s P x * cl t Q y * K (x - y) = (√(π * s) ^ 3)⁻¹ * (√(π * t) ^ 3)⁻¹ * (hermiteGauss s⁻¹ 0 (P - x) * hermiteGauss t⁻¹ 0 (Q - y) * K (x - y))
    simp only [cl, gto0_h]; /-> ⊢ (√(π * s) ^ 3)⁻¹ * hermiteGauss s⁻¹ 0 (P - x) * ((√(π * t) ^ 3)⁻¹ * hermiteGauss t⁻¹ 0 (Q - y)) * K (x - y) = … -/ ring
  simp only [e, integral_const_mul]
  --> ⊢ (√(π * s) ^ 3)⁻¹ * (√(π * t) ^ 3)⁻¹ * ∫ (a : Space) (a_1 : Space), hermiteGauss s⁻¹ 0 (P - a) * hermiteGauss t⁻¹ 0 (Q - a_1) * K (a - a_1) = …
  rw [hermiteGauss_interaction (inv_pos.2 hs) (inv_pos.2 ht) hK]
  --> ⊢ (√(π * s) ^ 3)⁻¹ * (√(π * t) ^ 3)⁻¹ * ((-1) ^ (0 0 + 0 1 + 0 2) * √(π / (s⁻¹ + t⁻¹)) ^ 3 * ∫ (x : Space), K (x - Q) * hermiteGauss (s⁻¹ * t⁻¹ / (s⁻¹ + t⁻¹)) (0 + 0) (P - x)) = …
  simp only [cl, mul_left_comm _ (√(π * (s + t)) ^ 3)⁻¹, gto0_h]
  --> ⊢ … = ∫ (x : Space), (√(π * (s + t)) ^ 3)⁻¹ * (K (x - Q) * hermiteGauss (s + t)⁻¹ 0 (P - x))
  rw [integral_const_mul, show s⁻¹ * t⁻¹ / (s⁻¹ + t⁻¹) = (s + t)⁻¹ by field_simp; ring, add_zero, ← mul_assoc]
  --> ⊢ (√(π * s) ^ 3)⁻¹ * (√(π * t) ^ 3)⁻¹ * ((-1) ^ (0 0 + 0 1 + 0 2) * √(π / (s⁻¹ + t⁻¹)) ^ 3) * ∫ (x : Space), K (x - Q) * hermiteGauss (s + t)⁻¹ 0 (P - x) = (√(π * (s + t)) ^ 3)⁻¹ * ∫ (a : Space), K (a - Q) * hermiteGauss (s + t)⁻¹ 0 (P - a)
  congr 1
  --> ⊢ … = (√(π * (s + t)) ^ 3)⁻¹
  rw [show π / (s⁻¹ + t⁻¹) = (π * s) * (π * t) / (π * (s + t)) by field_simp; ring, sqrt_div (by positivity),
    sqrt_mul (by positivity : 0 ≤ π * s)]
  --> ⊢ (√(π * s) ^ 3)⁻¹ * (√(π * t) ^ 3)⁻¹ * ((-1) ^ (0 0 + 0 1 + 0 2) * (√(π * s) * √(π * t) / √(π * (s + t))) ^ 3) = (√(π * (s + t)) ^ 3)⁻¹
  simp only [Pi.zero_apply, add_zero, pow_zero]
  --> ⊢ (√(π * s) ^ 3)⁻¹ * (√(π * t) ^ 3)⁻¹ * (1 * …) = (√(π * (s + t)) ^ 3)⁻¹
  field_simp

def PC (i : ℕ) : Space := .toLp 2 fun k => dprim i k
def PP (i j : ℕ) : Space := .toLp 2 fun k => pP i j k
def NR (c : ℕ) : Space := .toLp 2 fun k => nuR c k
/-- The primitives. -/
def gg (i : ℕ) (x : Space) : ℝ := pn i * gto (pa i) (PC i) 0 x
theorem pa_pos (i : ℕ) : 0 < pa i := exp_pos _
theorem ps_pos (i j : ℕ) : 0 < ps i j := by have := pa_pos i; have := pa_pos j; unfold ps; /-> this✝ : 0 < pa i;  this : 0 < pa j  ⊢ 0 < 1 / (pa i + pa j) -/ positivity
@[fun_prop] theorem trial_gg (i : ℕ) : Trial (gg i) := by
  have := pa_pos i; unfold gg; /-> this : 0 < pa i  ⊢ Trial fun x => pn i * gto (pa i) (PC i) 0 x -/ fun_prop (disch := positivity)
theorem pd2_eq (i j : ℕ) : pd2 i j = ‖PC i - PC j‖ ^ 2 := by rw [nsq]; /-> ⊢ pd2 i j = ((PC i).ofLp 0 - (PC j).ofLp 0) ^ 2 + ((PC i).ofLp 1 - (PC j).ofLp 1) ^ 2 + ((PC i).ofLp 2 - (PC j).ofLp 2) ^ 2 -/ rfl
theorem pdn_eq (c i j : ℕ) : pdn c i j = ‖PP i j - NR c‖ ^ 2 := by rw [nsq]; /-> ⊢ pdn c i j = ((PP i j).ofLp 0 - (NR c).ofLp 0) ^ 2 + ((PP i j).ofLp 1 - (NR c).ofLp 1) ^ 2 + ((PP i j).ofLp 2 - (NR c).ofLp 2) ^ 2 -/ rfl
theorem pd4_eq (i j k l : ℕ) : pd4 i j k l = ‖PP i j - PP k l‖ ^ 2 := by rw [nsq]; /-> ⊢ pd4 i j k l = ((PP i j).ofLp 0 - (PP k l).ofLp 0) ^ 2 + ((PP i j).ofLp 1 - (PP k l).ofLp 1) ^ 2 + ((PP i j).ofLp 2 - (PP k l).ofLp 2) ^ 2 -/ rfl

theorem gg_mul (i j : ℕ) (x : Space) : gg i x * gg j x = pS i j * cl (ps i j) (PP i j) x := by
  have := pa_pos i; have := pa_pos j; have := ps_pos i j
  --> this✝¹ : 0 < pa i;  this✝ : 0 < pa j;  this : 0 < ps i j
  have h : exp (-pa i * ‖x - PC i‖ ^ 2) * exp (-pa j * ‖x - PC j‖ ^ 2) =
      exp (-(pa i * pa j * ps i j * pd2 i j)) * exp (-(ps i j)⁻¹ * ‖x - PP i j‖ ^ 2) := by
    rw [← exp_add, ← exp_add]; congr 1
    --> ⊢ -pa i * ‖x - PC i‖ ^ 2 + -pa j * ‖x - PC j‖ ^ 2 = -(pa i * pa j * ps i j * pd2 i j) + -(ps i j)⁻¹ * ‖x - PP i j‖ ^ 2
    simp only [nsq, PC, PP, pP, ps, pd2, Fin.val_zero, Fin.val_one, Fin.val_two]
    field_simp; ring
  have q : √(π * ps i j) ^ 3 * (√(π * ps i j) ^ 3)⁻¹ = 1 := mul_inv_cancel₀ (by positivity)
  simp only [gg, cl, gto0, pS]
  --> ⊢ pn i * rexp (-pa i * ‖x - PC i‖ ^ 2) * (pn j * rexp (-pa j * ‖x - PC j‖ ^ 2)) = pn i * pn j * rexp (-(pa i * pa j * ps i j * pd2 i j)) * √(π * ps i j) ^ 3 * ((√(π * ps i j) ^ 3)⁻¹ * rexp (-(ps i j)⁻¹ * ‖x - PP i j‖ ^ 2))
  linear_combination pn i * pn j * h - pn i * pn j * exp (-(pa i * pa j * ps i j * pd2 i j)) *
    exp (-(ps i j)⁻¹ * ‖x - PP i j‖ ^ 2) * q

theorem pS_eq (i j : ℕ) : pS i j = pn i * pn j * ∏ k : Fin 3, qm_overlap (pa i) (PC i k) 0 (pa j) (PC j k) 0 := by
  have : exp (-(pa i * pa j * ps i j * pd2 i j)) =
      ∏ k : Fin 3, exp (-(pa i * pa j / (pa i + pa j)) * (PC i k - PC j k) ^ 2) := by
    rw [← exp_sum, pd2_eq, nsq, Fin.sum_univ_three, ps]; congr 1; /-> ⊢ -(pa i * pa j * (1 / (pa i + pa j)) * (((PC i).ofLp 0 - (PC j).ofLp 0) ^ 2 + ((PC i).ofLp 1 - (PC j).ofLp 1) ^ 2 + ((PC i).ofLp 2 - (PC j).ofLp 2) ^ 2)) = -(pa i * pa j / (pa i + pa j)) * ((PC i).ofLp 0 - (PC j).ofLp 0) ^ 2 + -(pa i * pa j / (pa i + pa j)) * ((PC i).ofLp 1 - (PC j).ofLp 1) ^ 2 + -(pa i * pa j / (pa i + pa j)) * ((PC i).ofLp 2 - (PC j).ofLp 2) ^ 2 -/ ring
  rw [pS, this, ps, mul_one_div]
  --> ⊢ (pn i * pn j * ∏ k, rexp (-(pa i * pa j / (pa i + pa j)) * ((PC i).ofLp k - (PC j).ofLp k) ^ 2)) * √(π / (pa i + pa j)) ^ 3 = …
  simp [Fin.prod_univ_three, qm_overlap, qm_product, qm_expansion, -sqrt_div]
  ring
theorem gg_S (i j : ℕ) : ∫ x, gg i x * gg j x = pS i j := by
  simp only [gg, mul_mul_mul_comm (pn i)]
  --> ⊢ ∫ (x : Space), pn i * pn j * (gto (pa i) (PC i) 0 x * gto (pa j) (PC j) 0 x) = pS i j
  rw [integral_const_mul, gto_overlap (add_pos (pa_pos i) (pa_pos j)), pS_eq]; /-> ⊢ pn i * pn j * ∏ k, qm_overlap (pa i) ((PC i).ofLp k) (0 k) (pa j) ((PC j).ofLp k) (0 k) = pn i * pn j * ∏ k, qm_overlap (pa i) ((PC i).ofLp k) 0 (pa j) ((PC j).ofLp k) 0 -/ rfl
theorem pS_comm (i j : ℕ) : pS i j = pS j i := by simp only [← gg_S, mul_comm]
theorem gg_V (c i j : ℕ) : ∫ x, 1 / ‖x - NR c‖ * (gg i x * gg j x) = pV c i j := by
  simp only [gg_mul, mul_left_comm _ (pS i j)]
  --> ⊢ ∫ (x : Space), pS i j * (1 / ‖x - NR c‖ * cl (ps i j) (PP i j) x) = pV c i j
  rw [integral_const_mul, cl_ck (ps_pos i j), pV, pdn_eq]
theorem gg_R (c i j : ℕ) : ∫ x, ‖x - NR c‖ * (gg i x * gg j x) = pS i j * rk (ps i j) (pdn c i j) := by
  simp only [gg_mul, mul_left_comm _ (pS i j)]
  --> ⊢ ∫ (x : Space), pS i j * (‖x - NR c‖ * cl (ps i j) (PP i j) x) = pS i j * rk (ps i j) (pdn c i j)
  rw [integral_const_mul, cl_rk (ps_pos i j), pdn_eq]
theorem gg_K (i j k l : ℕ) {K : Space → ℝ} (hK : Weight K) :
    ∫ x, ∫ y, gg i x * gg j x * (gg k y * gg l y) * K (x - y) =
      pS i j * pS k l * ∫ x, K (x - PP k l) * cl (ps i j + ps k l) (PP i j) x := by
  rw [← cl_cl (ps_pos i j) (ps_pos k l) _ _ hK]
  --> ⊢ … = pS i j * pS k l * ∫ (x : Space) (y : Space), cl (ps i j) (PP i j) x * cl (ps k l) (PP k l) y * K (x - y)
  simp only [← integral_const_mul, gg_mul]
  --> ⊢ ∫ (x : Space) (y : Space), pS i j * cl (ps i j) (PP i j) x * (pS k l * cl (ps k l) (PP k l) y) * K (x - y) = ∫ (a : Space) (a_1 : Space), pS i j * pS k l * (cl (ps i j) (PP i j) a * cl (ps k l) (PP k l) a_1 * K (a - a_1))
  congr! 4; /-> x✝¹ x✝ : Space  ⊢ pS i j * cl (ps i j) (PP i j) x✝¹ * (pS k l * cl (ps k l) (PP k l) x✝) * K (x✝¹ - x✝) = pS i j * pS k l * (cl (ps i j) (PP i j) x✝¹ * cl (ps k l) (PP k l) x✝ * K (x✝¹ - x✝)) -/ ring
theorem gg_eri (i j k l : ℕ) : ∫ x, ∫ y, gg i x * gg j x * (gg k y * gg l y) / ‖x - y‖ =
    pS i j * pS k l * ck (ps i j + ps k l) (pd4 i j k l) := by
  have := gg_K i j k l (K := fun x => 1 / ‖x - 0‖) (by fun_prop)
  --> this : ∫ (x : Space) (y : Space), gg i x * gg j x * (gg k y * gg l y) * (1 / ‖x - y - 0‖) = pS i j * pS k l * ∫ (x : Space), 1 / ‖x - PP k l - 0‖ * cl (ps i j + ps k l) (PP i j) x
  simpa only [sub_zero, cl_ck (add_pos (ps_pos i j) (ps_pos k l)), mul_one_div, pd4_eq] using this
theorem gg_r4 (i j k l : ℕ) : ∫ x, ∫ y, gg i x * gg j x * (gg k y * gg l y) * ‖x - y‖ =
    pS i j * pS k l * rk (ps i j + ps k l) (pd4 i j k l) := by
  have := gg_K i j k l (K := fun x => ‖x - 0‖) (by fun_prop)
  --> this : ∫ (x : Space) (y : Space), gg i x * gg j x * (gg k y * gg l y) * ‖x - y - 0‖ = pS i j * pS k l * ∫ (x : Space), ‖x - PP k l - 0‖ * cl (ps i j + ps k l) (PP i j) x
  simpa only [sub_zero, cl_rk (add_pos (ps_pos i j) (ps_pos k l)), pd4_eq] using this

theorem pd_gg (i : ℕ) (v : Space) : pd v (gg i) = fun x => pn i * pd v (gto (pa i) (PC i) 0) x := by
  ext x; unfold gg; /-> x : Space  ⊢ pd v (fun x => pn i * gto (pa i) (PC i) 0 x) x = pn i * pd v (gto (pa i) (PC i) 0) x -/ rw [pd_const_mul]
theorem gg_T (i j : ℕ) : form₁ (fun _ => 0) (gg i) (gg j) = pT i j := by
  have := pa_pos i; have := pa_pos j
  --> this✝ : 0 < pa i;  this : 0 < pa j
  have s : ∀ A B, qm_slopes (pa i) A 0 (pa j) B 0 = qm_overlap (pa i) A 0 (pa j) B 0 *
      (2 * (pa i * pa j * ps i j) * (1 - 2 * (pa i * pa j * ps i j) * (A - B) ^ 2)) := fun A B => by
    --> A B : ℝ
    --> ⊢ qm_slopes (pa i) A 0 (pa j) B 0 = qm_overlap (pa i) A 0 (pa j) B 0 * (2 * (pa i * pa j * ps i j) * (1 - 2 * (pa i * pa j * ps i j) * (A - B) ^ 2))
    simp [qm_slopes, qm_overlap, qm_product, qm_expansion, ps, -sqrt_div]
    --> ⊢ 2 * pa i * (2 * pa j * (rexp (-(pa i * pa j / (pa i + pa j) * (A - B) ^ 2)) * (pa j * (B - A) / (pa i + pa j) * (pa i * (A - B) / (pa i + pa j)) + (pa i + pa j)⁻¹ * 2⁻¹) * √(π / (pa i + pa j)))) = rexp (-(pa i * pa j / (pa i + pa j) * (A - B) ^ 2)) * √(π / (pa i + pa j)) * (2 * (pa i * pa j * (pa i + pa j)⁻¹) * (1 - 2 * (pa i * pa j * (pa i + pa j)⁻¹) * (A - B) ^ 2))
    generalize exp _ = E
    --> E : ℝ  ⊢ 2 * pa i * (2 * pa j * (E * … * √(π / (pa i + pa j)))) = E * √(π / (pa i + pa j)) * …
    field_simp; /-> ⊢ E * (2 * pa i * pa j * (B - A) * (A - B) + (pa i + pa j)) = E * (pa i + pa j - 2 * pa i * pa j * (A - B) ^ 2) -/ ring
  rw [form₁_eq (by fun_prop) (trial_gg i) (trial_gg j)]
  --> ⊢ ∑ k, (∫ (x : Space), pd (unit k) (gg i) x * pd (unit k) (gg j) x) / 2 + ∫ (x : Space), 0 * (gg i x * gg j x) = pT i j
  simp only [pd_gg, mul_mul_mul_comm (pn i), integral_const_mul, gto_slopes (add_pos (pa_pos i) (pa_pos j)),
    Pi.zero_apply, s, pT, pS_eq, pd2_eq, nsq]
  simp [Fin.prod_univ_three, Fin.sum_univ_three]
  ring

theorem nuclei_NR : nuclei = [(nuZ 0, NR 0), (nuZ 1, NR 1), (nuZ 2, NR 2), (nuZ 3, NR 3)] := by
  simp [nuclei, nuZ, NR, nuR, funext_iff, Fin.forall_fin_succ]
def vext (x : Space) : ℝ := -∑ c ∈ range 4, nuZ c * (1 / ‖x - NR c‖)
@[fun_prop] theorem weight_vext : Weight vext := by unfold vext; /-> ⊢ Weight fun x => -∑ c ∈ range 4, nuZ c * (1 / ‖x - NR c‖) -/ fun_prop
theorem vext_eq (x : Space) : (nuclei.map fun n => n.1 / ‖x - n.2‖).sum = -vext x := by
  simp [nuclei_NR, vext, sum_range_succ]; /-> ⊢ nuZ 0 / ‖x - NR 0‖ + (nuZ 1 / ‖x - NR 1‖ + (nuZ 2 / ‖x - NR 2‖ + nuZ 3 / ‖x - NR 3‖)) = nuZ 0 * ‖x - NR 0‖⁻¹ + nuZ 1 * ‖x - NR 1‖⁻¹ + nuZ 2 * ‖x - NR 2‖⁻¹ + nuZ 3 * ‖x - NR 3‖⁻¹ -/ ring
theorem enuc_eq : nuclearRepulsion nuclei = enuc := by
  have : ∀ c e, √(∑ k ∈ range 3, (nuR c k - nuR e k) ^ 2) = ‖NR e - NR c‖ := fun c e => by
    --> c e : ℕ  ⊢ √(∑ k ∈ range 3, (nuR c k - nuR e k) ^ 2) = ‖NR e - NR c‖
    rw [norm_sub_rev, ← sqrt_sq (norm_nonneg _), nsq]; /-> ⊢ … = √(((NR c).ofLp 0 - (NR e).ofLp 0) ^ 2 + ((NR c).ofLp 1 - (NR e).ofLp 1) ^ 2 + ((NR c).ofLp 2 - (NR e).ofLp 2) ^ 2) -/ simp [sum_range_succ, NR]
  simp only [enuc, this]
  --> ⊢ nuclearRepulsion nuclei = ∑ x ∈ range 4, ∑ x_1 ∈ range x, nuZ x * nuZ x_1 / ‖NR x_1 - NR x‖
  simp [nuclei_NR, nuclearRepulsion, sum_range_succ]; /-> ⊢ nuZ 0 * nuZ 1 / ‖NR 0 - NR 1‖ + (nuZ 0 * nuZ 2 / ‖NR 0 - NR 2‖ + nuZ 0 * nuZ 3 / ‖NR 0 - NR 3‖) + (nuZ 1 * nuZ 2 / ‖NR 1 - NR 2‖ + nuZ 1 * nuZ 3 / ‖NR 1 - NR 3‖ + nuZ 2 * nuZ 3 / ‖NR 2 - NR 3‖) = nuZ 1 * nuZ 0 / ‖NR 0 - NR 1‖ + (nuZ 2 * nuZ 0 / ‖NR 0 - NR 2‖ + nuZ 2 * nuZ 1 / ‖NR 1 - NR 2‖) + (nuZ 3 * nuZ 0 / ‖NR 0 - NR 3‖ + nuZ 3 * nuZ 1 / ‖NR 1 - NR 3‖ + nuZ 3 * nuZ 2 / ‖NR 2 - NR 3‖) -/ ring
theorem form₁_split {v f g : Space → ℝ} (hv : Weight v) (hf : Trial f) (hg : Trial g) :
    form₁ v f g = form₁ (fun _ => 0) f g + ∫ x, v x * (f x * g x) := by
  rw [form₁_eq hv hf hg, form₁_eq (by fun_prop) hf hg]; simp
theorem form₁_vext {f g : Space → ℝ} (hf : Trial f) (hg : Trial g) :
    form₁ vext f g = form₁ (fun _ => 0) f g - ∑ c ∈ range 4, nuZ c * ∫ x, 1 / ‖x - NR c‖ * (f x * g x) := by
  rw [form₁_split weight_vext hf hg]
  --> ⊢ form₁ (fun x => 0) f g + ∫ (x : Space), vext x * (f x * g x) = …
  simp only [vext, neg_mul, sum_mul, mul_assoc, integral_neg]
  --> ⊢ form₁ (fun x => 0) f g + -∫ (a : Space), ∑ x ∈ range 4, nuZ x * (1 / ‖a - NR x‖ * (f a * g a)) = …
  rw [integral_finsetSum _ fun c _ => by fun_prop]
  --> ⊢ form₁ (fun x => 0) f g + -∑ i ∈ range 4, ∫ (a : Space), nuZ i * (1 / ‖a - NR i‖ * (f a * g a)) = …
  simp only [integral_const_mul, sub_eq_add_neg]
end QM
end
end

-- Module UBs
def UBs.Facts : Prop :=
  (∀ «i» : ℕ, «i» < Numerics.«nU» → (∀ «j» : ℕ, «j» < Numerics.«nU» → (((Numerics.«uI» (Numerics.«ux» «i» «j»)) = (max «i» «j»)) ∧ ((Numerics.«uJ» (Numerics.«ux» «i» «j»)) = (min «i» «j»))))) ∧
  True
section
noncomputable section
namespace QM
open Real Finset Numerics CI

def rep (ρ σ : Space → ℝ) : ℝ := ∫ y, ∫ z, ρ y * σ z / ‖y - z‖
def den (φ : ℕ → Space → ℝ) (t : ℕ) : Space → ℝ := φ (uI t) * φ (uJ t)
def con (φ : ℕ → Space → ℝ) (L : ℕ → ℕ) (X : ℕ → ℕ → ℝ) (I : ℕ → ℕ → ℕ) (r : ℕ) (y : Space) : ℝ :=
  ∑ k ∈ range (L r), X r k * φ (I r k) y
theorem trial_con {φ} (h : ∀ i, Trial (φ i)) (L X I r) : Trial (con φ L X I r) := by unfold con; /-> ⊢ Trial fun y => ∑ k ∈ range (L r), X r k * φ (I r k) y -/ fun_prop
theorem rapid_den {φ} (h : ∀ i, Trial (φ i)) (t) : Rapid (den φ t) := by
  show Rapid fun y => φ (uI t) y * φ (uJ t) y; fun_prop
theorem den_ux (h : UBs.Facts) (φ) {i j} (hi : i < nU) (hj : j < nU) : den φ (ux i j) = φ i * φ j := by
  obtain ⟨a, b⟩ := h.1 i hi j hj
  --> a : uI (ux i j) = max i j;  b : uJ (ux i j) = min i j
  rw [den, a, b]; /-> ⊢ φ (max i j) * φ (min i j) = φ i * φ j -/ rcases le_total i j with k | k <;> simp [k, mul_comm]
def Lnr (R : (Space → ℝ) → ℝ) : Prop := ∀ (s : Finset (ℕ × ℕ)) (c : ℕ × ℕ → ℝ) (ρ : ℕ × ℕ → Space → ℝ), (∀ i, Rapid (ρ i)) →
  R (fun y => ∑ i ∈ s, c i * ρ i y) = ∑ i ∈ s, c i * R (ρ i)
theorem lnr_l {σ} (h : Rapid σ) : Lnr fun ρ => rep ρ σ := fun s c ρ hρ => by
  --> ⊢ ((fun ρ => rep ρ σ) fun y => ∑ i ∈ s, c i * ρ i y) = ∑ i ∈ s, c i * (fun ρ => rep ρ σ) (ρ i)
  simpa [rep] using repulsion_sum_sum s {0} c (fun _ : ℕ => 1) (fun i _ => hρ i) fun _ _ => h
theorem lnr_r {σ} (h : Rapid σ) : Lnr (rep σ) := fun s c ρ hρ => by
  --> ⊢ (rep σ fun y => ∑ i ∈ s, c i * ρ i y) = ∑ i ∈ s, c i * rep σ (ρ i)
  simpa [rep] using repulsion_sum_sum {0} s (fun _ : ℕ => 1) c (fun _ _ => h) fun i _ => hρ i
theorem half (h : UBs.Facts) {R} (hR : Lnr R) {φ} (hφ : ∀ i, Trial (φ i)) {A : ℕ → ℝ} {n : ℕ}
    (hn : n ≤ nU) (hA : ∀ i < n, ∀ j < n, A (ux i j) = R (den φ (ux i j))) (L X I) {u : ℕ}
    (h1 : ∀ k < L (uI u), I (uI u) k < n) (h2 : ∀ k < L (uJ u), I (uJ u) k < n) :
    ∑ l ∈ range (L (uI u)), X (uI u) l * ∑ k ∈ range (L (uJ u)), X (uJ u) k * A (ux (I (uI u) l) (I (uJ u) k)) =
      R (den (con φ L X I) u) := by
  have := hR (range (L (uI u)) ×ˢ range (L (uJ u))) (fun p => X (uI u) p.1 * X (uJ u) p.2)
    (fun p y => φ (I (uI u) p.1) y * φ (I (uJ u) p.2) y) fun _ => by fun_prop
  --> this : (R fun y => ∑ i ∈ range (L (uI u)) ×ˢ range (L (uJ u)), X (uI u) i.1 * X (uJ u) i.2 * (φ (I (uI u) i.1) y * φ (I (uJ u) i.2) y)) = ∑ i ∈ range (L (uI u)) ×ˢ range (L (uJ u)), X (uI u) i.1 * X (uJ u) i.2 * R fun y => φ (I (uI u) i.1) y * φ (I (uJ u) i.2) y
  refine Eq.trans ?_ (this.symm.trans (congrArg R (funext fun y => ?_)))
  --> ⊢ … = ∑ i ∈ range (L (uI u)) ×ˢ range (L (uJ u)), X (uI u) i.1 * X (uJ u) i.2 * R fun y => φ (I (uI u) i.1) y * φ (I (uJ u) i.2) y
  · simp only [sum_product, mul_sum, mul_assoc]
    --> ⊢ ∑ x ∈ range (L (uI u)), ∑ i ∈ range (L (uJ u)), X (uI u) x * (X (uJ u) i * A (ux (I (uI u) x) (I (uJ u) i))) = ∑ x ∈ range (L (uI u)), ∑ x_1 ∈ range (L (uJ u)), X (uI u) x * (X (uJ u) x_1 * R fun y => φ (I (uI u) x) y * φ (I (uJ u) x_1) y)
    refine sum_congr rfl fun l hl => sum_congr rfl fun k hk => ?_
    --> l : ℕ;  hl : l ∈ range (L (uI u));  k : ℕ;  hk : k ∈ range (L (uJ u))
    --> ⊢ X (uI u) l * (X (uJ u) k * A (ux (I (uI u) l) (I (uJ u) k))) = X (uI u) l * (X (uJ u) k * R fun y => φ (I (uI u) l) y * φ (I (uJ u) k) y)
    have a := h1 l (mem_range.1 hl); have b := h2 k (mem_range.1 hk)
    --> a : I (uI u) l < n;  b : I (uJ u) k < n
    rw [hA _ a _ b, den_ux h _ (by omega) (by omega)]; /-> ⊢ X (uI u) l * (X (uJ u) k * R (φ (I (uI u) l) * φ (I (uJ u) k))) = … -/ rfl
  --> y : Space
  --> ⊢ ∑ i ∈ range (L (uI u)) ×ˢ range (L (uJ u)), X (uI u) i.1 * X (uJ u) i.2 * (φ (I (uI u) i.1) y * φ (I (uJ u) i.2) y) = den (con φ L X I) u y
  · tensor [den, con, Pi.mul_apply] []
def ug (i : ℕ) := gg (nL + i)
theorem trial_ug (i) : Trial (ug i) := trial_gg _
theorem uE_eq (t u) : uE t u = rep (den ug t) (den ug u) := by
  simp only [rep, den, ug, Pi.mul_apply, gg_eri, uE, uEh, min_le_max, if_true]
  rcases le_total t u with k | k <;> simp only [k, max_eq_left, max_eq_right, min_eq_left, min_eq_right]
  --> k : t ≤ u
  --> ⊢ pS (nL + uI u) (nL + uJ u) * pS (nL + uI t) (nL + uJ t) * ck (ps (nL + uI u) (nL + uJ u) + ps (nL + uI t) (nL + uJ t)) (pd4 (nL + uI u) (nL + uJ u) (nL + uI t) (nL + uJ t)) = pS (nL + uI t) (nL + uJ t) * pS (nL + uI u) (nL + uJ u) * ck (ps (nL + uI t) (nL + uJ t) + ps (nL + uI u) (nL + uJ u)) (pd4 (nL + uI t) (nL + uJ t) (nL + uI u) (nL + uJ u))
  rw [pd4_eq, norm_sub_rev, ← pd4_eq, add_comm (ps _ _), mul_comm (pS _ _)]
theorem uH_eq (i j) : form₁ vext (ug i) (ug j) = uH i j := by
  rw [form₁_vext (trial_ug _) (trial_ug _)]; /-> ⊢ form₁ (fun x => 0) (ug i) (ug j) - ∑ c ∈ range 4, nuZ c * ∫ (x : Space), 1 / ‖x - NR c‖ * (ug i x * ug j x) = uH i j -/ simp only [ug, gg_T, gg_V, uH]

def kt (n : ℕ) (a : ℕ → ℕ) : Vec := ket fun i : Fin n => a i
def Srt (M n : ℕ) (a : ℕ → ℕ) : Prop := ∀ i < n, a i < M ∧ ∀ j < i, a j < a i
theorem Srt.sk {M n a} (h : Srt M (n + 1) a) (i) : Srt M n fun k => a (sk i k) := fun k hk =>
  have := h (Numerics.sk i k) (by unfold Numerics.sk; split_ifs <;> omega)
  ⟨this.1, fun j hj => this.2 _ (by unfold Numerics.sk; split_ifs <;> omega)⟩
theorem Srt.mono {M n a} (h : Srt M n a) : StrictMono fun i : Fin n => a i := fun i j k => (h j j.2).2 i k
theorem sk_eq {n} (i : Fin (n + 1)) (k : Fin n) : (i.succAbove k : ℕ) = sk i k := by
  simp only [Fin.succAbove, sk, Fin.lt_def, Fin.val_castSucc]; split_ifs <;> rfl
theorem sum_sk {n i} (hi : i ∈ range (n + 1)) (f : ℕ → ℕ) : ∑ k ∈ range n, f (sk i k) ≤ ∑ k ∈ range (n + 1), f k := by
  rw [sum_range, sum_range, Fin.sum_univ_succAbove _ ⟨i, mem_range.1 hi⟩]; /-> ⊢ ∑ i_1, f (sk i ↑i_1) ≤ f ↑⟨i, ⋯⟩ + ∑ i_1, f ↑(⟨i, ⋯⟩.succAbove i_1) -/ simp [sk_eq]
theorem ann_kt (p n a) : ann p (kt (n + 1) a) = ∑ i ∈ range (n + 1), (kd (a i) p * sgn i) • kt n fun k => a (sk i k) := by
  rw [kt, ann_ket, sum_range]
  --> ⊢ (∑ i, if p = a ↑i then (-1) ^ ↑i • ket ((fun i => a ↑i) ∘ i.succAbove) else 0) = ∑ i, (kd (a ↑i) p * sgn ↑i) • kt n fun k => a (sk (↑i) k)
  refine sum_congr rfl fun i _ => ?_
  --> i : Fin (n + 1);  x✝ : i ∈ univ  ⊢ (if p = a ↑i then … else 0) = …
  by_cases k : p = a i
  --> k : p = a ↑i
  · simp [k, kd, sgn, kt, Function.comp_def, sk_eq]
  --> k : ¬p = a ↑i
  · simp [k, kd, Ne.symm k]
theorem dot_kt {M n a e} (ha : Srt M n a) (he : Srt M n e) :
    dot M (kt n a) (kt n e) = if (∑ k ∈ range n, if a k = e k then 0 else 1) = 0 then 1 else 0 := by
  have : (∑ k ∈ range n, if a k = e k then 0 else 1) = 0 ↔ (fun i : Fin n => a i) = fun i : Fin n => e i := by
    rw [sum_eq_zero_iff, funext_iff, Fin.forall_iff]; /-> ⊢ (∀ i ∈ range n, (if a i = e i then 0 else 1) = 0) ↔ ∀ (i : ℕ) (h : i < n), a ↑⟨i, h⟩ = e ↑⟨i, h⟩ -/ simp
  obtain ⟨s, s1, s2⟩ := ket_eq ha.mono.injective
  --> s : ℝ;  s1 : s * s = 1;  s2 : (ket fun i => a ↑i) = s • basis (image (fun i => a ↑i) univ)
  obtain ⟨t, t1, t2⟩ := ket_eq he.mono.injective
  --> t : ℝ;  t1 : t * t = 1;  t2 : (ket fun i => e ↑i) = t • basis (image (fun i => e ↑i) univ)
  have sub : univ.image (fun i : Fin n => a i) ⊆ range M := image_subset_iff.2 fun i _ => mem_range.2 (ha i i.2).1
  simp only [this, kt]
  --> ⊢ ((dot M) (ket fun i => a ↑i)) (ket fun i => e ↑i) = if (fun i => a ↑i) = fun i => e ↑i then 1 else 0
  split_ifs with k
  --> k : (fun i => a ↑i) = fun i => e ↑i  ⊢ ((dot M) (ket fun i => a ↑i)) (ket fun i => e ↑i) = 1
  · rw [← k, s2]; simp only [map_smul, LinearMap.smul_apply, dot_basis sub]; /-> ⊢ s • s • basis (image (fun i => a ↑i) univ) (image (fun i => a ↑i) univ) = 1 -/ simp [basis, s1]
  --> k : ¬(fun i => a ↑i) = fun i => e ↑i  ⊢ ((dot M) (ket fun i => a ↑i)) (ket fun i => e ↑i) = 0
  · rw [s2, t2]; simp only [map_smul, LinearMap.smul_apply, dot_basis sub]
    --> ⊢ t • s • basis (image (fun i => e ↑i) univ) (image (fun i => a ↑i) univ) = 0
    have : univ.image (fun i : Fin n => a i) ≠ univ.image fun i : Fin n => e i := fun h =>
      k ((ha.mono.range_inj he.mono).1 (by simpa using congrArg (fun s : Finset ℕ => (s : Set ℕ)) h))
    simp [basis, this]
theorem ann_sum {M n a e} (ha : Srt M (n + 1) a) (he : Srt M (n + 1) e) (F : ℕ → ℕ → Vec → Vec → ℝ)
    (hF : ∀ p q (x y : ℕ → ℝ) (u v : ℕ → Vec), F p q (∑ i ∈ range (n + 1), x i • u i) (∑ i ∈ range (n + 1), y i • v i) =
      ∑ i ∈ range (n + 1), ∑ j ∈ range (n + 1), x i * y j * F p q (u i) (v j)) :
    ∑ p ∈ range M, ∑ q ∈ range M, F p q (ann p (kt (n + 1) a)) (ann q (kt (n + 1) e)) =
    ∑ i ∈ range (n + 1), ∑ j ∈ range (n + 1), sgn i * sgn j * F (a i) (e j) (kt n fun k => a (sk i k)) (kt n fun k => e (sk j k)) := by
  calc _ = ∑ i ∈ range (n + 1), ∑ j ∈ range (n + 1), sgn i * sgn j * ∑ p ∈ range M, kd (a i) p * ∑ q ∈ range M, kd (e j) q *
        F p q (kt n fun k => a (sk i k)) (kt n fun k => e (sk j k)) := by simp only [ann_kt, hF]; /-> ⊢ ∑ x ∈ range M, ∑ x_1 ∈ range M, ∑ i ∈ range (n + 1), ∑ j ∈ range (n + 1), kd (a i) x * sgn i * (kd (e j) x_1 * sgn j) * F x x_1 (kt n fun k => a (sk i k)) (kt n fun k => e (sk j k)) = … -/ tensor [] []
    _ = _ := sum_congr rfl fun i hi => sum_congr rfl fun j hj => by
      --> i : ℕ;  hi : i ∈ range (n + 1);  j : ℕ;  hj : j ∈ range (n + 1)
      --> ⊢ sgn i * sgn j * ∑ p ∈ range M, kd (a i) p * ∑ q ∈ range M, kd (e j) q * F p q (kt n fun k => a (sk i k)) (kt n fun k => e (sk j k)) = …
      rw [sum_kd (mem_range.2 (ha i (mem_range.1 hi)).1), sum_kd (mem_range.2 (he j (mem_range.1 hj)).1)]
def el (M : ℕ) (c : ℝ) (h : ℕ → ℕ → ℝ) (g : ℕ → ℕ → ℕ → ℕ → ℝ) (u v : Vec) : ℝ :=
  c * dot M u v + ∑ p ∈ range M, ∑ q ∈ range M, h p q * dot M (ann p u) (ann q v) +
  ∑ p ∈ range M, ∑ q ∈ range M, ∑ r ∈ range M, ∑ s ∈ range M, g p q r s * dot M (ann r (ann p u)) (ann s (ann q v))
def occ (e : ℕ → ℕ) (p : ℕ) : ℕ := ∑ k ∈ range 7, if e k = p then 1 else 0
theorem occ_le {n} {e a f : ℕ → ℕ} (hf : ∀ k < n, f k < 7) (h : (∑ k ∈ range n, if a k = e (f k) then 0 else 1) = 0) :
    n ≤ ∑ k ∈ range n, occ e (a k) := by
  refine le_trans (by simp) (sum_le_sum (f := fun _ => 1) fun k hk => ?_)
  --> k : ℕ;  hk : k ∈ range n  ⊢ 1 ≤ occ e (a k)
  have : a k = e (f k) := by simpa using sum_eq_zero_iff.1 h k hk
  exact le_trans (by simp [this]) (single_le_sum (fun _ _ => Nat.zero_le _) (mem_range.2 (hf k (mem_range.1 hk))))
theorem sk_lt {k n} (i) (h : k < n) : sk i k < n + 1 := by unfold sk; split_ifs <;> omega
theorem el_kt {M a e} (ha : Srt M 7 a) (he : Srt M 7 e) (c h g) : el M c h g (kt 7 a) (kt 7 e) =
    if 5 ≤ ∑ m ∈ range 7, occ e (a m) then
      (if (∑ m ∈ range 7, if a m = e m then 0 else 1) = 0 then c else 0) +
      (∑ i ∈ range 7, if 6 ≤ ∑ m ∈ range 6, occ e (a (sk i m)) then ∑ k ∈ range 7,
        if (∑ m ∈ range 6, if a (sk i m) = e (sk k m) then 0 else 1) = 0 then sgn (i + k) * h (a i) (e k) else 0 else 0) +
      ∑ i ∈ range 7, ∑ j ∈ range 6, if 5 ≤ ∑ m ∈ range 5, occ e (a (sk i (sk j m))) then ∑ k ∈ range 7, ∑ l ∈ range 6,
        if (∑ m ∈ range 5, if a (sk i (sk j m)) = e (sk k (sk l m)) then 0 else 1) = 0 then
          sgn (i + k + j + l) * g (a i) (e k) (a (sk i j)) (e (sk k l)) else 0 else 0
    else 0 := by
  have fi : ∀ (P : Prop) [Decidable P] (x y : ℝ), (¬P → x = 0) → y = x → y = if P then x else 0 := by
    rintro P _ x _ k rfl; split_ifs with p; rfl; /-> P : Prop;  k : ¬P → y✝ = 0;  p : ¬P  ⊢ y✝ = 0 -/ exact k p
  refine fi _ _ _ (fun n => ?_) ?_
  --> n : ¬5 ≤ ∑ m ∈ range 7, occ e (a m)  ⊢ (long)
  · rw [if_neg fun k => n (le_trans (by omega) (occ_le (f := fun k => k) (fun _ h => h) k)), sum_eq_zero, sum_eq_zero]; /-> ⊢ 0 + 0 + 0 = 0 -/ simp
    --> ⊢ ∀ x ∈ range 7, (∑ j ∈ range 6, if 5 ≤ ∑ m ∈ range 5, occ e (a (sk x (sk j m))) then ∑ k ∈ range 7, ∑ l ∈ range 6, if (∑ m ∈ range 5, if a (sk x (sk j m)) = e (sk k (sk l m)) then 0 else 1) = 0 then sgn (x + k + j + l) * g (a x) (e k) (a (sk x j)) (e (sk k l)) else 0 else 0) = 0
    · exact fun i hi => sum_eq_zero fun j hj => if_neg fun k => n (k.trans
        ((sum_sk hj fun m => occ e (a (sk i m))).trans (sum_sk hi fun m => occ e (a m))))
    --> ⊢ ∀ x ∈ range 7, (if 6 ≤ ∑ m ∈ range 6, occ e (a (sk x m)) then ∑ k ∈ range 7, if (∑ m ∈ range 6, if a (sk x m) = e (sk k m) then 0 else 1) = 0 then sgn (x + k) * h (a x) (e k) else 0 else 0) = 0
    · exact fun i hi => if_neg fun k => n (le_trans (by omega) (k.trans (sum_sk hi fun m => occ e (a m))))
  --> ⊢ el M c h g (kt 7 a) (kt 7 e) = …
  unfold el; congr 1; congr 1
  --> ⊢ c * ((dot M) (kt 7 a)) (kt 7 e) = if (∑ m ∈ range 7, if a m = e m then 0 else 1) = 0 then c else 0
  · rw [dot_kt ha he, mul_ite, mul_one, mul_zero]
  --> ⊢ ∑ p ∈ range M, ∑ q ∈ range M, h p q * ((dot M) ((ann p) (kt 7 a))) ((ann q) (kt 7 e)) = …
  · rw [ann_sum ha he (fun p q u v => h p q * dot M u v) fun p q x y u v => by tensor [LinearMap.sum_apply, LinearMap.smul_apply] []]
    --> ⊢ ∑ i ∈ range (6 + 1), ∑ j ∈ range (6 + 1), sgn i * sgn j * (h (a i) (e j) * ((dot M) (kt 6 fun k => a (sk i k))) (kt 6 fun k => e (sk j k))) = …
    refine sum_congr rfl fun i _ => fi _ _ _ (fun n => sum_eq_zero fun k _ => if_neg fun z => n (occ_le (fun _ => sk_lt k) z))
      (sum_congr rfl fun k _ => ?_)
    --> i : ℕ;  x✝¹ : i ∈ range 7;  k : ℕ;  x✝ : k ∈ range 7
    --> ⊢ sgn i * sgn k * (h (a i) (e k) * … (kt 6 fun k_1 => e (sk k k_1))) = …
    rw [dot_kt (ha.sk i) (he.sk k)]; /-> ⊢ sgn i * sgn k * (h (a i) (e k) * if (∑ k_1 ∈ range 6, if a (sk i k_1) = e (sk k k_1) then 0 else 1) = 0 then 1 else 0) = … -/ split_ifs <;> simp [sgn, pow_add]
  --> ⊢ ∑ p ∈ range M, ∑ q ∈ range M, ∑ r ∈ range M, ∑ s ∈ range M, g p q r s * ((dot M) ((ann r) ((ann p) (kt 7 a)))) ((ann s) ((ann q) (kt 7 e))) = …
  · rw [ann_sum ha he (fun p q u v => ∑ r ∈ range M, ∑ s ∈ range M, g p q r s * dot M (ann r u) (ann s v))
      fun p q x y u v => by tensor [LinearMap.sum_apply, LinearMap.smul_apply] []]
    --> ⊢ ∑ i ∈ range (6 + 1), ∑ j ∈ range (6 + 1), sgn i * sgn j * ∑ r ∈ range M, ∑ s ∈ range M, g (a i) (e j) r s * ((dot M) ((ann r) (kt 6 fun k => a (sk i k)))) ((ann s) (kt 6 fun k => e (sk j k))) = …
    refine sum_congr rfl fun i _ => ?_
    --> i : ℕ;  x✝ : i ∈ range 7  ⊢ (long)
    rw [sum_congr rfl fun k _ => by
      --> k : ℕ;  x✝ : k ∈ range (6 + 1)
      --> ⊢ sgn i * sgn k * ∑ r ∈ range M, ∑ s ∈ range M, g (a i) (e k) r s * … ((ann s) (kt 6 fun k_1 => e (sk k k_1))) = ?m.646 k
      rw [ann_sum (ha.sk i) (he.sk k) (fun r s u v => g (a i) (e k) r s * dot M u v)
        fun p q x y u v => by tensor [LinearMap.sum_apply, LinearMap.smul_apply] [], mul_sum], sum_comm]
    --> ⊢ ∑ y ∈ range (5 + 1), ∑ x ∈ range (6 + 1), sgn i * sgn x * ∑ j ∈ range (5 + 1), sgn y * sgn j * (g (a i) (e x) (a (sk i y)) (e (sk x j)) * ((dot M) (kt 5 fun k => a (sk i (sk y k)))) (kt 5 fun k => e (sk x (sk j k)))) = …
    refine sum_congr rfl fun j _ => fi _ _ _ (fun n => sum_eq_zero fun k _ => sum_eq_zero fun l _ => if_neg fun z =>
      n (occ_le (fun _ h => sk_lt k (sk_lt l h)) z)) (sum_congr rfl fun k _ => ?_)
    --> j : ℕ;  x✝¹ : j ∈ range 6;  k : ℕ;  x✝ : k ∈ range 7
    --> ⊢ sgn i * sgn k * ∑ j_1 ∈ range (5 + 1), sgn j * sgn j_1 * (g (a i) (e k) (a (sk i j)) (e (sk k j_1)) * ((dot M) (kt 5 fun k => a (sk i (sk j k)))) (kt 5 fun k_1 => e (sk k (sk j_1 k_1)))) = …
    rw [mul_sum]; refine sum_congr rfl fun l _ => ?_
    --> l : ℕ;  x✝ : l ∈ range 6
    --> ⊢ sgn i * sgn k * (sgn j * sgn l * (… * ((dot M) (kt 5 fun k => a (sk i (sk j k)))) (kt 5 fun k_1 => e (sk k (sk l k_1))))) = if (∑ m ∈ range 5, if a (sk i (sk j m)) = e (sk k (sk l m)) then 0 else 1) = 0 then sgn (i + k + j + l) * g (a i) (e k) (a (sk i j)) (e (sk k l)) else 0
    rw [dot_kt ((ha.sk i).sk j) ((he.sk k).sk l)]; /-> ⊢ sgn i * sgn k * (sgn j * sgn l * (… * if (∑ k_1 ∈ range 5, if a (sk i (sk j k_1)) = e (sk k (sk l k_1)) then 0 else 1) = 0 then 1 else 0)) = … -/ split_ifs <;> simp [sgn, pow_add, mul_assoc]

def ketW (M : ℕ) : {n : ℕ} → (Fin n → ℕ → ℝ) → Vec
  | 0, _ => basis ∅
  | _ + 1, w => ∑ p ∈ range M, w 0 p • cre p (ketW M fun i => w i.succ)
theorem dot_ketW {M n} (w : Fin n → ℕ → ℝ) {a : Fin n → ℕ} (ha : ∀ i, a i < M) :
    dot M (ketW M w) (ket a) = (Matrix.of fun i k => w i (a k)).det := by
  induction n with
  --> w : Fin 0 → ℕ → ℝ;  a : Fin 0 → ℕ;  ha : ∀ (i : Fin 0), a i < M
  | zero => rw [ketW, dot_basis (empty_subset _)]; /-> ⊢ ket a ∅ = (Matrix.of fun i k => w i (a k)).det -/ simp [ket, basis]
  | succ n ih =>
    --> ih : ∀ (w : Fin n → ℕ → ℝ) {a : Fin n → ℕ}, (∀ (i : Fin n), a i < M) → ((dot M) (ketW M w)) (ket a) = (Matrix.of fun i k => w i (a k)).det
    --> w : Fin (n + 1) → ℕ → ℝ;  a : Fin (n + 1) → ℕ;  ha : ∀ (i : Fin (n + 1)), a i < M
    rw [ketW, Matrix.det_succ_row_zero]
    --> ⊢ ((dot M) (∑ p ∈ range M, w 0 p • (cre p) (ketW M fun i => w i.succ))) (ket a) = ∑ j, (-1) ^ ↑j * Matrix.of (fun i k => w i (a k)) 0 j * ((Matrix.of fun i k => w i (a k)).submatrix Fin.succ j.succAbove).det
    simp only [map_sum, LinearMap.sum_apply, map_smul, LinearMap.smul_apply]
    --> ⊢ ∑ x ∈ range M, w 0 x • ((dot M) ((cre x) (ketW M fun i => w i.succ))) (ket a) = …
    rw [sum_congr rfl fun p hp => by rw [dot_cre (mem_range.1 hp), ann_ket, map_sum, smul_sum], sum_comm]
    --> ⊢ ∑ y, ∑ x ∈ range M, w 0 x • ((dot M) (ketW M fun i => w i.succ)) (if x = a y then (-1) ^ ↑y • ket (a ∘ y.succAbove) else 0) = …
    refine sum_congr rfl fun j _ => ?_
    --> j : Fin (n + 1);  x✝ : j ∈ univ
    --> ⊢ ∑ x ∈ range M, w 0 x • … (if x = a j then (-1) ^ ↑j • ket (a ∘ j.succAbove) else 0) = …
    rw [sum_eq_single_of_mem (a j) (mem_range.2 (ha j)) fun p _ k => by simp [k], if_pos rfl, map_smul, ih _ (a := a ∘ j.succAbove) fun _ => ha _]
    --> ⊢ w 0 (a j) • (-1) ^ ↑j • (Matrix.of fun i k => w i.succ ((a ∘ j.succAbove) k)).det = …
    rw [smul_eq_mul, smul_eq_mul, ← mul_assoc, mul_comm (w 0 _)]; /-> ⊢ (-1) ^ ↑j * w 0 (a j) * … = … -/ rfl
theorem lower_ketW {M n} (σ : ℕ → ℕ → ℝ) (w : Fin n → ℕ → ℝ) :
    ∑ r ∈ range M, ∑ p ∈ range M, σ r p • cre p (ann r (ketW M w)) =
      ∑ i, ketW M fun k => if k = i then fun p => ∑ r ∈ range M, σ r p * w k r else w k := by
  induction n with
  --> w : Fin 0 → ℕ → ℝ
  | zero => simp [ketW, ann_basis]
  | succ n ih =>
    --> ih : ∀ (w : Fin n → ℕ → ℝ), ∑ r ∈ range M, ∑ p ∈ range M, σ r p • (cre p) ((ann r) (ketW M w)) = ∑ i, ketW M fun k => if k = i then fun p => ∑ r ∈ range M, σ r p * w k r else w k
    --> w : Fin (n + 1) → ℕ → ℝ
    have h := ih fun i => w i.succ
    --> h : ∑ r ∈ range M, ∑ p ∈ range M, σ r p • (cre p) ((ann r) (ketW M fun i => w i.succ)) = ∑ i, ketW M fun k => if k = i then fun p => ∑ r ∈ range M, σ r p * w k.succ r else w k.succ
    rw [Fin.sum_univ_succ]
    --> ⊢ … = (ketW M fun k => if k = 0 then … else w k) + ∑ i, ketW M fun k => if k = i.succ then fun p => ∑ r ∈ range M, σ r p * w k r else w k
    simp only [ketW, Fin.succ_ne_zero, (Fin.succ_ne_zero _).symm, if_true, if_false, Fin.succ_inj]
    --> ⊢ ∑ r ∈ range M, ∑ p ∈ range M, σ r p • (cre p) ((ann r) (∑ p ∈ range M, w 0 p • (cre p) (ketW M fun i => w i.succ))) = ∑ x ∈ range M, (∑ r ∈ range M, σ r x * w 0 r) • (cre x) (ketW M fun i => w i.succ) + ∑ i, ∑ x ∈ range M, w 0 x • (cre x) (ketW M fun i_1 => if i_1 = i then fun p => ∑ r ∈ range M, σ r p * w i_1.succ r else w i_1.succ)
    rw [sum_comm (s := univ)]; simp only [← smul_sum, ← map_sum, ← h]
    --> ⊢ … = … + ∑ x ∈ range M, w 0 x • (cre x) (∑ r ∈ range M, ∑ p ∈ range M, σ r p • (cre p) ((ann r) (ketW M fun i => w i.succ)))
    generalize (ketW M fun i => w i.succ) = u
    --> u : Vec
    --> ⊢ ∑ r ∈ range M, ∑ p ∈ range M, σ r p • (cre p) ((ann r) (∑ p ∈ range M, w 0 p • (cre p) u)) = ∑ x ∈ range M, (∑ r ∈ range M, σ r x * w 0 r) • (cre x) u + ∑ x ∈ range M, w 0 x • (cre x) (∑ r ∈ range M, ∑ p ∈ range M, σ r p • (cre p) ((ann r) u))
    have e : ∀ r p q, cre p (ann r (cre q u)) = kd r q • cre p u + cre q (cre p (ann r u)) := fun r p q => by
      --> r p q : ℕ  ⊢ (cre p) ((ann r) ((cre q) u)) = kd r q • (cre p) u + (cre q) ((cre p) ((ann r) u))
      rw [ann_cre, map_sub, cre_cre p q, kd]; /-> ⊢ (cre p) (if r = q then u else 0) - -(cre q) ((cre p) ((ann r) u)) = (if r = q then 1 else 0) • (cre p) u + (cre q) ((cre p) ((ann r) u)) -/ split_ifs <;> simp
    have k : ∀ p, ∑ r ∈ range M, σ r p * w 0 r = ∑ r ∈ range M, σ r p * ∑ q ∈ range M, kd r q * w 0 q :=
      fun p => sum_congr rfl fun r hr => by rw [sum_kd hr]
    simp only [map_sum, map_smul, e, k]; /-> ⊢ ∑ x ∈ range M, ∑ x_1 ∈ range M, σ x x_1 • ∑ x_2 ∈ range M, w 0 x_2 • (kd x x_2 • (cre x_1) u + (cre x_2) ((cre x_1) ((ann x) u))) = ∑ x ∈ range M, (∑ r ∈ range M, σ r x * ∑ q ∈ range M, kd r q * w 0 q) • (cre x) u + ∑ x ∈ range M, w 0 x • ∑ x_1 ∈ range M, ∑ x_2 ∈ range M, σ x_1 x_2 • (cre x) ((cre x_2) ((ann x_1) u)) -/ vtensor [] []
theorem kt_sector {M a up} (ha : Srt M 7 a) (hu : (∑ k ∈ range 7, if a k % 2 = 0 then 1 else 0) = up) :
    kt 7 a ∈ sector M (· % 2) up (7 - up) := by
  obtain ⟨s, -, s2⟩ := ket_eq ha.mono.injective
  --> s : ℝ;  s2 : (ket fun i => a ↑i) = s • basis (image (fun i => a ↑i) univ)
  rw [kt, s2]
  --> ⊢ s • basis (image (fun i => a ↑i) univ) ∈ sector M (fun x => x % 2) up (7 - up)
  have c := card_image_of_injective univ ha.mono.injective
  --> c : #(image (fun i => a ↑i) univ) = #univ
  have d : #{p ∈ univ.image fun i : Fin 7 => a i | p % 2 = 0} = up := by
    rw [card_filter, sum_image ha.mono.injective.injOn, ← hu, sum_range]
  have e := card_filter_add_card_filter_not (s := univ.image fun i : Fin 7 => a i) (· % 2 = 0)
  --> e : #({x ∈ image (fun i => a ↑i) univ | x % 2 = 0}) + #({a ∈ image (fun i => a ↑i) univ | ¬a % 2 = 0}) = #(image (fun i => a ↑i) univ)
  simp only [Nat.mod_two_not_eq_zero, card_univ, Fintype.card_fin] at e c
  --> e : … + #({x ∈ image (fun i => a ↑i) univ | x % 2 = 1}) = #(image (fun i => a ↑i) univ)
  --> c : #(image (fun i => a ↑i) univ) = 7
  exact Submodule.smul_mem _ _ (basis_mem ⟨image_subset_iff.2 fun i _ => mem_range.2 (ha i i.2).1, by omega, d, by omega⟩)
theorem pure_wave {M up N} {φ : ℕ → Space → ℝ} {v} (hu : up ≤ N) (hv : v ∈ sector M (· % 2) up (N - up))
    (h : el M 0 (fun p q => ∑ r ∈ range M, spl r p * spl r q) (fun p q r s => -(spl s p * spl r q)) v v = 0) :
    PureSpin up (wave N up M (· % 2) (fun p => φ (p / 2)) v) := by
  obtain ⟨z, hz⟩ : ∃ z, z = ∑ r ∈ range M, ∑ p ∈ range M, spl r p • cre r (ann p v) := ⟨_, rfl⟩
  have zu : ∀ u, dot M z u = ∑ r ∈ range M, ∑ p ∈ range M, spl r p * dot M (ann p v) (ann r u) := fun u => by
    --> u : Vec  ⊢ ((dot M) z) u = ∑ r ∈ range M, ∑ p ∈ range M, spl r p * ((dot M) ((ann p) v)) ((ann r) u)
    simp only [hz, map_sum, LinearMap.sum_apply, map_smul, LinearMap.smul_apply]
    --> ⊢ ∑ x ∈ range M, ∑ x_1 ∈ range M, spl x x_1 • ((dot M) ((cre x) ((ann x_1) v))) u = …
    exact sum_congr rfl fun r hr => by simp only [dot_cre (mem_range.1 hr), smul_eq_mul]
  have z0 : dot M z z = 0 := by
    have : ∀ r ∈ range M, ann r z = ∑ q ∈ range M, spl r q • ann q v - ∑ s ∈ range M, ∑ q ∈ range M, spl s q • cre s (ann r (ann q v)) :=
      fun r hr => by simp [hz, ann_cre, smul_sub, mem_range.1 hr]
    have : ∀ r ∈ range M, ∀ u, dot M u (ann r z) = ∑ q ∈ range M, spl r q * dot M u (ann q v) -
        ∑ s ∈ range M, ∑ q ∈ range M, spl s q * dot M (ann s u) (ann r (ann q v)) := fun r hr u => by
      --> r : ℕ;  hr : r ∈ range M;  u : Vec
      --> ⊢ ((dot M) u) ((ann r) z) = ∑ q ∈ range M, spl r q * ((dot M) u) ((ann q) v) - ∑ s ∈ range M, ∑ q ∈ range M, spl s q * ((dot M) ((ann s) u)) ((ann r) ((ann q) v))
      simp only [this r hr, map_sub, map_sum, map_smul, smul_eq_mul]; congr 1
      --> ⊢ ∑ x ∈ range M, ∑ x_1 ∈ range M, spl x x_1 * ((dot M) u) ((cre x) ((ann r) ((ann x_1) v))) = …
      exact sum_congr rfl fun s hs => sum_congr rfl fun q _ => by rw [dot_comm, dot_cre (mem_range.1 hs), dot_comm]
    rw [zu, sum_congr rfl fun r hr => by simp only [this r hr]; rfl, ← h]; /-> ⊢ ∑ r ∈ range M, ∑ x ∈ range M, spl r x * (∑ q ∈ range M, spl r q * ((dot M) ((ann x) v)) ((ann q) v) - ∑ s ∈ range M, ∑ q ∈ range M, spl s q * ((dot M) ((ann s) ((ann x) v))) ((ann r) ((ann q) v))) = el M 0 (fun p q => ∑ r ∈ range M, spl r p * spl r q) (fun p q r s => -(spl s p * spl r q)) v v -/ tensor [el] []
  have key : ∀ w : Fin N → ℕ → ℝ, ∑ i, dot M (ketW M fun k => if k = i then fun p => ∑ r ∈ range M, spl r p * w k r else w k) v = 0 := fun w => by
    --> w : Fin N → ℕ → ℝ
    --> ⊢ ∑ i, ((dot M) (ketW M fun k => if k = i then fun p => ∑ r ∈ range M, spl r p * w k r else w k)) v = 0
    have : dot M z (ketW M w) = 0 := by
      rw [dot_apply] at z0 ⊢
      --> z0 : ∑ A ∈ (range M).powerset, z A * z A = 0  ⊢ ∑ A ∈ (range M).powerset, z A * ketW M w A = 0
      exact sum_eq_zero fun A hA => by
        --> A : Finset ℕ;  hA : A ∈ (range M).powerset
        rw [mul_self_eq_zero.1 ((sum_eq_zero_iff_of_nonneg fun _ _ => mul_self_nonneg _).1 z0 A hA), zero_mul]
    rw [← LinearMap.sum_apply, ← map_sum, ← lower_ketW, ← this, zu]
    --> ⊢ ((dot M) (∑ r ∈ range M, ∑ p ∈ range M, spl r p • (cre p) ((ann r) (ketW M w)))) v = ∑ r ∈ range M, ∑ p ∈ range M, spl r p * ((dot M) ((ann p) v)) ((ann r) (ketW M w))
    simp only [map_sum, LinearMap.sum_apply, map_smul, LinearMap.smul_apply]
    --> ⊢ ∑ x ∈ range M, ∑ x_1 ∈ range M, spl x x_1 • ((dot M) ((cre x_1) ((ann x) (ketW M w)))) v = …
    exact sum_congr rfl fun r _ => sum_congr rfl fun p hp => by rw [dot_cre (mem_range.1 hp), dot_comm]; /-> r : ℕ;  x✝ : r ∈ range M;  p : ℕ;  hp : p ∈ range M  ⊢ spl r p • ((dot M) ((ann p) v)) ((ann r) (ketW M w)) = spl r p * ((dot M) ((ann p) v)) ((ann r) (ketW M w)) -/ rfl
  intro j hj x
  --> j : Fin N;  hj : up ≤ ↑j;  x : Fin N → Space
  --> ⊢ wave N up M (fun x => x % 2) (fun p => φ (p / 2)) v x = ∑ i with ↑i < up, wave N up M (fun x => x % 2) (fun p => φ (p / 2)) v (x ∘ ⇑(Equiv.swap i j))
  obtain ⟨w, hw⟩ : ∃ w : Fin N → ℕ → ℝ, ∀ k p, w k p = if (p % 2 = 0 ↔ (k.val < up ∨ k = j)) then φ (p / 2) (x k) else 0 := ⟨_, fun _ _ => rfl⟩
  have fl : ∀ k, ∀ p < M, ∑ r ∈ range M, spl r p * w k r = if (¬ p % 2 = 0 ∧ (k.val < up ∨ k = j)) then φ (p / 2) (x k) else 0 := fun k p hp => by
    --> k : Fin N;  p : ℕ;  hp : p < M
    --> ⊢ ∑ r ∈ range M, spl r p * w k r = if ¬p % 2 = 0 ∧ (↑k < up ∨ k = j) then φ (p / 2) (x k) else 0
    rw [sum_eq_single_of_mem (p - 1) (mem_range.2 (by omega)) fun r _ h => by simp [spl, nkd_eq, kd, show r + 1 ≠ p by omega]]
    --> ⊢ spl (p - 1) p * w k (p - 1) = if ¬p % 2 = 0 ∧ (↑k < up ∨ k = j) then φ (p / 2) (x k) else 0
    by_cases e : p % 2 = 0
    --> e : p % 2 = 0
    · have : spl (p - 1) p = 0 := by simp only [spl, nkd_eq, kd]; /-> ⊢ ((if p - 1 + 1 = p then 1 else 0) * if (p - 1) % 2 = 0 then 1 else 0) = 0 -/ split_ifs <;> first | omega | simp
      simp [this, e]
    --> e : ¬p % 2 = 0
    · simp [spl, nkd_eq, kd, hw, show p - 1 + 1 = p by omega, show (p - 1) % 2 = 0 by omega, show (p - 1) / 2 = p / 2 by omega, show p % 2 = 1 by omega]
  have one : ∀ a : Fin N → ℕ, Lists M up (· % 2) a →
      (∑ i, dot M (ketW M fun k => if k = i then fun p => ∑ r ∈ range M, spl r p * w k r else w k) (ket a)) / √(Slater.count N up) =
      slater up (fun i => φ (a i / 2)) x - ∑ i : Fin N with i.val < up, slater up (fun i => φ (a i / 2)) (x ∘ Equiv.swap i j) := fun a ha => by
    --> a : Fin N → ℕ;  ha : CI.Lists M up (fun x => x % 2) a
    --> ⊢ (∑ i, ((dot M) (ketW M fun k => if k = i then fun p => ∑ r ∈ range M, spl r p * w k r else w k)) (ket a)) / √(Slater.count N up) = slater up (fun i => φ (a i / 2)) x - ∑ i with ↑i < up, slater up (fun i => φ (a i / 2)) (x ∘ ⇑(Equiv.swap i j))
    have par : ∀ k, a k % 2 = 0 ↔ k.val < up := fun k => by have := ha.2 k; simp only [] at this; /-> k : Fin N;  this : a k % 2 = if ↑k < up then 0 else 1  ⊢ a k % 2 = 0 ↔ ↑k < up -/ split_ifs at this <;> omega
    simp only [slater, ← sum_div, ← sub_div]; congr 1
    --> ⊢ ∑ i, … = (Matrix.of fun i k => sameSpin up i k * φ (a k / 2) (x i)).det - ∑ i with ↑i < up, (Matrix.of fun i_1 k => sameSpin up i_1 k * φ (a k / 2) ((x ∘ ⇑(Equiv.swap i j)) i_1)).det
    rw [sum_filter, ← Fintype.sum_ite_eq' j fun _ => Matrix.det _, ← sum_sub_distrib]
    --> ⊢ … = ∑ x_1, ((if x_1 = j then … else 0) - if ↑x_1 < up then (Matrix.of fun i k => sameSpin up i k * φ (a k / 2) ((x ∘ ⇑(Equiv.swap x_1 j)) i)).det else 0)
    refine sum_congr rfl fun i _ => ?_
    --> i : Fin N;  x✝ : i ∈ univ
    --> ⊢ … = (if i = j then … else 0) - if ↑i < up then (Matrix.of fun i_1 k => sameSpin up i_1 k * φ (a k / 2) ((x ∘ ⇑(Equiv.swap i j)) i_1)).det else 0
    simp only [dot_ketW _ ha.1, ite_apply, fl _ _ (ha.1 _)]; simp only [hw, par, sameSpin]
    --> ⊢ (Matrix.of fun i_1 k => if i_1 = i then if ¬↑k < up ∧ (↑i_1 < up ∨ i_1 = j) then φ (a k / 2) (x i_1) else 0 else if ↑k < up ↔ ↑i_1 < up ∨ i_1 = j then φ (a k / 2) (x i_1) else 0).det = (if i = j then (Matrix.of fun i k => (if ↑i < up ↔ ↑k < up then 1 else 0) * φ (a k / 2) (x i)).det else 0) - if ↑i < up then (Matrix.of fun i_1 k => (if ↑i_1 < up ↔ ↑k < up then 1 else 0) * …).det else 0
    by_cases e : i = j
    --> e : i = j
    · rw [if_pos e, if_neg (by omega), sub_zero]; congr 1; ext k l; simp only [Matrix.of_apply]; /-> k l : Fin N  ⊢ (if k = i then if ¬↑l < up ∧ (↑k < up ∨ k = j) then φ (a l / 2) (x k) else 0 else if ↑l < up ↔ ↑k < up ∨ k = j then φ (a l / 2) (x k) else 0) = (if ↑k < up ↔ ↑l < up then 1 else 0) * φ (a l / 2) (x k) -/ grind
    --> e : ¬i = j
    rw [if_neg e]; split_ifs with u
    --> u : ↑i < up
    --> ⊢ (Matrix.of fun i_1 k => if i_1 = i then if ¬↑k < up ∧ (↑i_1 < up ∨ i_1 = j) then φ (a k / 2) (x i_1) else 0 else if ↑k < up ↔ ↑i_1 < up ∨ i_1 = j then φ (a k / 2) (x i_1) else 0).det = 0 - (Matrix.of fun i_1 k => (if ↑i_1 < up ↔ ↑k < up then 1 else 0) * φ (a k / 2) ((x ∘ ⇑(Equiv.swap i j)) i_1)).det
    · have := Matrix.det_permute (Equiv.swap i j) (Matrix.of fun k l : Fin N => (if (k.val < up ↔ l.val < up) then 1 else 0) * φ (a l / 2) ((x ∘ Equiv.swap i j) k))
      --> this : ((Matrix.of fun k l => (if ↑k < up ↔ ↑l < up then 1 else 0) * φ (a l / 2) ((x ∘ ⇑(Equiv.swap i j)) k)).submatrix (⇑(Equiv.swap i j)) id).det = ↑↑(Equiv.Perm.sign (Equiv.swap i j)) * (Matrix.of fun k l => (if ↑k < up ↔ ↑l < up then 1 else 0) * φ (a l / 2) ((x ∘ ⇑(Equiv.swap i j)) k)).det
      rw [Equiv.Perm.sign_swap e] at this
      --> this : … = ↑↑(-1) * …
      refine Eq.trans (congrArg _ ?_) (this.trans (by simp))
      --> ⊢ … = (Matrix.of fun k l => (if ↑k < up ↔ ↑l < up then 1 else 0) * φ (a l / 2) ((x ∘ ⇑(Equiv.swap i j)) k)).submatrix (⇑(Equiv.swap i j)) id
      ext k l; simp only [Matrix.of_apply, Matrix.submatrix_apply, id, Function.comp, Equiv.swap_apply_self]; rw [Equiv.swap_apply_def]; /-> k l : Fin N  ⊢ (if k = i then if ¬↑l < up ∧ (↑k < up ∨ k = j) then φ (a l / 2) (x k) else 0 else if ↑l < up ↔ ↑k < up ∨ k = j then φ (a l / 2) (x k) else 0) = (if ↑(if k = i then j else if k = j then i else k) < up ↔ ↑l < up then 1 else 0) * φ (a l / 2) (x k) -/ grind
    --> u : ¬↑i < up
    --> ⊢ (Matrix.of fun i_1 k => if i_1 = i then if ¬↑k < up ∧ (↑i_1 < up ∨ i_1 = j) then φ (a k / 2) (x i_1) else 0 else if ↑k < up ↔ ↑i_1 < up ∨ i_1 = j then φ (a k / 2) (x i_1) else 0).det = 0 - 0
    · rw [sub_zero]; /-> ⊢ (Matrix.of fun i_1 k => if i_1 = i then if ¬↑k < up ∧ (↑i_1 < up ∨ i_1 = j) then φ (a k / 2) (x i_1) else 0 else if ↑k < up ↔ ↑i_1 < up ∨ i_1 = j then φ (a k / 2) (x i_1) else 0).det = 0 -/ exact Matrix.det_eq_zero_of_row_eq_zero i fun l => by simp [e, u]
  have := congrArg (· / √(Slater.count N up)) (key w)
  --> this : (∑ i, ((dot M) (ketW M fun k => if k = i then fun p => ∑ r ∈ range M, spl r p * w k r else w k)) v) / √(Slater.count N up) = 0 / √(Slater.count N up)
  rw [← sum_ket hv (N := N) (by omega)] at this
  --> this : (∑ i, … (∑ A, (v ↑A * ket ⋯.choose ↑A) • ket ⋯.choose)) / √(Slater.count N up) = 0 / √(Slater.count N up)
  simp only [map_sum, map_smul, smul_eq_mul] at this
  --> this : (∑ x, ∑ x_1, v ↑x_1 * ket ⋯.choose ↑x_1 * ((dot M) (ketW M fun k => if k = x then … else w k)) (ket ⋯.choose)) / √(Slater.count N up) = 0 / √(Slater.count N up)
  rw [sum_comm, sum_div, sum_congr rfl fun A _ => by rw [← mul_sum, mul_div_assoc, one _ A.2.choose_spec.1]] at this
  --> this : ∑ A, v ↑A * ket ⋯.choose ↑A * (slater up (fun i => φ (⋯.choose i / 2)) x - ∑ i with ↑i < up, slater up (fun i => φ (⋯.choose i / 2)) (x ∘ ⇑(Equiv.swap i j))) = 0 / √(Slater.count N up)
  simp only [mul_sub, sum_sub_distrib, mul_sum, zero_div, sub_eq_zero] at this
  --> this : ∑ x_1, v ↑x_1 * ket ⋯.choose ↑x_1 * … = ∑ x_1, ∑ i with ↑i < up, v ↑x_1 * ket ⋯.choose ↑x_1 * …
  simp only [wave]; rw [sum_comm]; /-> ⊢ ∑ x_1, v ↑x_1 * ket ⋯.choose ↑x_1 * slater up (fun i => φ (⋯.choose i / 2)) x = ∑ y, ∑ x_1 with ↑x_1 < up, v ↑y * ket ⋯.choose ↑y * slater up (fun i => φ (⋯.choose i / 2)) (x ∘ ⇑(Equiv.swap x_1 j)) -/ exact this

theorem ub_main {M up} {φ : ℕ → Space → ℝ} {v} {E : ℝ} (hu : up ≤ 7) (hφ : Orbitals M φ) (hv : v ∈ sector (2 * M) (· % 2) up (7 - up))
    (h : el (2 * M) 0 (fun p q => ∑ r ∈ range (2 * M), spl r p * spl r q) (fun p q r s => -(spl s p * spl r q)) v v = 0)
    (hE : el (2 * M) (enuc - E) (fun p q => if p % 2 = q % 2 then form₁ vext (φ (p / 2)) (φ (q / 2)) else 0)
      (fun p q r s => (if p % 2 = q % 2 ∧ r % 2 = s % 2 then rep (φ (p / 2) * φ (q / 2)) (φ (r / 2) * φ (s / 2)) else 0) / 2) v v < 0) :
    Regular ((molecule 7 up nuclei).restrict fun ψ => PureSpin up ψ) ∧
      ((molecule 7 up nuclei).restrict fun ψ => PureSpin up ψ).groundEnergy < E := by
  have hb := SpinOrbitals.interleave (φ := fun _ => φ) fun _ _ => hφ
  --> hb : CI.SpinOrbitals (2 * M) (fun x => x % 2) fun p => φ (p / 2)
  have P := pure_wave (φ := φ) hu hv h
  --> P : PureSpin up (wave 7 up (2 * M) (fun x => x % 2) (fun p => φ (p / 2)) v)
  have e1 := element_wave (N := 7) (elements_molecule 7 up nuclei) hb (by omega) hv hv
  have e2 := overlap_wave (N := 7) hb (by omega) hv hv
  --> e2 : ∫ (x : Config 7), wave 7 up (2 * M) (fun x => x % 2) (fun p => φ (p / 2)) v x * wave 7 up (2 * M) (fun x => x % 2) (fun p => φ (p / 2)) v x = ((dot (2 * M)) v) v
  have T := trial_wave (N := 7) (up := up) (v := v) hb
  --> T : Trial (wave 7 up (2 * M) (fun x => x % 2) (fun p => φ (p / 2)) v)
  have A := ((smoothable_pauli up).and (smoothable_spin up)).admits T ⟨pauli_wave, P⟩
  --> A : Admits (fun ψ => Pauli up ψ ∧ ∀ (j : Fin 7), up ≤ ↑j → ∀ (x : Config 7), ψ x = ∑ i with ↑i < up, ψ (x ∘ ⇑(Equiv.swap i j))) (wave 7 up (2 * M) (fun x => x % 2) (fun p => φ (p / 2)) v)
  generalize wave 7 up (2 * M) (· % 2) (fun p => φ (p / 2)) v = ψ at *
  --> ψ : Config 7 → ℝ;  P : PureSpin up ψ
  --> e1 : form (molecule 7 up nuclei) ψ ψ = element (2 * M) (fun x => x % 2) (nuclearRepulsion nuclei) (fun p q => form₁ (fun y => -(List.map (fun n => n.1 / ‖y - n.2‖) nuclei).sum) (φ (p / 2)) (φ (q / 2))) (fun p q r s => ∫ (y : Space) (z : Space), (φ (p / 2) * φ (q / 2)) y * (φ (r / 2) * φ (s / 2)) z / ‖y - z‖) v v
  --> e2 : ∫ (x : Config 7), ψ x * ψ x = ((dot (2 * M)) v) v;  T : Trial ψ;  A : Admits … ψ
  have lt : (molecule 7 up nuclei).energy ψ < E * ∫ x, ψ x ^ 2 := by
    simp only [sq, ← form_self, e1, e2, element, vext_eq, neg_neg, enuc_eq]
    simp only [el, rep, div_mul_eq_mul_div, ← sum_div] at hE
    linarith
  have pos : 0 < ∫ x, ψ x ^ 2 := lt_of_le_of_ne (by positivity) fun k => by
    --> k : 0 = ∫ (x : Config 7), ψ x ^ 2  ⊢ False
    have := (integral_eq_zero_iff_of_nonneg (fun x => sq_nonneg (ψ x)) (by fun_prop)).1 k.symm
    --> this : (fun x => ψ x ^ 2) =ᵐ[volume] 0
    have c : Continuous ψ := T.continuous
    have : ψ = fun _ => 0 := funext fun x => pow_eq_zero_iff two_ne_zero |>.1 (congrFun (((c.pow 2).ae_eq_iff_eq volume continuous_const).1 this) x)
    --> this : ψ = fun x => 0
    simp [this, Particles.energy, kinetic] at lt
  have R := (regular_molecule 7 up nuclei).restrict (P := fun ψ => PureSpin up ψ) A pos fun t f g _ _ a b j hj x => by
    --> t : ℝ;  f g : Config 7 → ℝ;  x✝¹ : Test f;  x✝ : Test g;  a : PureSpin up f;  b : PureSpin up g
    --> j : Fin 7;  hj : up ≤ ↑j;  x : Fin 7 → Space
    --> ⊢ (fun x => t * f x + g x) x = ∑ i with ↑i < up, (fun x => t * f x + g x) (x ∘ ⇑(Equiv.swap i j))
    simp only [sum_add_distrib, ← mul_sum]; /-> ⊢ t * f x + g x = t * ∑ i with ↑i < up, f (x ∘ ⇑(Equiv.swap i j)) + ∑ x_1 with ↑x_1 < up, g (x ∘ ⇑(Equiv.swap x_1 j)) -/ rw [← a j hj x, ← b j hj x]
  --> R : Regular ((molecule 7 up nuclei).restrict fun ψ => PureSpin up ψ)
  exact ⟨R, R.groundEnergy_lt A lt⟩
end QM
end
end

-- Module UBd
def UBd.Facts : Prop :=
  (Numerics.«d_um» ≤ Numerics.«nU») ∧
  (∀ «i» : ℕ, «i» < Numerics.«d_um» → ((0 : ℝ) < (Numerics.«d_uW» «i» «i»))) ∧
  (∀ «d» : ℕ, «d» < Numerics.«d_und» → (∀ «i» : ℕ, «i» < (7 : ℕ) → (((Numerics.«d_ua» «d» «i») < ((2 : ℕ) * Numerics.«d_um»)) ∧ (∀ «j» : ℕ, «j» < «i» → ((Numerics.«d_ua» «d» «j») < (Numerics.«d_ua» «d» «i»)))))) ∧
  (∀ «d» : ℕ, «d» < Numerics.«d_und» → ((Numerics.«d_uup» «d») = (4 : ℕ))) ∧
  ((Numerics.«d_uq» (0 : ℕ)) < (0 : ℝ)) ∧
  ((Numerics.«d_uq» (1 : ℕ)) = (0 : ℝ)) ∧
  True
section
noncomputable section
namespace QM
open Real Finset Numerics CI
theorem d_upper (h0 : UBs.Facts) (h : UBd.Facts) : Regular ((molecule 7 4 nuclei).restrict fun ψ => PureSpin 4 ψ) ∧
      ((molecule 7 4 nuclei).restrict fun ψ => PureSpin 4 ψ).groundEnergy < d_UB := by
  obtain ⟨hm, hW, hs, hu, hE, hS, -⟩ := h
  --> hm : d_um ≤ nU;  hW : ∀ i < d_um, 0 < d_uW i i
  --> hs : ∀ d < d_und, ∀ i < 7, d_ua d i < 2 * d_um ∧ ∀ j < i, d_ua d j < d_ua d i
  --> hu : ∀ d < d_und, d_uup d = 4;  hE : d_uq 0 < 0;  hS : d_uq 1 = 0
  have hN : ∀ r k, d_uN r k < nU := fun r k => Nat.mod_lt _ nU_pos
  have tb := trial_con trial_ug d_uL d_uX d_uN
  --> tb : ∀ (r : ℕ), Trial (con ug d_uL d_uX d_uN r)
  have e2 : ∀ u t, d_u2 u t = _ := fun u t => half h0 (lnr_r (rapid_den trial_ug t)) trial_ug (A := uE t) le_rfl
    (fun _ _ _ _ => uE_eq _ _) d_uL d_uX d_uN (u := u) (fun _ _ => hN _ _) fun _ _ => hN _ _
  --> e2 : ∀ (u t : ℕ), d_u2 u t = rep (den ug t) (den (con ug d_uL d_uX d_uN) u)
  have e4 : ∀ u t, d_u4 u t = _ := fun u t => half h0 (lnr_l (rapid_den tb t)) trial_ug (A := d_u2 t) le_rfl
    (fun _ _ _ _ => e2 _ _) d_uL d_uX d_uN (u := u) (fun _ _ => hN _ _) fun _ _ => hN _ _
  --> e4 : ∀ (u t : ℕ), d_u4 u t = rep (den (con ug d_uL d_uX d_uN) u) (den (con ug d_uL d_uX d_uN) t)
  have eS : ∀ p q, ∫ y, con ug d_uL d_uX d_uN p y * con ug d_uL d_uX d_uN q y = d_uS p q := fun p q => by
    --> p q : ℕ  ⊢ ∫ (y : Space), con ug d_uL d_uX d_uN p y * con ug d_uL d_uX d_uN q y = d_uS p q
    simp only [con, ug]; rw [integral_sum_mul_sum _ _ _ _ (by intros; fun_prop)]; /-> ⊢ ∑ i ∈ range (d_uL p), ∑ j ∈ range (d_uL q), (d_uX p i * ∫ (x : Space), gg (nL + d_uN p i) x * gg (nL + d_uN q j) x) * d_uX q j = d_uS p q -/ simp only [gg_S, d_uS]
  have eH : ∀ p q, form₁ vext (con ug d_uL d_uX d_uN p) (con ug d_uL d_uX d_uN q) = d_uH p q := fun p q => by
    --> p q : ℕ  ⊢ form₁ vext (con ug d_uL d_uX d_uN p) (con ug d_uL d_uX d_uN q) = d_uH p q
    unfold con; rw [form₁_sum_sum weight_vext _ _ _ _ (fun _ _ => trial_ug _) fun _ _ => trial_ug _]; /-> ⊢ ∑ i ∈ range (d_uL p), ∑ j ∈ range (d_uL q), d_uX p i * form₁ vext (ug (d_uN p i)) (ug (d_uN q j)) * d_uX q j = d_uH p q -/ simp only [uH_eq, d_uH]
  generalize con ug d_uL d_uX d_uN = b at *
  --> b : ℕ → Space → ℝ;  tb : ∀ (r : ℕ), Trial (b r)
  --> e2 : ∀ (u t : ℕ), d_u2 u t = rep (den ug t) (den b u)
  --> e4 : ∀ (u t : ℕ), d_u4 u t = rep (den b u) (den b t)
  --> eS : ∀ (p q : ℕ), ∫ (y : Space), b p y * b q y = d_uS p q
  --> eH : ∀ (p q : ℕ), form₁ vext (b p) (b q) = d_uH p q
  have tp := trial_con tb (· + 1) d_uU fun _ k => k
  --> tp : ∀ (r : ℕ), Trial (con b (fun x => x + 1) d_uU (fun x k => k) r)
  have bd : ∀ i < d_um, ∀ j < d_um, (∀ k < uI (ux i j) + 1, k < d_um) ∧ ∀ k < uJ (ux i j) + 1, k < d_um := fun i hi j hj => by
    --> i : ℕ;  hi : i < d_um;  j : ℕ;  hj : j < d_um
    --> ⊢ (∀ k < uI (ux i j) + 1, k < d_um) ∧ ∀ k < uJ (ux i j) + 1, k < d_um
    have := h0.1 i (by omega) j (by omega); /-> this : uI (ux i j) = max i j ∧ uJ (ux i j) = min i j -/ constructor <;> intros <;> omega
  have e6 : ∀ t, ∀ i (hi : i < d_um) j (hj : j < d_um), d_u6 (ux i j) t = _ := fun t i hi j hj => half h0 (lnr_r (rapid_den tb t)) tb (A := d_u4 t) hm
    (fun _ _ _ _ => e4 _ _) (· + 1) d_uU (fun _ k => k) (bd i hi j hj).1 (bd i hi j hj).2
  --> e6 : ∀ (t i : ℕ), i < d_um → ∀ j < d_um, d_u6 (ux i j) t = rep (den b t) (den (con b (fun x => x + 1) d_uU fun x k => k) (ux i j))
  have e8 : ∀ k (hk : k < d_um) l (hl : l < d_um) i (hi : i < d_um) j (hj : j < d_um), d_u8 (ux i j) (ux k l) = _ := fun k hk l hl i hi j hj =>
    half h0 (lnr_l (rapid_den tp (ux k l))) tb (A := d_u6 (ux k l)) hm
    (fun _ _ _ _ => e6 _ k hk l hl) (· + 1) d_uU (fun _ k => k) (bd i hi j hj).1 (bd i hi j hj).2
  --> e8 : ∀ k < d_um, ∀ l < d_um, ∀ i < d_um, ∀ j < d_um, d_u8 (ux i j) (ux k l) = rep (den (con b (fun x => x + 1) d_uU fun x k => k) (ux i j)) (den (con b (fun x => x + 1) d_uU fun x k => k) (ux k l))
  have eh : ∀ i j, form₁ vext (con b (· + 1) d_uU (fun _ k => k) i) (con b (· + 1) d_uU (fun _ k => k) j) = d_uh i j := fun i j => by
    --> i j : ℕ
    --> ⊢ form₁ vext (con b (fun x => x + 1) d_uU (fun x k => k) i) (con b (fun x => x + 1) d_uU (fun x k => k) j) = d_uh i j
    unfold con; rw [form₁_sum_sum weight_vext _ _ _ _ (fun _ _ => tb _) fun _ _ => tb _]; /-> ⊢ ∑ i_1 ∈ range ((fun x => x + 1) i), ∑ j_1 ∈ range ((fun x => x + 1) j), d_uU i i_1 * form₁ vext (b ((fun x k => k) i i_1)) (b ((fun x k => k) j j_1)) * d_uU j j_1 = d_uh i j -/ simp only [eH, d_uh]
  --> eh : ∀ (i j : ℕ), form₁ vext (con b (fun x => x + 1) d_uU (fun x k => k) i) (con b (fun x => x + 1) d_uU (fun x k => k) j) = d_uh i j
  have O := orbitals_of_gramSchmidt (n := d_um) (M := d_um) (U := d_uU) (fun p _ => tb p) d_uS kd d_uW (fun p _ q _ => eS p q)
    (fun j hj i hi => by
      --> j : ℕ;  hj : j < d_um;  i : ℕ;  hi : i ≤ j
      --> ⊢ d_uW i j = ∑ p ∈ range d_um, kd j p * ∑ q ∈ range d_um, d_uS p q * kd i q - ∑ k ∈ range i, d_uW k j * d_uW k i / d_uW k k
      rw [sum_kd (mem_range.2 hj)]; simp only [mul_comm _ (kd _ _)]; /-> ⊢ d_uW i j = ∑ x ∈ range d_um, kd i x * d_uS j x - ∑ k ∈ range i, d_uW k j * d_uW k i / d_uW k k -/ rw [sum_kd (mem_range.2 (by omega)), d_uW])
    (fun i p => by rw [d_uU, nkd_eq]) hW
  --> O : Orbitals d_um (combine d_um b d_uU)
  have z : ∀ i p, i < p → d_uU i p = 0 := fun i => by
    --> i : ℕ  ⊢ ∀ (p : ℕ), i < p → d_uU i p = 0
    induction i using Nat.strong_induction_on with | _ i ih => ?_
    --> ih : ∀ m < i, ∀ (p : ℕ), m < p → d_uU m p = 0
    intro p hp
    --> p : ℕ;  hp : i < p
    rw [d_uU, sum_eq_zero fun k hk => by rw [ih k (mem_range.1 hk) p ((mem_range.1 hk).trans hp), mul_zero], nkd_eq, kd, if_neg hp.ne, sub_self, zero_div]
  have cb : ∀ i < d_um, combine d_um b d_uU i = con b (· + 1) d_uU (fun _ k => k) i := fun i hi => funext fun y =>
    (sum_subset (range_subset_range.2 hi) fun p _ hp => by rw [z i p (by simpa using hp), zero_mul]).symm
  --> cb : ∀ i < d_um, combine d_um b d_uU i = con b (fun x => x + 1) d_uU (fun x k => k) i
  generalize con b (· + 1) d_uU (fun _ k => k) = φ at *
  --> φ : ℕ → Space → ℝ;  tp : ∀ (r : ℕ), Trial (φ r)
  --> e6 : ∀ (t i : ℕ), i < d_um → ∀ j < d_um, d_u6 (ux i j) t = rep (den b t) (den φ (ux i j))
  --> e8 : ∀ k < d_um, ∀ l < d_um, ∀ i < d_um, ∀ j < d_um, d_u8 (ux i j) (ux k l) = rep (den φ (ux i j)) (den φ (ux k l))
  --> eh : ∀ (i j : ℕ), form₁ vext (φ i) (φ j) = d_uh i j;  cb : ∀ i < d_um, combine d_um b d_uU i = φ i
  have srt : ∀ d ∈ range d_und, Srt (2 * d_um) 7 (d_ua d) := fun d hd => hs d (mem_range.1 hd)
  have q : ∀ w, el (2 * d_um) (d_uc0 w) (d_uc1 w) (d_uc2 w) (∑ d ∈ range d_und, d_uv d • kt 7 (d_ua d))
      (∑ d ∈ range d_und, d_uv d • kt 7 (d_ua d)) = d_uq w := fun w => by
    --> w : ℕ
    --> ⊢ el (2 * d_um) (d_uc0 w) (d_uc1 w) (d_uc2 w) (∑ d ∈ range d_und, d_uv d • kt 7 (d_ua d)) (∑ d ∈ range d_und, d_uv d • kt 7 (d_ua d)) = d_uq w
    refine Eq.trans (b := ∑ a ∈ range d_und, d_uv a * ∑ e ∈ range d_und, el (2 * d_um) (d_uc0 w) (d_uc1 w) (d_uc2 w)
      (kt 7 (d_ua a)) (kt 7 (d_ua e)) * d_uv e) (by tensor [el, LinearMap.sum_apply, LinearMap.smul_apply] []) ?_
    --> ⊢ ∑ a ∈ range d_und, d_uv a * ∑ e ∈ range d_und, el (2 * d_um) (d_uc0 w) (d_uc1 w) (d_uc2 w) (kt 7 (d_ua a)) (kt 7 (d_ua e)) * d_uv e = d_uq w
    refine sum_congr rfl fun a ha => congrArg _ (sum_congr rfl fun e he => ?_)
    --> a : ℕ;  ha : a ∈ range d_und;  e : ℕ;  he : e ∈ range d_und
    --> ⊢ … = if 5 ≤ ∑ m ∈ range 7, d_uo (d_ua a m) e then d_uel w a e * d_uv e else 0
    rw [el_kt (srt a ha) (srt e he), ite_mul, zero_mul]; rfl
  refine ub_main (M := d_um) (φ := φ) (v := ∑ d ∈ range d_und, d_uv d • kt 7 (d_ua d)) (by omega)
    ⟨fun i _ => tp i, fun i hi j hj => by rw [← cb i hi, ← cb j hj]; /-> i : ℕ;  hi : i < d_um;  j : ℕ;  hj : j < d_um  ⊢ ∫ (y : Space), combine d_um b d_uU i y * combine d_um b d_uU j y = if i = j then 1 else 0 -/ exact O.overlap i hi j hj⟩
    (Submodule.sum_mem _ fun d hd => Submodule.smul_mem _ _ (kt_sector (srt d hd) (hu d (mem_range.1 hd))))
    (Eq.trans ?_ ((q 1).trans hS)) (lt_of_eq_of_lt ?_ ((q 0).trans_lt hE))
  --> ⊢ el (2 * d_um) 0 (fun p q => ∑ r ∈ range (2 * d_um), spl r p * spl r q) (fun p q r s => -(spl s p * spl r q)) (∑ d ∈ range d_und, d_uv d • kt 7 (d_ua d)) (∑ d ∈ range d_und, d_uv d • kt 7 (d_ua d)) = el (2 * d_um) (d_uc0 1) (d_uc1 1) (d_uc2 1) (∑ d ∈ range d_und, d_uv d • kt 7 (d_ua d)) (∑ d ∈ range d_und, d_uv d • kt 7 (d_ua d))
  · simp only [el, d_uc0, d_uc1, d_uc2, one_ne_zero, if_false]
  have hf : ∀ {p}, p ∈ range (2 * d_um) → p / 2 < d_um := fun hp => by have := mem_range.1 hp; /-> p✝ : ℕ;  hp : p✝ ∈ range (2 * d_um);  this : p✝ < 2 * d_um  ⊢ p✝ / 2 < d_um -/ omega
  simp only [el, d_uc0, d_uc1, d_uc2, if_true, eh]
  refine congrArg _ (sum_congr rfl fun p hp => sum_congr rfl fun q hq => sum_congr rfl fun r hr => sum_congr rfl fun s hs => ?_)
  --> p : ℕ;  hp : p ∈ range (2 * d_um);  q : ℕ;  hq : q ∈ range (2 * d_um);  r : ℕ
  --> hr : r ∈ range (2 * d_um);  s : ℕ;  hs : s ∈ range (2 * d_um)  ⊢ (long)
  rw [e8 _ (hf hr) _ (hf hs) _ (hf hp) _ (hf hq), den_ux h0 _ ((hf hr).trans_le hm) ((hf hs).trans_le hm),
    den_ux h0 _ ((hf hp).trans_le hm) ((hf hq).trans_le hm)]
end QM
end
end

-- Module UBq
def UBq.Facts : Prop :=
  (Numerics.«q_um» ≤ Numerics.«nU») ∧
  (∀ «i» : ℕ, «i» < Numerics.«q_um» → ((0 : ℝ) < (Numerics.«q_uW» «i» «i»))) ∧
  (∀ «d» : ℕ, «d» < Numerics.«q_und» → (∀ «i» : ℕ, «i» < (7 : ℕ) → (((Numerics.«q_ua» «d» «i») < ((2 : ℕ) * Numerics.«q_um»)) ∧ (∀ «j» : ℕ, «j» < «i» → ((Numerics.«q_ua» «d» «j») < (Numerics.«q_ua» «d» «i»)))))) ∧
  (∀ «d» : ℕ, «d» < Numerics.«q_und» → ((Numerics.«q_uup» «d») = (5 : ℕ))) ∧
  ((Numerics.«q_uq» (0 : ℕ)) < (0 : ℝ)) ∧
  ((Numerics.«q_uq» (1 : ℕ)) = (0 : ℝ)) ∧
  True
section
noncomputable section
namespace QM
open Real Finset Numerics CI
theorem q_upper (h0 : UBs.Facts) (h : UBq.Facts) : Regular ((molecule 7 5 nuclei).restrict fun ψ => PureSpin 5 ψ) ∧
      ((molecule 7 5 nuclei).restrict fun ψ => PureSpin 5 ψ).groundEnergy < q_UB := by
  obtain ⟨hm, hW, hs, hu, hE, hS, -⟩ := h
  --> hm : q_um ≤ nU;  hW : ∀ i < q_um, 0 < q_uW i i
  --> hs : ∀ d < q_und, ∀ i < 7, q_ua d i < 2 * q_um ∧ ∀ j < i, q_ua d j < q_ua d i
  --> hu : ∀ d < q_und, q_uup d = 5;  hE : q_uq 0 < 0;  hS : q_uq 1 = 0
  have hN : ∀ r k, q_uN r k < nU := fun r k => Nat.mod_lt _ nU_pos
  have tb := trial_con trial_ug q_uL q_uX q_uN
  --> tb : ∀ (r : ℕ), Trial (con ug q_uL q_uX q_uN r)
  have e2 : ∀ u t, q_u2 u t = _ := fun u t => half h0 (lnr_r (rapid_den trial_ug t)) trial_ug (A := uE t) le_rfl
    (fun _ _ _ _ => uE_eq _ _) q_uL q_uX q_uN (u := u) (fun _ _ => hN _ _) fun _ _ => hN _ _
  --> e2 : ∀ (u t : ℕ), q_u2 u t = rep (den ug t) (den (con ug q_uL q_uX q_uN) u)
  have e4 : ∀ u t, q_u4 u t = _ := fun u t => half h0 (lnr_l (rapid_den tb t)) trial_ug (A := q_u2 t) le_rfl
    (fun _ _ _ _ => e2 _ _) q_uL q_uX q_uN (u := u) (fun _ _ => hN _ _) fun _ _ => hN _ _
  --> e4 : ∀ (u t : ℕ), q_u4 u t = rep (den (con ug q_uL q_uX q_uN) u) (den (con ug q_uL q_uX q_uN) t)
  have eS : ∀ p q, ∫ y, con ug q_uL q_uX q_uN p y * con ug q_uL q_uX q_uN q y = q_uS p q := fun p q => by
    --> p q : ℕ  ⊢ ∫ (y : Space), con ug q_uL q_uX q_uN p y * con ug q_uL q_uX q_uN q y = q_uS p q
    simp only [con, ug]; rw [integral_sum_mul_sum _ _ _ _ (by intros; fun_prop)]; /-> ⊢ ∑ i ∈ range (q_uL p), ∑ j ∈ range (q_uL q), (q_uX p i * ∫ (x : Space), gg (nL + q_uN p i) x * gg (nL + q_uN q j) x) * q_uX q j = q_uS p q -/ simp only [gg_S, q_uS]
  have eH : ∀ p q, form₁ vext (con ug q_uL q_uX q_uN p) (con ug q_uL q_uX q_uN q) = q_uH p q := fun p q => by
    --> p q : ℕ  ⊢ form₁ vext (con ug q_uL q_uX q_uN p) (con ug q_uL q_uX q_uN q) = q_uH p q
    unfold con; rw [form₁_sum_sum weight_vext _ _ _ _ (fun _ _ => trial_ug _) fun _ _ => trial_ug _]; /-> ⊢ ∑ i ∈ range (q_uL p), ∑ j ∈ range (q_uL q), q_uX p i * form₁ vext (ug (q_uN p i)) (ug (q_uN q j)) * q_uX q j = q_uH p q -/ simp only [uH_eq, q_uH]
  generalize con ug q_uL q_uX q_uN = b at *
  --> b : ℕ → Space → ℝ;  tb : ∀ (r : ℕ), Trial (b r)
  --> e2 : ∀ (u t : ℕ), q_u2 u t = rep (den ug t) (den b u)
  --> e4 : ∀ (u t : ℕ), q_u4 u t = rep (den b u) (den b t)
  --> eS : ∀ (p q : ℕ), ∫ (y : Space), b p y * b q y = q_uS p q
  --> eH : ∀ (p q : ℕ), form₁ vext (b p) (b q) = q_uH p q
  have tp := trial_con tb (· + 1) q_uU fun _ k => k
  --> tp : ∀ (r : ℕ), Trial (con b (fun x => x + 1) q_uU (fun x k => k) r)
  have bd : ∀ i < q_um, ∀ j < q_um, (∀ k < uI (ux i j) + 1, k < q_um) ∧ ∀ k < uJ (ux i j) + 1, k < q_um := fun i hi j hj => by
    --> i : ℕ;  hi : i < q_um;  j : ℕ;  hj : j < q_um
    --> ⊢ (∀ k < uI (ux i j) + 1, k < q_um) ∧ ∀ k < uJ (ux i j) + 1, k < q_um
    have := h0.1 i (by omega) j (by omega); constructor <;> intros <;> omega
  have e6 : ∀ t, ∀ i (hi : i < q_um) j (hj : j < q_um), q_u6 (ux i j) t = _ := fun t i hi j hj => half h0 (lnr_r (rapid_den tb t)) tb (A := q_u4 t) hm
    (fun _ _ _ _ => e4 _ _) (· + 1) q_uU (fun _ k => k) (bd i hi j hj).1 (bd i hi j hj).2
  --> e6 : ∀ (t i : ℕ), i < q_um → ∀ j < q_um, q_u6 (ux i j) t = rep (den b t) (den (con b (fun x => x + 1) q_uU fun x k => k) (ux i j))
  have e8 : ∀ k (hk : k < q_um) l (hl : l < q_um) i (hi : i < q_um) j (hj : j < q_um), q_u8 (ux i j) (ux k l) = _ := fun k hk l hl i hi j hj =>
    half h0 (lnr_l (rapid_den tp (ux k l))) tb (A := q_u6 (ux k l)) hm
    (fun _ _ _ _ => e6 _ k hk l hl) (· + 1) q_uU (fun _ k => k) (bd i hi j hj).1 (bd i hi j hj).2
  --> e8 : ∀ k < q_um, ∀ l < q_um, ∀ i < q_um, ∀ j < q_um, q_u8 (ux i j) (ux k l) = rep (den (con b (fun x => x + 1) q_uU fun x k => k) (ux i j)) (den (con b (fun x => x + 1) q_uU fun x k => k) (ux k l))
  have eh : ∀ i j, form₁ vext (con b (· + 1) q_uU (fun _ k => k) i) (con b (· + 1) q_uU (fun _ k => k) j) = q_uh i j := fun i j => by
    --> i j : ℕ
    --> ⊢ form₁ vext (con b (fun x => x + 1) q_uU (fun x k => k) i) (con b (fun x => x + 1) q_uU (fun x k => k) j) = q_uh i j
    unfold con; rw [form₁_sum_sum weight_vext _ _ _ _ (fun _ _ => tb _) fun _ _ => tb _]; /-> ⊢ ∑ i_1 ∈ range ((fun x => x + 1) i), ∑ j_1 ∈ range ((fun x => x + 1) j), q_uU i i_1 * form₁ vext (b ((fun x k => k) i i_1)) (b ((fun x k => k) j j_1)) * q_uU j j_1 = q_uh i j -/ simp only [eH, q_uh]
  --> eh : ∀ (i j : ℕ), form₁ vext (con b (fun x => x + 1) q_uU (fun x k => k) i) (con b (fun x => x + 1) q_uU (fun x k => k) j) = q_uh i j
  have O := orbitals_of_gramSchmidt (n := q_um) (M := q_um) (U := q_uU) (fun p _ => tb p) q_uS kd q_uW (fun p _ q _ => eS p q)
    (fun j hj i hi => by
      --> j : ℕ;  hj : j < q_um;  i : ℕ;  hi : i ≤ j
      --> ⊢ q_uW i j = ∑ p ∈ range q_um, kd j p * ∑ q ∈ range q_um, q_uS p q * kd i q - ∑ k ∈ range i, q_uW k j * q_uW k i / q_uW k k
      rw [sum_kd (mem_range.2 hj)]; simp only [mul_comm _ (kd _ _)]; /-> ⊢ q_uW i j = ∑ x ∈ range q_um, kd i x * q_uS j x - ∑ k ∈ range i, q_uW k j * q_uW k i / q_uW k k -/ rw [sum_kd (mem_range.2 (by omega)), q_uW])
    (fun i p => by rw [q_uU, nkd_eq]) hW
  --> O : Orbitals q_um (combine q_um b q_uU)
  have z : ∀ i p, i < p → q_uU i p = 0 := fun i => by
    --> i : ℕ  ⊢ ∀ (p : ℕ), i < p → q_uU i p = 0
    induction i using Nat.strong_induction_on with | _ i ih => ?_
    --> ih : ∀ m < i, ∀ (p : ℕ), m < p → q_uU m p = 0
    intro p hp
    --> p : ℕ;  hp : i < p
    rw [q_uU, sum_eq_zero fun k hk => by rw [ih k (mem_range.1 hk) p ((mem_range.1 hk).trans hp), mul_zero], nkd_eq, kd, if_neg hp.ne, sub_self, zero_div]
  have cb : ∀ i < q_um, combine q_um b q_uU i = con b (· + 1) q_uU (fun _ k => k) i := fun i hi => funext fun y =>
    (sum_subset (range_subset_range.2 hi) fun p _ hp => by rw [z i p (by simpa using hp), zero_mul]).symm
  --> cb : ∀ i < q_um, combine q_um b q_uU i = con b (fun x => x + 1) q_uU (fun x k => k) i
  generalize con b (· + 1) q_uU (fun _ k => k) = φ at *
  --> φ : ℕ → Space → ℝ;  tp : ∀ (r : ℕ), Trial (φ r)
  --> e6 : ∀ (t i : ℕ), i < q_um → ∀ j < q_um, q_u6 (ux i j) t = rep (den b t) (den φ (ux i j))
  --> e8 : ∀ k < q_um, ∀ l < q_um, ∀ i < q_um, ∀ j < q_um, q_u8 (ux i j) (ux k l) = rep (den φ (ux i j)) (den φ (ux k l))
  --> eh : ∀ (i j : ℕ), form₁ vext (φ i) (φ j) = q_uh i j;  cb : ∀ i < q_um, combine q_um b q_uU i = φ i
  have srt : ∀ d ∈ range q_und, Srt (2 * q_um) 7 (q_ua d) := fun d hd => hs d (mem_range.1 hd)
  have q : ∀ w, el (2 * q_um) (q_uc0 w) (q_uc1 w) (q_uc2 w) (∑ d ∈ range q_und, q_uv d • kt 7 (q_ua d))
      (∑ d ∈ range q_und, q_uv d • kt 7 (q_ua d)) = q_uq w := fun w => by
    --> w : ℕ
    --> ⊢ el (2 * q_um) (q_uc0 w) (q_uc1 w) (q_uc2 w) (∑ d ∈ range q_und, q_uv d • kt 7 (q_ua d)) (∑ d ∈ range q_und, q_uv d • kt 7 (q_ua d)) = q_uq w
    refine Eq.trans (b := ∑ a ∈ range q_und, q_uv a * ∑ e ∈ range q_und, el (2 * q_um) (q_uc0 w) (q_uc1 w) (q_uc2 w)
      (kt 7 (q_ua a)) (kt 7 (q_ua e)) * q_uv e) (by tensor [el, LinearMap.sum_apply, LinearMap.smul_apply] []) ?_
    --> ⊢ ∑ a ∈ range q_und, q_uv a * ∑ e ∈ range q_und, el (2 * q_um) (q_uc0 w) (q_uc1 w) (q_uc2 w) (kt 7 (q_ua a)) (kt 7 (q_ua e)) * q_uv e = q_uq w
    refine sum_congr rfl fun a ha => congrArg _ (sum_congr rfl fun e he => ?_)
    --> a : ℕ;  ha : a ∈ range q_und;  e : ℕ;  he : e ∈ range q_und
    --> ⊢ … = if 5 ≤ ∑ m ∈ range 7, q_uo (q_ua a m) e then q_uel w a e * q_uv e else 0
    rw [el_kt (srt a ha) (srt e he), ite_mul, zero_mul]; rfl
  refine ub_main (M := q_um) (φ := φ) (v := ∑ d ∈ range q_und, q_uv d • kt 7 (q_ua d)) (by omega)
    ⟨fun i _ => tp i, fun i hi j hj => by rw [← cb i hi, ← cb j hj]; /-> i : ℕ;  hi : i < q_um;  j : ℕ;  hj : j < q_um  ⊢ ∫ (y : Space), combine q_um b q_uU i y * combine q_um b q_uU j y = if i = j then 1 else 0 -/ exact O.overlap i hi j hj⟩
    (Submodule.sum_mem _ fun d hd => Submodule.smul_mem _ _ (kt_sector (srt d hd) (hu d (mem_range.1 hd))))
    (Eq.trans ?_ ((q 1).trans hS)) (lt_of_eq_of_lt ?_ ((q 0).trans_lt hE))
  --> ⊢ el (2 * q_um) 0 (fun p q => ∑ r ∈ range (2 * q_um), spl r p * spl r q) (fun p q r s => -(spl s p * spl r q)) (∑ d ∈ range q_und, q_uv d • kt 7 (q_ua d)) (∑ d ∈ range q_und, q_uv d • kt 7 (q_ua d)) = el (2 * q_um) (q_uc0 1) (q_uc1 1) (q_uc2 1) (∑ d ∈ range q_und, q_uv d • kt 7 (q_ua d)) (∑ d ∈ range q_und, q_uv d • kt 7 (q_ua d))
  · simp only [el, q_uc0, q_uc1, q_uc2, one_ne_zero, if_false]
  have hf : ∀ {p}, p ∈ range (2 * q_um) → p / 2 < q_um := fun hp => by have := mem_range.1 hp; /-> p✝ : ℕ;  hp : p✝ ∈ range (2 * q_um);  this : p✝ < 2 * q_um  ⊢ p✝ / 2 < q_um -/ omega
  simp only [el, q_uc0, q_uc1, q_uc2, if_true, eh]
  refine congrArg _ (sum_congr rfl fun p hp => sum_congr rfl fun q hq => sum_congr rfl fun r hr => sum_congr rfl fun s hs => ?_)
  --> p : ℕ;  hp : p ∈ range (2 * q_um);  q : ℕ;  hq : q ∈ range (2 * q_um);  r : ℕ
  --> hr : r ∈ range (2 * q_um);  s : ℕ;  hs : s ∈ range (2 * q_um)  ⊢ (long)
  rw [e8 _ (hf hr) _ (hf hs) _ (hf hp) _ (hf hq), den_ux h0 _ ((hf hr).trans_le hm) ((hf hs).trans_le hm),
    den_ux h0 _ ((hf hp).trans_le hm) ((hf hq).trans_le hm)]
end QM
end
end

-- Module CAR
section
noncomputable section
namespace QM
open Finset
open Numerics (psd)
open scoped RealInnerProductSpace
variable {H : Type*} [SeminormedAddCommGroup H] [InnerProductSpace ℝ H]

macro "Σ[" is:ident+ ":" n:term "]" f:term:67 : term =>
  is.foldrM (fun i f => `(Finset.sum (Finset.range $n) fun $i:ident => $f)) f
macro "∀[" is:ident+ ":" n:term "]" f:term : term =>
  is.foldrM (fun i f => `(∀ $i:ident : ℕ, $i ∈ Finset.range $n → $f)) f
macro "Nm[" v:term "]" : term => `(inner ℝ $v $v)

open Lean Meta in
/-- Visits the body of a sum only once. -/
simproc_decl sumS (Finset.sum _ _) := fun e => do
  let_expr Finset.sum ι T inst s f := e | return .continue
  let r : Simp.Result ← withLocalDeclD (if f.isLambda then f.bindingName! else `x) ι fun x => do
    let th := mkAppN (mkConst ``Finset.sum_congr e.getAppFn.constLevels!) #[ι, T, s, s, inst, f]
    let rf ← mkEqRefl s
    let ty := (← inferType (mkApp2 th f rf)).bindingDomain!.bindingBody!.bindingDomain!.instantiate1 x
    withLocalDeclD `hx ty fun hx => Simp.withNewLemmas #[hx] do
      let b := f.beta #[x]
      let q ← Simp.simp b
      if q.expr == b then return {expr := e}
      let g ← mkLambdaFVars #[x] q.expr
      return {expr := mkApp e.appFn! g, proof? := some (mkApp3 th g rf (← mkLambdaFVars #[x, hx] (← q.getProof)))}
  match ← Simp.post r.expr with
  | .visit x | .continue (some x) => if x.expr == r.expr then return .done r else return .visit (← r.mkEqTrans x)
  | .done x => return .done (← r.mkEqTrans x)
  | .continue none => return .done r
macro_rules | `(tactic| spush [$ts,*]) => `(tactic| try simp (maxSteps := 10000000) only [↓sumS, add_mul, mul_add, sub_mul, mul_sub, neg_mul, mul_neg, Finset.sum_add_distrib,
    Finset.sum_sub_distrib, Finset.sum_neg_distrib, Finset.sum_mul, Finset.mul_sum, inner_add_left, inner_add_right,
    inner_sub_left, inner_sub_right, inner_neg_left, inner_neg_right, sum_inner, inner_sum, real_inner_smul_left,
    real_inner_smul_right, div_eq_mul_inv, pow_two, map_sum, map_smul, map_add, map_sub, map_neg, smul_eq_mul,
    Finset.sum_product, mul_zero, zero_mul, Finset.sum_const_zero, inner_zero_left, inner_zero_right, map_zero,
    LinearMap.sum_apply, LinearMap.smul_apply, LinearMap.add_apply, LinearMap.sub_apply, $ts,*])
def dl (i j : ℕ) (x : ℝ) : ℝ := if i = j then x else 0
def ms (m k : ℕ) (x : ℝ) : ℝ := if k < m then x else 0
section
variable (i j : ℕ) (x y : ℝ) (s : Finset ℕ) (f : ℕ → ℝ)
theorem kd_dl : kd i j = dl i j 1 := rfl
theorem ite_dl : (if i = j then x else 0) = dl i j x := rfl
theorem ite_ms : (if i < j then x else 0) = ms j i x := rfl
theorem dl_self : dl i i x = x := by simp [dl]
theorem dl_mul : dl i j x * y = dl i j (x*y) := by simp [dl]
theorem mul_dl : y * dl i j x = dl i j (y*x) := by simp [dl]
theorem ms_mul : ms i j x * y = ms i j (x*y) := by simp [ms]
theorem mul_ms : y * ms i j x = ms i j (y*x) := by simp [ms]
theorem sum_dl0 : ∑ k ∈ s, dl i j (f k) = dl i j (∑ k ∈ s, f k) := by simp [dl]
theorem sum_ms0 : ∑ k ∈ s, ms i j (f k) = ms i j (∑ k ∈ s, f k) := by simp [ms]
theorem sum_dl1 (h : i ∈ s) : ∑ k ∈ s, dl i k (f k) = f i := by simp [dl, h]
theorem sum_dl2 (h : i ∈ s) : ∑ k ∈ s, dl k i (f k) = f i := by simp [dl, h]
end
theorem sum_ms {m M : ℕ} (h : m ≤ M) (f : ℕ → ℝ) : Σ[k:M] ms m k (f k) = Σ[k:m] f k := by
  simp only [ms]; rw [← sum_filter]; congr 1; ext; simp; /-> ⊢ a✝ < m → a✝ < M -/ omega
macro "dsum" "[" l:Lean.Parser.Tactic.simpLemma,* "]" : tactic => `(tactic| (
  try simp only [↓sumS, kd_dl, ite_dl, ite_ms]
  try spush []
  simp +contextual (maxSteps := 10000000) only [↓sumS, dl_self, dl_mul, mul_dl, ms_mul, mul_ms, sum_dl0, sum_ms0, sum_dl1, sum_dl2, one_mul, mul_one, $l,*]))
macro "sle" : tactic => `(tactic| repeat (with_reducible refine Finset.sum_le_sum fun _ _ => ?_))
macro "seq" : tactic => `(tactic| repeat (with_reducible refine Finset.sum_congr rfl fun _ _ => ?_))
macro "spos" : tactic => `(tactic| ((repeat (with_reducible refine Finset.sum_nonneg fun _ _ => ?_)); try exact real_inner_self_nonneg))
theorem rle {m M p : ℕ} (h : m ≤ M) (hp : p ∈ range m) : p ∈ range M := range_mono h hp

abbrev Ops (H : Type*) [SeminormedAddCommGroup H] [InnerProductSpace ℝ H] := ℕ → ℕ → H →ₗ[ℝ] H
abbrev T1 := ℕ → ℝ
abbrev T2 := ℕ → T1
abbrev T3 := ℕ → T2
abbrev T4 := ℕ → T3
abbrev T5 := ℕ → T4
abbrev T6 := ℕ → T5

structure CAR (M : ℕ) (a c : Ops H) : Prop where
  ca : ∀ s p u v, ⟪c s p u, v⟫ = ⟪u, a s p v⟫
  aa : ∀ s p t q v, a s p (a t q v) = - a t q (a s p v)
  cc : ∀ s p t q v, c s p (c t q v) = - c t q (c s p v)
  ac : ∀ {p q}, p ∈ range M → q ∈ range M → ∀ s t v, a s p (c t q v) = (kd s t * kd p q) • v - c t q (a s p v)

def ev1 (M : ℕ) (a : Ops H) (h : T3) (v : H) : ℝ := Σ[s:2] Σ[p q:M] h s p q * ⟪a s p v, a s q v⟫
def ev2 (M : ℕ) (a : Ops H) (h : T6) (v : H) : ℝ :=
  Σ[s t:2] Σ[p q r u:M] h s t p q r u * ⟪a t q (a s p v), a t u (a s r v)⟫
def ev (M : ℕ) (a : Ops H) (h0 : ℝ) (h1 : T3) (h2 : T6) (v : H) : ℝ := h0 * Nm[v] + ev1 M a h1 v + ev2 M a h2 v
def NP (M : ℕ) (a c : Ops H) (s : ℕ) : H →ₗ[ℝ] H := Σ[p:M] c s p ∘ₗ a s p
def lc (n : ℕ) (b : ℕ → H →ₗ[ℝ] H) (x : T1) : H →ₗ[ℝ] H := Σ[p:n] x p • b p
def Eig (A : ℕ → H →ₗ[ℝ] H) (N : T1) (v : H) : Prop := ∀[s:2] A s v = N s • v
def Low (A : ℕ → H →ₗ[ℝ] H) (t : ℕ) (f : H →ₗ[ℝ] H) : Prop := ∀ s v, A s (f v) = f (A s v) - kd s t • f v
def Null (v : H) : Prop := ∀ u : H, ⟪u, v⟫ = 0
def sv (k : ℕ × ℕ) (s : ℕ) : ℝ := ((if s = 0 then k.1 else k.2 : ℕ) : ℝ)

structure PQ (M n : ℕ) (SP SQ P : T2) (a c b d an : Ops H) (num : ℕ → H →ₗ[ℝ] H) : Prop extends CAR M a c where
  db : ∀ s i u v, ⟪d s i u, v⟫ = ⟪u, b s i v⟫
  ba : ∀ s i t p v, b s i (a t p v) = - a t p (b s i v)
  bc : ∀ {p}, p ∈ range M → ∀ s i t v, b s i (c t p v) = - c t p (b s i v)
  bd : ∀ s i t j v, b s i (d t j v) = (kd s t * SQ i j) • v - d t j (b s i v)
  na : ∀ t p, Low num t (a t p)
  nb : ∀ t p, Low num t (b t p)
  nc : ∀ s t p v, num s (c t p v) = c t p (num s v) + kd s t • c t p v
  han : ∀ s i v, an s i v = b s i v + Σ[p:M] SP i p • a s p v
  haP : ∀ s p v, a s p v = Σ[i:n] P p i • an s i v
  ana : ∀ s i t p v, an s i (a t p v) = - a t p (an s i v)
  anan : ∀ s i t p v, an s i (an t p v) = - an t p (an s i v)
  bes : ∀ s v (k : ℕ) (E : T2), (∀ x : T1, qf n SQ (fun i => Σ[j:k] E j i * x j) ≤ Σ[j:k] x j ^ 2) →
    Σ[j:k] Nm[Σ[i:n] E j i • b s i v] + Σ[p:M] Nm[a s p v] ≤ ⟪v, num s v⟫

variable {M : ℕ} {a c : Ops H}
theorem NP_apply (s : ℕ) (v : H) : NP M a c s v = Σ[p:M] c s p (a s p v) := by simp [NP]
theorem lc_apply (b : ℕ → H →ₗ[ℝ] H) (x : T1) (v : H) : lc M b x v = Σ[p:M] x p • b p v := by simp [lc]
theorem Eig.low {A : ℕ → H →ₗ[ℝ] H} {N v t f} (h : Eig A N v) (l : Low A t f) : Eig A (fun s => N s - kd s t) (f v) :=
  fun s hs => by rw [l, h s hs, map_smul, sub_smul]
namespace CAR
variable (h : CAR M a c)
include h
theorem ca' (s p u v) : ⟪u, c s p v⟫ = ⟪a s p u, v⟫ := by rw [real_inner_comm, h.ca, real_inner_comm]
theorem a0 (s p v) : a s p (a s p v) = 0 := by
  linear_combination (norm := module) (1/2 : ℝ) • h.aa s p s p v
theorem cc1 {p q} (hp : p ∈ range M) (hq : q ∈ range M) (s t u v) :
    ⟪c s p u, c t q v⟫ = kd s t * kd p q * ⟪u, v⟫ - ⟪a t q u, a s p v⟫ := by
  rw [h.ca, h.ac hp hq, inner_sub_right, real_inner_smul_right, h.ca']
theorem cc2 {k l K L} (hk : k ∈ range M) (hl : l ∈ range M) (hK : K ∈ range M) (hL : L ∈ range M) (s t T x y) :
    ⟪c s k (c t l x), c s K (c T L y)⟫ = (kd k K*kd t T*kd l L - kd s t*kd K l*kd s T*kd k L)*⟪x,y⟫
    - kd k K*⟪a T L x, a t l y⟫ + kd s t*kd K l*⟪a T L x, a s k y⟫ + kd s T*kd k L*⟪a s K x, a t l y⟫
    - kd t T*kd l L*⟪a s K x, a s k y⟫ + ⟪a T L (a s K x), a t l (a s k y)⟫ := by
  rw [h.cc1 hk hK, h.ac hK hl, h.ac hk hL]
  --> ⊢ kd s s * kd k K * ⟪(c t l) x, (c T L) y⟫ - ⟪(kd s t * kd K l) • x - (c t l) ((a s K) x), (kd s T * kd k L) • y - (c T L) ((a s k) y)⟫ = …
  simp only [inner_sub_left, inner_sub_right, real_inner_smul_left, real_inner_smul_right, h.cc1 hl hL, kd_self]
  rw [h.ca, h.ca']; ring
theorem lc_cc (s) (k : T1) (u v) : ⟪lc M (c s) k u, lc M (c s) k v⟫ = (Σ[p:M] k p*k p) * ⟪u,v⟫ - ⟪lc M (a s) k u, lc M (a s) k v⟫ := by
  spush [lc_apply]
  --> ⊢ ∑ i ∈ range M, ∑ i_1 ∈ range M, k i * (k i_1 * ⟪(c s i_1) u, (c s i) v⟫) = ∑ i ∈ range M, k i * k i * ⟪u, v⟫ - ∑ i ∈ range M, ∑ i_1 ∈ range M, k i * (k i_1 * ⟪(a s i_1) u, (a s i) v⟫)
  simp +contextual only [h.cc1]
  --> ⊢ ∑ x ∈ range M, ∑ x_1 ∈ range M, k x * (k x_1 * (kd s s * kd x_1 x * ⟪u, v⟫ - ⟪(a s x) u, (a s x_1) v⟫)) = …
  dsum []; /-> ⊢ ∑ x ∈ range M, k x * (k x * ⟪u, v⟫) - ∑ x ∈ range M, ∑ x_1 ∈ range M, k x * (k x_1 * ⟪(a s x) u, (a s x_1) v⟫) = … -/ tensor [] []
theorem NP_inner (s u v) : ⟪u, NP M a c s v⟫ = Σ[p:M] ⟪a s p u, a s p v⟫ := by
  simp only [NP_apply, inner_sum, h.ca']
theorem NP_a {q} (hq : q ∈ range M) (t) : Low (NP M a c) t (a t q) := fun s v => by
  --> ⊢ (NP M a c s) ((a t q) v) = (a t q) ((NP M a c s) v) - kd s t • (a t q) v
  simp +contextual only [NP_apply, map_sum, h.ac hq, sum_sub_distrib, mul_smul, ← smul_sum, sum_kd_smul hq]
  --> ⊢ ∑ p ∈ range M, (c s p) ((a s p) ((a t q) v)) = kd t s • (a s q) v - ∑ x ∈ range M, (c s x) ((a t q) ((a s x) v)) - kd s t • (a t q) v
  simp only [h.aa t q s, map_neg, sum_neg_distrib]
  --> ⊢ … = kd t s • (a s q) v - -∑ p ∈ range M, (c s p) ((a s p) ((a t q) v)) - kd s t • (a t q) v
  by_cases e : s = t
  --> e : s = t
  · subst e; /-> ⊢ ∑ p ∈ range M, (c s p) ((a s p) ((a s q) v)) = kd s s • (a s q) v - -∑ p ∈ range M, (c s p) ((a s p) ((a s q) v)) - kd s s • (a s q) v -/ abel
  --> e : ¬s = t
  · simp [kd, e, Ne.symm e]
theorem NP_c {q} (hq : q ∈ range M) (s t v) : NP M a c s (c t q v) = c t q (NP M a c s v) + kd s t • c t q v := by
  simp +contextual only [NP_apply, map_sum, fun p hp => h.ac (p := p) hp hq, map_sub, map_smul, kd_comm _ q, sum_sub_distrib, mul_smul, ← smul_sum, sum_kd_smul hq]
  --> ⊢ kd s t • (c s q) v - ∑ x ∈ range M, (c s x) ((c t q) ((a s x) v)) = ∑ x ∈ range M, (c t q) ((c s x) ((a s x) v)) + kd s t • (c t q) v
  simp only [h.cc t q s, map_neg, sum_neg_distrib]
  --> ⊢ … = -∑ x ∈ range M, (c s x) ((c t q) ((a s x) v)) + kd s t • (c t q) v
  by_cases e : s = t
  --> e : s = t
  · subst e; /-> ⊢ kd s s • (c s q) v - ∑ x ∈ range M, (c s x) ((c s q) ((a s x) v)) = -∑ x ∈ range M, (c s x) ((c s q) ((a s x) v)) + kd s s • (c s q) v -/ abel
  --> e : ¬s = t
  · simp [kd, e]
end CAR
end QM
end
end

-- Module Sec
section
noncomputable section
namespace QM
open Finset
open Numerics (psd)
open scoped RealInnerProductSpace
variable {H : Type*} [SeminormedAddCommGroup H] [InnerProductSpace ℝ H]
variable {M n m : ℕ} {SP SQ P : T2} {a c b d an : Ops H} {num : ℕ → H →ₗ[ℝ] H}
set_option maxHeartbeats 2000000
theorem Null.of_le {v : H} (h : Nm[v] ≤ 0) : Null v := fun u => by
  --> ⊢ ⟪u, v⟫ = 0
  have := real_inner_mul_inner_self_le u v
  --> this : ⟪u, v⟫ * ⟪u, v⟫ ≤ ⟪u, u⟫ * ⟪v, v⟫
  rw [le_antisymm h real_inner_self_nonneg, mul_zero] at this
  --> this : ⟪u, v⟫ * ⟪u, v⟫ ≤ 0
  exact mul_self_eq_zero.1 (le_antisymm this (mul_self_nonneg _))
theorem CAR.null (h : CAR M a c) {v : H} (hv : Null v) (s p) : Null (a s p v) := fun u => by rw [← h.ca, hv]
theorem CAR.split (h : CAR M a c) (s) (V : Submodule ℝ H) (hV : ∀[p:M] ∀ v ∈ V, c s p (a s p v) ∈ V) :
    ∀ j ≤ M, V ≤ ⨆ k : ℕ, V ⊓ Module.End.eigenspace (NP j a c s) (k:ℝ) := by
  intro j; induction j with
  --> ⊢ 0 ≤ M → V ≤ ⨆ k, V ⊓ Module.End.eigenspace (NP 0 a c s) ↑k
  | zero => exact fun _ v hv => Submodule.mem_iSup_of_mem 0 ⟨hv, by simp [NP]⟩
  | succ j ih =>
    --> j : ℕ;  ih : j ≤ M → V ≤ ⨆ k, V ⊓ Module.End.eigenspace (NP j a c s) ↑k
    --> ⊢ j + 1 ≤ M → V ≤ ⨆ k, V ⊓ Module.End.eigenspace (NP (j + 1) a c s) ↑k
    intro hj
    --> hj : j + 1 ≤ M
    have hj' : j ∈ range M := mem_range.2 hj
    refine (ih (by omega)).trans (iSup_le fun k v ⟨hv, e⟩ => ?_)
    --> k : ℕ;  v : H;  x✝ : v ∈ V ⊓ Module.End.eigenspace (NP j a c s) ↑k;  hv : v ∈ ↑V
    --> e : v ∈ ↑(Module.End.eigenspace (NP j a c s) ↑k)
    --> ⊢ v ∈ ⨆ k, V ⊓ Module.End.eigenspace (NP (j + 1) a c s) ↑k
    have e : NP j a c s v = (k:ℝ) • v := Module.End.mem_eigenspace_iff.1 e
    have e1 : c s j (a s j (c s j (a s j v))) = c s j (a s j v) := by simp [h.ac hj' hj', h.a0]
    have e2 : NP j a c s (c s j (a s j v)) = (k:ℝ) • c s j (a s j v) := by
      rw [← map_smul, ← map_smul, ← e]; simp only [↓sumS, NP_apply, map_sum]
      --> ⊢ ∑ p ∈ range j, (c s p) ((a s p) ((c s j) ((a s j) v))) = ∑ x ∈ range j, (c s j) ((a s j) ((c s x) ((a s x) v)))
      refine sum_congr rfl fun p hp => ?_
      --> p : ℕ;  hp : p ∈ range j
      --> ⊢ (c s p) ((a s p) ((c s j) ((a s j) v))) = (c s j) ((a s j) ((c s p) ((a s p) v)))
      have hp' : p ∈ range M := rle (by omega) hp
      have ne := (mem_range.1 hp).ne
      --> ne : p ≠ j
      rw [h.ac hp' hj', h.ac hj' hp', h.aa s j s p]
      --> ⊢ (c s p) ((kd s s * kd p j) • (a s j) v - (c s j) ((a s p) ((a s j) v))) = (c s j) ((kd s s * kd j p) • (a s p) v - (c s p) (-(a s p) ((a s j) v)))
      simp [kd, ne, ne.symm, h.cc s j s p]
    have e3 : ∀ w, NP (j+1) a c s w = NP j a c s w + c s j (a s j w) := fun w => by simp only [↓sumS, NP_apply, sum_range_succ]
    rw [← sub_add_cancel v (c s j (a s j v))]
    --> ⊢ v - (c s j) ((a s j) v) + (c s j) ((a s j) v) ∈ ⨆ k, V ⊓ Module.End.eigenspace (NP (j + 1) a c s) ↑k
    refine add_mem (Submodule.mem_iSup_of_mem k ⟨V.sub_mem hv (hV j hj' v hv), Module.End.mem_eigenspace_iff.2 ?_⟩)
      (Submodule.mem_iSup_of_mem (k+1) ⟨hV j hj' v hv, Module.End.mem_eigenspace_iff.2 ?_⟩)
    --> ⊢ (NP (j + 1) a c s) (v - (c s j) ((a s j) v)) = ↑k • (v - (c s j) ((a s j) v))
    all_goals simp only [↓sumS, e3, map_sub, e, e1, e2]; push_cast; module

theorem PQ.decomp (h : PQ M n SP SQ P a c b d an num) {N : T1} {v : H} (hv : Eig num N v) :
    ∃ f : ℕ × ℕ →₀ H, (∀ k, Eig num N (f k) ∧ Eig (NP M a c) (sv k) (f k)) ∧ ∑ k ∈ f.support, f k = v := by
  let E : (H →ₗ[ℝ] H) → ℝ → Submodule ℝ H := fun A x => Module.End.eigenspace A x
  have mE : ∀ A x v, v ∈ E A x ↔ A v = x • v := fun _ _ _ => Module.End.mem_eigenspace_iff
  let V := ⨅ s ∈ range 2, E (num s) (N s)
  have mV : ∀ v, v ∈ V ↔ Eig num N v := fun v => by simp only [↓sumS, V, Submodule.mem_iInf, mE, Eig]
  have iV : ∀ t p, ∀ v ∈ V, c t p (a t p v) ∈ V := fun t p v hv => (mV _).2 fun s hs => by
    --> hv✝ : Eig num N v✝;  t p : ℕ;  hv : v ∈ V;  s : ℕ;  hs : s ∈ range 2
    --> ⊢ (num s) ((c t p) ((a t p) v)) = N s • (c t p) ((a t p) v)
    rw [h.nc, h.na, (mV v).1 hv s hs]; /-> ⊢ (c t p) ((a t p) (N s • v) - kd s t • (a t p) v) + kd s t • (c t p) ((a t p) v) = N s • (c t p) ((a t p) v) -/ simp
  have : V ≤ ⨆ k : ℕ × ℕ, (V ⊓ E (NP M a c 0) k.1) ⊓ E (NP M a c 1) k.2 := by
    rw [iSup_prod]
    --> ⊢ V ≤ ⨆ i, ⨆ j, V ⊓ E (NP M a c 0) ↑(i, j).1 ⊓ E (NP M a c 1) ↑(i, j).2
    refine (h.split 0 V (fun p _ => iV 0 p) M le_rfl).trans (iSup_mono fun k => h.split 1 (V ⊓ E (NP M a c 0) k) (fun p hp v hv => ⟨iV 1 p v hv.1, (mE _ _ _).2 ?_⟩) M le_rfl)
    --> hv✝ : Eig num N v✝;  k p : ℕ;  hp : p ∈ range M;  hv : v ∈ V ⊓ E (NP M a c 0) ↑k
    --> ⊢ (NP M a c 0) ((c 1 p) ((a 1 p) v)) = ↑k • (c 1 p) ((a 1 p) v)
    rw [h.NP_c hp, h.NP_a hp, (mE _ _ _).1 hv.2]; /-> ⊢ (c 1 p) ((a 1 p) (↑k • v) - kd 0 1 • (a 1 p) v) + kd 0 1 • (c 1 p) ((a 1 p) v) = ↑k • (c 1 p) ((a 1 p) v) -/ simp
  obtain ⟨f, hf, e⟩ := (Submodule.mem_iSup_iff_exists_finsupp _ _).1 (this ((mV v).2 hv))
  --> f : ℕ × ℕ →₀ H;  hf : ∀ (i : ℕ × ℕ), f i ∈ V ⊓ E (NP M a c 0) ↑i.1 ⊓ E (NP M a c 1) ↑i.2
  --> e : (f.sum fun _i xi => xi) = v
  refine ⟨f, fun k => ⟨(mV _).1 (hf k).1.1, fun s hs => ?_⟩, e⟩
  --> k : ℕ × ℕ;  s : ℕ;  hs : s ∈ range 2  ⊢ (NP M a c s) (f k) = sv k s • f k
  have := mem_range.1 hs
  --> this : s < 2
  interval_cases s
  --> hs : 0 ∈ range 2;  this : 0 < 2  ⊢ (NP M a c 0) (f k) = sv k 0 • f k
  exacts [(mE _ _ _).1 (hf k).1.2, (mE _ _ _).1 (hf k).2]

theorem CAR.ev_sum (h : CAR M a c) (f : ℕ × ℕ → H) (hf : ∀ k, Eig (NP M a c) (sv k) (f k)) (S : Finset (ℕ × ℕ)) (h0 h1 h2) :
    ev M a h0 h1 h2 (∑ k ∈ S, f k) = ∑ k ∈ S, ev M a h0 h1 h2 (f k) := by
  have key : ∀ (u w : ℕ × ℕ → H) (N : ℕ × ℕ → T1), (∀ k, Eig (NP M a c) (N k) (u k)) → (∀ k, Eig (NP M a c) (N k) (w k)) →
      (∀ k l s, N k s = N l s → sv k s = sv l s) → ⟪∑ k ∈ S, u k, ∑ k ∈ S, w k⟫ = ∑ k ∈ S, ⟪u k, w k⟫ := by
    intro u w N hu hw hN
    --> u w : ℕ × ℕ → H;  N : ℕ × ℕ → T1;  hu : ∀ (k : ℕ × ℕ), Eig (NP M a c) (N k) (u k)
    --> hw : ∀ (k : ℕ × ℕ), Eig (NP M a c) (N k) (w k)
    --> hN : ∀ (k l : ℕ × ℕ) (s : ℕ), N k s = N l s → sv k s = sv l s
    rw [sum_inner]; refine sum_congr rfl fun k hk => ?_
    --> k : ℕ × ℕ;  hk : k ∈ S  ⊢ ⟪u k, ∑ k ∈ S, w k⟫ = ⟪u k, w k⟫
    rw [inner_sum, sum_eq_single_of_mem k hk]
    --> ⊢ ∀ b ∈ S, b ≠ k → ⟪u k, w b⟫ = 0
    intro l _ ne; by_contra z
    --> l : ℕ × ℕ;  a✝ : l ∈ S;  ne : l ≠ k;  z : ¬⟪u k, w l⟫ = 0  ⊢ False
    have : ∀[s:2] sv l s = sv k s := fun s hs => hN _ _ _ <| mul_right_cancel₀ z <| by
      --> s : ℕ;  hs : s ∈ range 2  ⊢ N l s * ⟪u k, w l⟫ = N k s * ⟪u k, w l⟫
      rw [← real_inner_smul_right, ← hw l s hs, ← real_inner_smul_left, ← hu k s hs, real_inner_comm (w l), h.NP_inner, h.NP_inner]
      --> ⊢ ∑ p ∈ range M, ⟪(a s p) (u k), (a s p) (w l)⟫ = ∑ p ∈ range M, ⟪(a s p) (w l), (a s p) (u k)⟫
      seq; /-> x✝ : x✝¹ ∈ range M  ⊢ ⟪(a s x✝¹) (u k), (a s x✝¹) (w l)⟫ = ⟪(a s x✝¹) (w l), (a s x✝¹) (u k)⟫ -/ exact real_inner_comm _ _
    exact ne (Prod.ext (by simpa [sv] using this 0) (by simpa [sv] using this 1))
  have k0 := key f f _ hf hf (by simp)
  --> k0 : ⟪∑ k ∈ S, f k, ∑ k ∈ S, f k⟫ = ∑ k ∈ S, ⟪f k, f k⟫
  have k1 : ∀ s, ∀[p q:M] ⟪∑ k ∈ S, a s p (f k), ∑ k ∈ S, a s q (f k)⟫ = ∑ k ∈ S, ⟪a s p (f k), a s q (f k)⟫ := fun s p hp q hq =>
    key _ _ _ (fun k => (hf k).low (h.NP_a hp s)) (fun k => (hf k).low (h.NP_a hq s)) (by simp)
  have k2 : ∀ s t, ∀[p q r u:M] ⟪∑ k ∈ S, a t q (a s p (f k)), ∑ k ∈ S, a t u (a s r (f k))⟫ = ∑ k ∈ S, ⟪a t q (a s p (f k)), a t u (a s r (f k))⟫ := fun s t p hp q hq r hr u hu =>
    key _ _ _ (fun k => ((hf k).low (h.NP_a hp s)).low (h.NP_a hq t)) (fun k => ((hf k).low (h.NP_a hr s)).low (h.NP_a hu t)) (by simp)
  simp +contextual only [↓sumS, ev, ev1, ev2, map_sum, k0, k1, k2]
  simp only [↓sumS, mul_sum, sum_add_distrib, sum_comm (s := S)]

theorem PQ.bes0 (h : PQ M n SP SQ P a c b d an num) (s v) : Σ[p:M] Nm[a s p v] ≤ ⟪v, num s v⟫ := by
  simpa only [range_zero, sum_empty, zero_add] using h.bes s v 0 0 (by simp [qf])

theorem PQ.sectors (h : PQ M n SP SQ P a c b d an num) {N : ℕ × ℕ} {v : H} (hv : Eig num (sv N) v) (B w h0 h1 h2 f0 f1 f2)
    (hB : ∀ k : ℕ × ℕ, k.1 ≤ N.1 → k.2 ≤ N.2 → ∀ v, Eig (NP M a c) (sv k) v →
      B * Nm[v] ≤ ev M a h0 h1 h2 v - (if k = N then 0 else w) * ev M a f0 f1 f2 v) :
    ∃ u, (∀[s:2] ∀[i:n] Null (b s i u)) ∧ B * Nm[v] ≤ ev M a h0 h1 h2 v - w * ev M a f0 f1 f2 (v - u) := by
  obtain ⟨f, hf, rfl⟩ := h.decomp hv
  --> f : ℕ × ℕ →₀ H;  hf : ∀ (k : ℕ × ℕ), Eig num (sv N) (f k) ∧ Eig (NP M a c) (sv k) (f k)
  --> hv : Eig num (sv N) (∑ k ∈ f.support, f k)
  --> ⊢ ∃ u, … ∧ B * ⟪∑ k ∈ f.support, f k, ∑ k ∈ f.support, f k⟫ ≤ ev M a h0 h1 h2 (∑ k ∈ f.support, f k) - w * ev M a f0 f1 f2 (∑ k ∈ f.support, f k - u)
  have nn : ∀ k, ∀[s:2] ⟪f k, num s (f k)⟫ - Σ[p:M] Nm[a s p (f k)] = (sv N s - sv k s) * Nm[f k] := fun k s hs => by
    --> k : ℕ × ℕ;  s : ℕ;  hs : s ∈ range 2
    --> ⊢ ⟪f k, (num s) (f k)⟫ - ∑ p ∈ range M, ⟪(a s p) (f k), (a s p) (f k)⟫ = (sv N s - sv k s) * ⟪f k, f k⟫
    rw [← h.NP_inner, (hf k).1 s hs, (hf k).2 s hs, real_inner_smul_right, real_inner_smul_right]; /-> ⊢ sv N s * ⟪f k, f k⟫ - sv k s * ⟪f k, f k⟫ = (sv N s - sv k s) * ⟪f k, f k⟫ -/ ring
  refine ⟨f N, fun s hs i hi => .of_le ?_, ?_⟩
  --> s : ℕ;  hs : s ∈ range 2;  i : ℕ;  hi : i ∈ range n  ⊢ ⟪(b s i) (f N), (b s i) (f N)⟫ ≤ 0
  · obtain ⟨e, he, he'⟩ : ∃ e : ℝ, 0 < e ∧ e * e * SQ i i ≤ 1 := ⟨(1+|SQ i i|)⁻¹, by positivity, by
      --> ⊢ (1 + |SQ i i|)⁻¹ * (1 + |SQ i i|)⁻¹ * SQ i i ≤ 1
      rw [← mul_inv, inv_mul_le_iff₀ (by positivity)]; /-> ⊢ SQ i i ≤ (1 + |SQ i i|) * (1 + |SQ i i|) * 1 -/ nlinarith [le_abs_self (SQ i i), abs_nonneg (SQ i i)]⟩
    have := h.bes s (f N) 1 (fun _ j => kd i j * e) fun x => by
      --> x : T1  ⊢ (qf n SQ fun i_1 => ∑ j ∈ range 1, kd i i_1 * e * x j) ≤ ∑ j ∈ range 1, x j ^ 2
      simp only [qf, range_one, sum_singleton]; dsum [hi]; /-> ⊢ e * x 0 * SQ i i * (e * x 0) ≤ x 0 * x 0 -/ nlinarith [mul_self_nonneg (x 0)]
    --> this : ∑ j ∈ range 1, ⟪∑ i_1 ∈ range n, (kd i i_1 * e) • (b s i_1) (f N), ∑ i_1 ∈ range n, (kd i i_1 * e) • (b s i_1) (f N)⟫ + ∑ p ∈ range M, ⟪(a s p) (f N), (a s p) (f N)⟫ ≤ ⟪f N, (num s) (f N)⟫
    simp only [range_one, sum_singleton, mul_smul, sum_kd_smul hi, real_inner_smul_left, real_inner_smul_right] at this
    --> this : e * (e * ⟪(b s i) (f N), (b s i) (f N)⟫) + … ≤ ⟪f N, (num s) (f N)⟫
    have k := nn N s hs
    --> k : ⟪f N, (num s) (f N)⟫ - ∑ p ∈ range M, ⟪(a s p) (f N), (a s p) (f N)⟫ = (sv N s - sv N s) * ⟪f N, f N⟫
    by_contra z; push Not at z; /-> z : 0 < ⟪(b s i) (f N), (b s i) (f N)⟫  ⊢ False -/ nlinarith [mul_pos he (mul_pos he z)]
  --> ⊢ … ≤ … - w * ev M a f0 f1 f2 (∑ k ∈ f.support, f k - f N)
  · have e : ∑ k ∈ f.support, f k - f N = ∑ k ∈ f.support with k ≠ N, f k := by
      rw [filter_ne']
      --> ⊢ ∑ k ∈ f.support, f k - f N = ∑ k ∈ f.support.erase N, f k
      by_cases z : N ∈ f.support
      --> z : N ∈ f.support
      · rw [sum_erase_eq_sub z]
      --> z : N ∉ f.support
      · rw [erase_eq_of_notMem z, Finsupp.notMem_support_iff.1 z, sub_zero]
    have E := h.ev_sum f fun k => (hf k).2
    --> E : ∀ (S : Finset (ℕ × ℕ)) (h0 : ℝ) (h1 : T3) (h2 : T6), ev M a h0 h1 h2 (∑ k ∈ S, f k) = ∑ k ∈ S, ev M a h0 h1 h2 (f k)
    have e0 := E f.support B 0 0
    --> e0 : ev M a B 0 0 (∑ k ∈ f.support, f k) = ∑ k ∈ f.support, ev M a B 0 0 (f k)
    simp only [↓sumS, ev, ev1, ev2, Pi.zero_apply, zero_mul, sum_const_zero, add_zero] at e0
    --> e0 : B * ⟪∑ k ∈ f.support, f k, ∑ k ∈ f.support, f k⟫ = ∑ k ∈ f.support, B * ⟪f k, f k⟫
    rw [e, e0, E, E, sum_filter, mul_sum, ← sum_sub_distrib]
    --> ⊢ ∑ k ∈ f.support, B * ⟪f k, f k⟫ ≤ ∑ x ∈ f.support, (ev M a h0 h1 h2 (f x) - w * if x ≠ N then ev M a f0 f1 f2 (f x) else 0)
    refine sum_le_sum fun k _ => ?_
    --> k : ℕ × ℕ;  x✝ : k ∈ f.support
    --> ⊢ B * ⟪f k, f k⟫ ≤ ev M a h0 h1 h2 (f k) - w * if k ≠ N then ev M a f0 f1 f2 (f k) else 0
    by_cases z : Nm[f k] ≤ 0
    --> z : ⟪f k, f k⟫ ≤ 0
    · have z := Null.of_le z
      --> z : Null (f k)
      simp only [↓sumS, ev, ev1, ev2, z _, h.null z _ _ _, h.null (h.null z _ _) _ _ _]; /-> ⊢ B * 0 ≤ h0 * 0 + ∑ s ∈ range 2, ∑ p ∈ range M, ∑ q ∈ range M, h1 s p q * 0 + ∑ s ∈ range 2, ∑ t ∈ range 2, ∑ p ∈ range M, ∑ q ∈ range M, ∑ r ∈ range M, ∑ u ∈ range M, h2 s t p q r u * 0 - w * if k ≠ N then f0 * 0 + ∑ s ∈ range 2, ∑ p ∈ range M, ∑ q ∈ range M, f1 s p q * 0 + ∑ s ∈ range 2, ∑ t ∈ range 2, ∑ p ∈ range M, ∑ q ∈ range M, ∑ r ∈ range M, ∑ u ∈ range M, f2 s t p q r u * 0 else 0 -/ simp
    --> z : ¬⟪f k, f k⟫ ≤ 0
    · have : ∀[s:2] sv k s ≤ sv N s := fun s hs => by nlinarith [nn k s hs, h.bes0 s (f k), not_le.1 z]
      refine (hB k (by simpa [sv] using this 0) (by simpa [sv] using this 1) _ (hf k).2).trans_eq ?_
      --> ⊢ ev M a h0 h1 h2 (f k) - (if k = N then 0 else w) * ev M a f0 f1 f2 (f k) = …
      by_cases z : k = N <;> simp [z]
end QM
end
end

-- Module Op
section
noncomputable section
namespace QM
open Finset
open Numerics (psd)
open scoped RealInnerProductSpace
variable {H : Type*} [SeminormedAddCommGroup H] [InnerProductSpace ℝ H]
variable {M n m : ℕ} {SP SQ P : T2} {a c b d an : Ops H} {num : ℕ → H →ₗ[ℝ] H}
set_option maxHeartbeats 2000000
def op3 (M m : ℕ) (a c : Ops H) (x : T4) (y : T1) (s : ℕ) (v : H) : H :=
  Σ[t:2] Σ[k l:m] Σ[p:M] x t k l p • c t p (a t l (a s k v)) - Σ[r:m] y r • a s r v
def ac1 (m : ℕ) (G : ℕ → ℕ → T6) (X : T6) : T3 := fun t p q =>
  (Σ[z:2] Σ[k l:m] G t k l p t k l q) - (Σ[k l:m] G t k l p t l k q)
  + (if p < m then Σ[l:m] 2 * X t l t p l q else 0) - (if p < m then Σ[z:2] Σ[k:m] 2 * X z k t k p q else 0)
def ac2 (M m : ℕ) (G : ℕ → ℕ → T6) : T6 := fun s t p q r u =>
  if q < m then (if r < m then (if p < m then (if u < m then Σ[w:M] G t p q w t r u w else 0) else 0)
    + Σ[k:m] ((Σ[z:2] G s k r p t k q u) - G s k r p t q k u - G s r k p t k q u) else 0)
    - (if u < m then Σ[l:m] G s u l p s q l r else 0) else 0
theorem ms_add (i j : ℕ) (x y : ℝ) : ms i j (x+y) = ms i j x + ms i j y := by unfold ms; /-> ⊢ (if j < i then x + y else 0) = (if j < i then x else 0) + if j < i then y else 0 -/ split_ifs <;> simp
theorem ms_sub (i j : ℕ) (x y : ℝ) : ms i j (x-y) = ms i j x - ms i j y := by unfold ms; /-> ⊢ (if j < i then x - y else 0) = (if j < i then x else 0) - if j < i then y else 0 -/ split_ifs <;> simp

def xi (m : ℕ) (a : Ops H) (W : T2) (s t : ℕ) (v : H) : H := Σ[k l:m] W k l • a t l (a s k v)
def Tot (num : ℕ → H →ₗ[ℝ] H) (N : ℝ) (v : H) : Prop := Σ[s:2] num s v = N • v
end QM
end
end

-- Module Square
section
noncomputable section
namespace QM
open Finset
open Numerics (psd)
open scoped RealInnerProductSpace
variable {H : Type*} [SeminormedAddCommGroup H] [InnerProductSpace ℝ H]
variable {M n m : ℕ} {SP SQ P : T2} {a c b d an : Ops H} {num : ℕ → H →ₗ[ℝ] H}
set_option maxHeartbeats 2000000
theorem Tot.low {N v t f} (h : Tot num N v) (ht : t ∈ range 2) (l : Low num t f) : Tot num (N-1) (f v) := by
  unfold Tot at *
  --> h : ∑ s ∈ range 2, (num s) v = N • v  ⊢ ∑ s ∈ range 2, (num s) (f v) = (N - 1) • f v
  simp only [↓sumS, l _ _, sum_sub_distrib, ← map_sum, h, kd_comm _ t, sum_kd_smul ht, map_smul, sub_smul, one_smul]
theorem Low.lc {t} {b : ℕ → H →ₗ[ℝ] H} (h : ∀ p, Low num t (b p)) (n x) : Low num t (lc n b x) := fun s v => by
  --> ⊢ (num s) ((QM.lc n b x) v) = (QM.lc n b x) ((num s) v) - kd s t • (QM.lc n b x) v
  simp only [↓sumS, lc_apply, map_sum, map_smul, h _ _ _]; /-> ⊢ ∑ x_1 ∈ range n, x x_1 • ((b x_1) ((num s) v) - kd s t • (b x_1) v) = ∑ p ∈ range n, x p • (b p) ((num s) v) - kd s t • ∑ p ∈ range n, x p • (b p) v -/ vtensor [] []
theorem amgm {t : ℝ} (ht : 0 < t) (u v : H) : 2*⟪u,v⟫ ≤ t*Nm[u] + t⁻¹*Nm[v] := by
  have : 0 ≤ t⁻¹ * Nm[t • u - v] := mul_nonneg (by positivity) real_inner_self_nonneg
  rw [← sub_nonneg]; refine this.trans_eq ?_
  --> ⊢ t⁻¹ * ⟪t • u - v, t • u - v⟫ = t * ⟪u, u⟫ + t⁻¹ * ⟪v, v⟫ - 2 * ⟪u, v⟫
  spush [real_inner_comm u v]; field_simp; /-> ⊢ t * (t * ⟪u, u⟫ - ⟪u, v⟫) - (t * ⟪u, v⟫ - ⟪v, v⟫) = t ^ 2 * ⟪u, u⟫ + ⟪v, v⟫ - t * ⟪u, v⟫ * 2 -/ ring
theorem amgm' {t : ℝ} (ht : 0 < t) (u v : H) : -(2*⟪u,v⟫) ≤ t*Nm[u] + t⁻¹*Nm[v] := by
  simpa only [inner_neg_right, inner_neg_left, neg_neg, mul_neg] using amgm ht u (-v)
namespace PQ
variable (h : PQ M n SP SQ P a c b d an num) (hm : m ≤ M) {v : H} {nt : ℕ} {W : T3} {ω θ τ : ℝ}
include h hm
theorem tot1 {N} (hv : Tot num N v) : Σ[s:2] Σ[k:m] Nm[a s k v] ≤ N * Nm[v] := by
  rw [← real_inner_smul_right, ← hv, inner_sum]
  --> ⊢ ∑ s ∈ range 2, ∑ k ∈ range m, ⟪(a s k) v, (a s k) v⟫ ≤ ∑ i ∈ range 2, ⟪v, (num i) v⟫
  exact sum_le_sum fun s _ => (sum_le_sum_of_subset_of_nonneg (range_mono hm) fun _ _ _ => real_inner_self_nonneg).trans (h.bes0 s v)
theorem tot2 (hv : Tot num (7-1) v) : Σ[s t:2] Σ[k l:m] Nm[a t l (a s k v)] ≤ 30 * Nm[v] := by
  have A := h.tot1 hm hv
  --> A : ∑ s ∈ range 2, ∑ k ∈ range m, ⟪(a s k) v, (a s k) v⟫ ≤ (7 - 1) * ⟪v, v⟫
  have B := sum_le_sum fun s hs => sum_le_sum (s := range m) fun k _ => h.tot1 hm (hv.low hs (h.na s k))
  --> B : ∑ i ∈ range 2, ∑ i_1 ∈ range m, ∑ s ∈ range 2, ∑ k ∈ range m, ⟪(a s k) ((a i i_1) v), (a s k) ((a i i_1) v)⟫ ≤ ∑ i ∈ range 2, ∑ i_1 ∈ range m, (7 - 1 - 1) * ⟪(a i i_1) v, (a i i_1) v⟫
  revert A B; rw [show (7:ℝ)-1-1 = 5 by norm_num, show (7:ℝ)-1 = 6 by norm_num]; /-> ⊢ ∑ s ∈ range 2, ∑ k ∈ range m, ⟪(a s k) v, (a s k) v⟫ ≤ 6 * ⟪v, v⟫ → ∑ i ∈ range 2, ∑ i_1 ∈ range m, ∑ s ∈ range 2, ∑ k ∈ range m, ⟪(a s k) ((a i i_1) v), (a s k) ((a i i_1) v)⟫ ≤ ∑ i ∈ range 2, ∑ i_1 ∈ range m, 5 * ⟪(a i i_1) v, (a i i_1) v⟫ → … -/ tensor [] []
variable (hω : 0 ≤ ω) (hW : ∀ w : ℕ → ℕ → H, 0 ≤ Σ[p q r u:m] (ω*kd p r*kd q u - Σ[e:nt] W e p q*W e r u) * ⟪w p q, w r u⟫)
include hω hW
theorem tot3 (hv : Tot num (7-1) v) : Σ[s t:2] Σ[e:nt] Nm[xi m a (W e) s t v] ≤ 30 * ω * Nm[v] := by
  have A := mul_le_mul_of_nonneg_left (h.tot2 hm hv) hω
  --> A : ω * ∑ s ∈ range 2, ∑ t ∈ range 2, ∑ k ∈ range m, ∑ l ∈ range m, ⟪(a t l) ((a s k) v), (a t l) ((a s k) v)⟫ ≤ ω * (30 * ⟪v, v⟫)
  have B := sum_nonneg (s := range 2) fun s _ => sum_nonneg (s := range 2) fun t _ => hW fun k l => a t l (a s k v)
  --> B : 0 ≤ ∑ i ∈ range 2, ∑ i_1 ∈ range 2, ∑ p ∈ range m, ∑ q ∈ range m, ∑ r ∈ range m, ∑ u ∈ range m, (ω * kd p r * kd q u - ∑ e ∈ range nt, W e p q * W e r u) * ⟪(a i_1 q) ((a i p) v), (a i_1 u) ((a i r) v)⟫
  revert A B; simp only [↓sumS, xi]; dsum []; tensor [] []

theorem square (hθ : 0 < θ) (hτ : 0 < τ) (hv : Tot num 7 v) {u} (hu : ∀[s:2] ∀[i:n] Null (b s i u)) (E y : T2) (x : T4) (χ : T1) :
    Σ[s:2] Nm[Σ[t:2] Σ[e:nt] lc n (d t) (E e) (xi m a (W e) s t v) + op3 M m a c x (y s) s v] ≤
    (1+θ) * Σ[s t:2] Σ[e f:nt] (Σ[i j:n] E e i*SQ i j*E f j) * ⟪xi m a (W e) s t v, xi m a (W f) s t v⟫
    + 30*((1+θ)*ω+τ) * Σ[t:2] Σ[e:nt] Nm[lc n (b t) (E e) v]
    + 30*ω/τ * Σ[t:2] Σ[k l:m] Nm[lc M (a t) (fun p => (1-χ p) * x t k l p) v]
    + Σ[s:2] Nm[op3 M m a c x (y s) s v] + θ⁻¹ * Σ[s:2] Nm[op3 M m a c (fun t k l p => χ p * x t k l p) (y s) s (v-u)] := by
  obtain ⟨Q, hQ⟩ : ∃ Q : ℕ → H, ∀ s, Q s = Σ[t:2] Σ[e:nt] lc n (d t) (E e) (xi m a (W e) s t v) := ⟨_, fun _ => rfl⟩
  obtain ⟨z, hz⟩ : ∃ z : T4, ∀ t k l, z t k l = fun p => (1-χ p) * x t k l p := ⟨_, fun _ _ _ => rfl⟩
  obtain ⟨C, hC⟩ : ∃ Q : ℕ → H, ∀ s, Q s = Σ[t:2] Σ[k l:m] lc M (c t) (z t k l) (a t l (a s k v)) := ⟨_, fun _ => rfl⟩
  obtain ⟨S, hS⟩ : ∃ S : T2, ∀ e f, S e f = Σ[i j:n] E e i*SQ i j*E f j := ⟨_, fun _ _ => rfl⟩
  have sp : ∀ s, op3 M m a c x (y s) s v = op3 M m a c (fun t k l p => χ p * x t k l p) (y s) s (v-u) + op3 M m a c (fun t k l p => χ p * x t k l p) (y s) s u + C s := fun s => by
    --> s : ℕ  ⊢ op3 M m a c x (y s) s v = … + op3 M m a c (fun t k l p => χ p * x t k l p) (y s) s u + C s
    vtensor [op3, hC, lc_apply, hz] []
  simp only [↓sumS, ← hQ, ← hz, ← hS]
  --> ⊢ ∑ s ∈ range 2, ⟪Q s + op3 M m a c x (y s) s v, Q s + op3 M m a c x (y s) s v⟫ ≤ (1 + θ) * ∑ s ∈ range 2, ∑ t ∈ range 2, ∑ e ∈ range nt, ∑ f ∈ range nt, S e f * … + … + 30 * ω / τ * ∑ t ∈ range 2, ∑ k ∈ range m, ∑ l ∈ range m, ⟪(lc M (a t) (z t k l)) v, (lc M (a t) (z t k l)) v⟫ + … + …
  generalize (fun t k l p => χ p * x t k l p) = xF at sp ⊢
  --> xF : ℕ → ℕ → ℕ → ℕ → ℝ
  --> sp : ∀ (s : ℕ), op3 M m a c x (y s) s v = op3 M m a c xF (y s) s (v - u) + op3 M m a c xF (y s) s u + C s
  --> ⊢ … ≤ … + θ⁻¹ * ∑ s ∈ range 2, ⟪op3 M m a c xF (y s) s (v - u), op3 M m a c xF (y s) s (v - u)⟫
  have q1 : ∀ t T e f w w', ⟪lc n (d t) (E e) w, lc n (d T) (E f) w'⟫ = kd t T * S e f * ⟪w,w'⟫ - ⟪lc n (b T) (E f) w, lc n (b t) (E e) w'⟫ := fun t T e f w w' => by
    --> t T e f : ℕ;  w w' : H
    --> ⊢ ⟪(lc n (d t) (E e)) w, (lc n (d T) (E f)) w'⟫ = kd t T * S e f * ⟪w, w'⟫ - ⟪(lc n (b T) (E f)) w, (lc n (b t) (E e)) w'⟫
    have : ∀ i j, ⟪d t i w, d T j w'⟫ = kd t T*SQ i j*⟪w,w'⟫ - ⟪b T j w, b t i w'⟫ := fun i j => by
      --> i j : ℕ  ⊢ ⟪(d t i) w, (d T j) w'⟫ = kd t T * SQ i j * ⟪w, w'⟫ - ⟪(b T j) w, (b t i) w'⟫
      rw [h.db, h.bd, inner_sub_right, real_inner_smul_right, real_inner_comm (d _ _ _), h.db, real_inner_comm (b T j w)]
    tensor [lc_apply, this, hS] []
  have q2 : ∀ t T e f w w', ⟪lc n (d t) e w, lc M (c T) f w'⟫ = - ⟪lc M (a T) f w, lc n (b t) e w'⟫ := fun t T e f w w' => by
    --> t T : ℕ;  e f : T1;  w w' : H
    --> ⊢ ⟪(lc n (d t) e) w, (lc M (c T) f) w'⟫ = -⟪(lc M (a T) f) w, (lc n (b t) e) w'⟫
    spush [lc_apply]; simp +contextual only [↓sumS, h.db, h.bc]; /-> ⊢ ∑ i ∈ range M, ∑ i_1 ∈ range n, f i * (e i_1 * ⟪w, -(c T i) ((b t i_1) w')⟫) = -∑ i ∈ range n, ∑ i_1 ∈ range M, e i * (f i_1 * ⟪(a T i_1) w, (b t i) w'⟫) -/ tensor [h.ca'] []
  have c1 : ∀ t e s p w, lc n (b t) e (a s p w) = - a s p (lc n (b t) e w) := fun t e s p w => by vtensor [lc_apply, h.ba] []
  have c2 : ∀ t e s p w, lc M (a t) e (a s p w) = - a s p (lc M (a t) e w) := fun t e s p w => by vtensor [lc_apply, h.aa s p t] []
  have c3 : ∀ t e s p W, lc n (b t) e (xi m a W s p v) = xi m a W s p (lc n (b t) e v) := fun t e s p w => by vtensor [xi, c1] []
  have c4 : ∀ t e s p W, lc M (a t) e (xi m a W s p v) = xi m a W s p (lc M (a t) e v) := fun t e s p w => by vtensor [xi, c2] []
  have q3 : ∀ s, ⟪Q s, op3 M m a c xF (y s) s u⟫ = 0 := fun s => by
    --> s : ℕ  ⊢ ⟪Q s, op3 M m a c xF (y s) s u⟫ = 0
    have : ∀[t:2] ∀[i:n] ∀ w, ⟪w, b t i (op3 M m a c xF (y s) s u)⟫ = 0 := fun t ht i hi w => by
      --> t : ℕ;  ht : t ∈ range 2;  i : ℕ;  hi : i ∈ range n;  w : H
      --> ⊢ ⟪w, (b t i) (op3 M m a c xF (y s) s u)⟫ = 0
      have z := hu t ht i hi
      --> hz : ∀ (t k l : ℕ), z✝ t k l = fun p => (1 - χ p) * x t k l p
      --> hC : ∀ (s : ℕ), C s = ∑ t ∈ range 2, ∑ k ∈ range m, ∑ l ∈ range m, (lc M (c t) (z✝ t k l)) ((a t l) ((a s k) v))
      --> z : Null ((b t i) u)
      spush [op3]; simp +contextual only [↓sumS, h.bc]
      --> ⊢ ∑ i_1 ∈ range 2, ∑ i_2 ∈ range m, ∑ i_3 ∈ range m, ∑ i_4 ∈ range M, xF i_1 i_2 i_3 i_4 * ⟪w, -(c i_1 i_4) ((b t i) ((a i_1 i_3) ((a s i_2) u)))⟫ - ∑ i_1 ∈ range m, y s i_1 * ⟪w, (b t i) ((a s i_1) u)⟫ = 0
      spush [h.ba, h.ca', h.null z _ _ _, h.null (h.null z _ _) _ _ _, neg_zero]; /-> ⊢ 0 - 0 = 0 -/ simp
    spush [hQ, lc_apply, h.db]; /-> ⊢ ∑ i ∈ range 2, ∑ i_1 ∈ range nt, ∑ i_2 ∈ range n, E i_1 i_2 * ⟪xi m a (W i_1) s i v, (b i i_2) (op3 M m a c xF (y s) s u)⟫ = 0 -/ simp +contextual only [↓sumS, this, mul_zero, sum_const_zero]
  have tB := fun t ht e => hv.low ht (Low.lc (h.nb t) n (E e))
  --> tB : ∀ t ∈ range 2, ∀ (e : ℕ), Tot num (7 - 1) ((lc n (b t) (E e)) v)
  have i1 : Σ[s:2] Nm[Q s] ≤ Σ[s t:2] Σ[e f:nt] S e f * ⟪xi m a (W e) s t v, xi m a (W f) s t v⟫ + 30*ω*Σ[t:2] Σ[e:nt] Nm[lc n (b t) (E e) v] := by
    have k1 := sum_le_sum (s := range 2 ×ˢ range 2 ×ˢ range 2 ×ˢ range nt ×ˢ range nt) fun I _ => amgm' one_pos
      (xi m a (W I.2.2.2.1) I.1 I.2.1 (lc n (b I.2.2.1) (E I.2.2.2.2) v)) (xi m a (W I.2.2.2.2) I.1 I.2.2.1 (lc n (b I.2.1) (E I.2.2.2.1) v))
    have k2 := sum_le_sum fun t ht => sum_le_sum (s := range nt) fun e _ => h.tot3 hm hω hW (tB t ht e)
    --> k2 : ∑ i ∈ range 2, ∑ i_1 ∈ range nt, ∑ s ∈ range 2, ∑ t ∈ range 2, ∑ e ∈ range nt, ⟪xi m a (W e) s t ((lc n (b i) (E i_1)) v), xi m a (W e) s t ((lc n (b i) (E i_1)) v)⟫ ≤ ∑ i ∈ range 2, ∑ i_1 ∈ range nt, 30 * ω * ⟪(lc n (b i) (E i_1)) v, (lc n (b i) (E i_1)) v⟫
    revert k1 k2; spush [hQ, q1, c3, inv_one]; dsum []; tensor [] []
  have i2 : Σ[s:2] 2*⟪Q s, C s⟫ ≤ 30*τ*Σ[t:2] Σ[e:nt] Nm[lc n (b t) (E e) v] + 30*ω/τ * Σ[t:2] Σ[k l:m] Nm[lc M (a t) (z t k l) v] := by
    have k1 := sum_le_sum (s := range 2 ×ˢ range 2 ×ˢ range 2) fun I _ => sum_le_sum (s := range nt ×ˢ range m ×ˢ range m) fun J _ => amgm' hτ
      (a I.2.2 J.2.2 (a I.1 J.2.1 (lc n (b I.2.1) (E J.1) v))) (xi m a (W J.1) I.1 I.2.1 (lc M (a I.2.2) (z I.2.2 J.2.1 J.2.2) v))
    have k2 := mul_le_mul_of_nonneg_left (sum_le_sum fun t ht => sum_le_sum (s := range nt) fun e _ => h.tot2 hm (tB t ht e)) hτ.le
    --> k2 : τ * ∑ i ∈ range 2, ∑ i_1 ∈ range nt, ∑ s ∈ range 2, ∑ t ∈ range 2, ∑ k ∈ range m, ∑ l ∈ range m, ⟪(a t l) ((a s k) ((lc n (b i) (E i_1)) v)), (a t l) ((a s k) ((lc n (b i) (E i_1)) v))⟫ ≤ τ * ∑ i ∈ range 2, ∑ i_1 ∈ range nt, 30 * ⟪(lc n (b i) (E i_1)) v, (lc n (b i) (E i_1)) v⟫
    have k3 := mul_le_mul_of_nonneg_left (sum_le_sum fun t ht => sum_le_sum (s := range m ×ˢ range m) fun e _ => h.tot3 hm hω hW (hv.low ht (Low.lc (h.na t) M (z t e.1 e.2)))) (inv_pos.2 hτ).le
    --> k3 : τ⁻¹ * ∑ i ∈ range 2, ∑ i_1 ∈ range m ×ˢ range m, ∑ s ∈ range 2, ∑ t ∈ range 2, ∑ e ∈ range nt, ⟪xi m a (W e) s t ((lc M (a i) (z i i_1.1 i_1.2)) v), xi m a (W e) s t ((lc M (a i) (z i i_1.1 i_1.2)) v)⟫ ≤ τ⁻¹ * ∑ i ∈ range 2, ∑ i_1 ∈ range m ×ˢ range m, 30 * ω * ⟪(lc M (a i) (z i i_1.1 i_1.2)) v, (lc M (a i) (z i i_1.1 i_1.2)) v⟫
    revert k1 k2 k3; tensor [hQ, hC, q2, c4, c1] []
  have i3 : Σ[s:2] Nm[Q s + op3 M m a c x (y s) s v] ≤ Σ[s:2] ((1+θ)*Nm[Q s] + 2*⟪Q s, C s⟫ + Nm[op3 M m a c x (y s) s v] + θ⁻¹*Nm[op3 M m a c xF (y s) s (v-u)]) := sum_le_sum fun s _ => by
    --> s : ℕ;  x✝ : s ∈ range 2  ⊢ … ≤ (1 + θ) * ⟪Q s, Q s⟫ + 2 * ⟪Q s, C s⟫ + … + θ⁻¹ * …
    have := congrArg (⟪Q s, ·⟫) (sp s)
    --> this : ⟪Q s, op3 M m a c x (y s) s v⟫ = ⟪Q s, op3 M m a c xF (y s) s (v - u) + op3 M m a c xF (y s) s u + C s⟫
    simp only [↓sumS, inner_add_right, q3] at this
    --> this : ⟪Q s, op3 M m a c x (y s) s v⟫ = ⟪Q s, op3 M m a c xF (y s) s (v - u)⟫ + 0 + ⟪Q s, C s⟫
    rw [real_inner_add_add_self]; /-> ⊢ ⟪Q s, Q s⟫ + 2 * ⟪Q s, op3 M m a c x (y s) s v⟫ + … ≤ (1 + θ) * ⟪Q s, Q s⟫ + 2 * ⟪Q s, C s⟫ + ⟪op3 M m a c x (y s) s v, op3 M m a c x (y s) s v⟫ + … -/ linarith [amgm hθ (Q s) (op3 M m a c xF (y s) s (v-u))]
  simp only [↓sumS, sum_add_distrib, ← mul_sum] at i3 i2
  --> i3 : … ≤ (1 + θ) * ∑ i ∈ range 2, ⟪Q i, Q i⟫ + 2 * ∑ i ∈ range 2, ⟪Q i, C i⟫ + ∑ x_1 ∈ range 2, ⟪op3 M m a c x (y x_1) x_1 v, op3 M m a c x (y x_1) x_1 v⟫ + θ⁻¹ * ∑ i ∈ range 2, ⟪op3 M m a c xF (y i) i (v - u), op3 M m a c xF (y i) i (v - u)⟫
  --> i2 : 2 * ∑ i ∈ range 2, ⟪Q i, C i⟫ ≤ …
  linear_combination i3 + i2 + (1+θ)*i1
end PQ
end QM
end
end

-- Module Screen
section
noncomputable section
namespace QM
open Finset
open Numerics (psd)
open scoped RealInnerProductSpace
variable {H : Type*} [SeminormedAddCommGroup H] [InnerProductSpace ℝ H]
variable {M n m : ℕ} {SP SQ P : T2} {a c b d an : Ops H} {num : ℕ → H →ₗ[ℝ] H}
set_option maxHeartbeats 2000000
def LInv (n : ℕ) (K U : T2) : Prop := ∃ X : T2, (∀ x : T1, qf n K (fun i => Σ[j:n] X j i * x j) ≤ Σ[j:n] x j ^ 2) ∧ ∀ i j, U i j = Σ[k:n] X k i * X k j
theorem LInv.symm {K U : T2} (h : LInv n K U) (i j) : U i j = U j i := by
  obtain ⟨X, -, e⟩ := h; /-> X : T2;  e : ∀ (i j : ℕ), U i j = ∑ k ∈ range n, X k i * X k j -/ simp only [↓sumS, e, mul_comm]
theorem LInv.le {K U : T2} (h : LInv n K U) (y : ℕ → H) :
    bil n K (fun i => Σ[j:n] U i j • y j) (fun i => Σ[j:n] U i j • y j) ≤ bil n U y y := by
  obtain ⟨X, h, e⟩ := h
  --> X : T2;  h : ∀ (x : T1), (qf n K fun i => ∑ j ∈ range n, X j i * x j) ≤ ∑ j ∈ range n, x j ^ 2
  --> e : ∀ (i j : ℕ), U i j = ∑ k ∈ range n, X k i * X k j
  have : psd n fun j l => kd j l - Σ[p q:n] X j p * K p q * X l q := fun x => by
    --> x : ℕ → ℝ
    have := h x; revert this; simp only [↓sumS, qf]; dsum []; /-> ⊢ ∑ i ∈ range n, ∑ j ∈ range n, ∑ i_1 ∈ range n, ∑ i_2 ∈ range n, X i_2 i * x i_2 * K i j * (X i_1 j * x i_1) ≤ ∑ j ∈ range n, x j * x j → 0 ≤ ∑ x_1 ∈ range n, x x_1 * x x_1 - ∑ x_1 ∈ range n, ∑ x_2 ∈ range n, ∑ i ∈ range n, ∑ i_1 ∈ range n, x x_1 * (X x_1 i * K i i_1 * X x_2 i_1) * x x_2 -/ tensor [] []
  have := psd_bil this fun k => Σ[j:n] X k j • y j
  --> this : 0 ≤ bil n (fun j l => …) (fun k => ∑ j ∈ range n, X k j • y j) fun k => ∑ j ∈ range n, X k j • y j
  simp +contextual only [↓sumS, bil, sub_mul, sum_sub_distrib, sum_kd] at this
  --> this : 0 ≤ ∑ x ∈ range n, ⟪∑ j ∈ range n, X x j • y j, ∑ j ∈ range n, X x j • y j⟫ - ∑ x ∈ range n, ∑ x_1 ∈ range n, (∑ p ∈ range n, ∑ q ∈ range n, X x p * K p q * X x_1 q) * ⟪∑ j ∈ range n, X x j • y j, ∑ j ∈ range n, X x_1 j • y j⟫
  revert this; /-> this : psd n fun j l => kd j l - ∑ p ∈ range n, ∑ q ∈ range n, X j p * K p q * X l q  ⊢ 0 ≤ ∑ x ∈ range n, ⟪∑ j ∈ range n, X x j • y j, ∑ j ∈ range n, X x j • y j⟫ - ∑ x ∈ range n, ∑ x_1 ∈ range n, (∑ p ∈ range n, ∑ q ∈ range n, X x p * K p q * X x_1 q) * ⟪∑ j ∈ range n, X x j • y j, ∑ j ∈ range n, X x_1 j • y j⟫ → … -/ tensor [bil, e] []
variable {k : ℕ} {q : ℕ → ℕ}
theorem sum_selv {V : Type*} [AddCommGroup V] [Module ℝ V] (hq : ∀ j, q j ∈ range n) (F : ℕ → ℕ → V) :
    Σ[i:n] Σ[l:k] kd (q l) i • F l i = Σ[l:k] F l (q l) := by
  rw [sum_comm]; seq; /-> x✝ : x✝¹ ∈ range k  ⊢ ∑ x ∈ range n, kd (q x✝¹) x • F x✝¹ x = F x✝¹ (q x✝¹) -/ simp [kd, mem_range.1 (hq _)]
def sel (k : ℕ) (q : ℕ → ℕ) (x : T1) (i : ℕ) : ℝ := Σ[l:k] (if q l = i then x l else 0)
theorem sum_sel {V : Type*} [AddCommGroup V] [Module ℝ V] (hq : ∀ j, q j ∈ range n) (x : T1) (f : ℕ → V) :
    Σ[i:n] sel k q x i • f i = Σ[l:k] x l • f (q l) := by
  simp only [↓sumS, sel, sum_smul]; rw [sum_comm]; seq; /-> x✝ : x✝¹ ∈ range k  ⊢ ∑ x_1 ∈ range n, (if q x✝¹ = x_1 then x x✝¹ else 0) • f x_1 = x x✝¹ • f (q x✝¹) -/ simp [mem_range.1 (hq _)]
theorem sum_sel' (hq : ∀ j, q j ∈ range n) (x f : T1) : Σ[i:n] sel k q x i * f i = Σ[l:k] x l * f (q l) := sum_sel hq x f
theorem sum_sel2 {l : ℕ} {r : ℕ → ℕ} (hq : ∀ j, q j ∈ range n) (hr : ∀ j, r j ∈ range n) (x f : T2) :
    Σ[i j:n] sel k q (fun I => sel l r (x I) j) i * f i j = Σ[i:k] Σ[j:l] x i j * f (q i) (r j) := by
  rw [sum_comm]; simp only [↓sumS, sum_sel' hq]; rw [sum_comm]; /-> ⊢ ∑ y ∈ range k, ∑ x_1 ∈ range n, sel l r (x y) x_1 * f (q y) x_1 = … -/ simp only [↓sumS, sum_sel' hr]

namespace PQ
variable (h : PQ M n SP SQ P a c b d an num) (hq : ∀ j, q j ∈ range n) {Y : T2} (hY : LInv k (fun i j => SQ (q i) (q j)) Y)
include h hq hY
theorem besY (s v) : bil k Y (fun j => b s (q j) v) (fun j => b s (q j) v) ≤ ⟪v, num s v - NP M a c s v⟫ := by
  obtain ⟨X, hX, e⟩ := hY
  --> X : T2
  --> hX : ∀ (x : T1), (qf k (fun i j => SQ (q i) (q j)) fun i => ∑ j ∈ range k, X j i * x j) ≤ ∑ j ∈ range k, x j ^ 2
  --> e : ∀ (i j : ℕ), Y i j = ∑ k ∈ range k, X k i * X k j
  have := h.bes s v k (fun j => sel k q (X j)) fun x => by
    --> x : T1  ⊢ (qf n SQ fun i => ∑ j ∈ range k, sel k q (X j) i * x j) ≤ ∑ j ∈ range k, x j ^ 2
    refine le_trans (le_of_eq ?_) (hX x)
    --> ⊢ … = qf k (fun i j => SQ (q i) (q j)) fun i => ∑ j ∈ range k, X j i * x j
    have : ∀ i, Σ[j:k] sel k q (X j) i * x j = sel k q (fun i => Σ[j:k] X j i * x j) i := fun i => by
      --> i : ℕ  ⊢ ∑ j ∈ range k, sel k q (X j) i * x j = sel k q (fun i => ∑ j ∈ range k, X j i * x j) i
      simp only [↓sumS, sel, sum_mul]; rw [sum_comm]; seq; /-> x✝ : x✝¹ ∈ range k  ⊢ ∑ x_1 ∈ range k, (if q x✝¹ = i then X x_1 x✝¹ else 0) * x x_1 = if q x✝¹ = i then ∑ j ∈ range k, X j x✝¹ * x j else 0 -/ split_ifs <;> simp
    simp only [↓sumS, qf, this, mul_assoc, ← mul_sum, sum_sel' hq, mul_comm (SQ _ _)]
  --> this : ∑ j ∈ range k, ⟪∑ i ∈ range n, sel k q (X j) i • (b s i) v, ∑ i ∈ range n, sel k q (X j) i • (b s i) v⟫ + ∑ p ∈ range M, ⟪(a s p) v, (a s p) v⟫ ≤ ⟪v, (num s) v⟫
  simp only [↓sumS, sum_sel hq] at this
  --> this : ∑ j ∈ range k, ⟪∑ l ∈ range k, X j l • (b s (q l)) v, ∑ l ∈ range k, X j l • (b s (q l)) v⟫ + … ≤ ⟪v, (num s) v⟫
  rw [inner_sub_right, h.NP_inner]
  --> ⊢ … ≤ ⟪v, (num s) v⟫ - ∑ p ∈ range M, ⟪(a s p) v, (a s p) v⟫
  revert this; /-> ⊢ ∑ j ∈ range k, ⟪∑ l ∈ range k, X j l • (b s (q l)) v, ∑ l ∈ range k, X j l • (b s (q l)) v⟫ + … ≤ ⟪v, (num s) v⟫ → (bil k Y (fun j => (b s (q j)) v) fun j => (b s (q j)) v) ≤ ⟪v, (num s) v⟫ - ∑ p ∈ range M, ⟪(a s p) v, (a s p) v⟫ -/ tensor [bil, e] []

theorem screen {U C : T2} {cap N : ℝ} (hc : 0 ≤ cap)
    (hU : ∀ β α : ℕ → H, bil k U (fun j => β j + Σ[p:M] SP (q j) p • α p) (fun j => β j + Σ[p:M] SP (q j) p • α p) ≤ cap * bil k Y β β + bil M C α α + cap * Σ[p:M] Nm[α p])
    (x : T1) {s v} (hv : num s v = N • v) (t) :
    (Σ[p:M] x p * x p) * (bil k U (fun j => an s (q j) v) (fun j => an s (q j) v) - bil M C (a s · v) (a s · v) - cap*N*Nm[v])
      + bil M C (fun p => lc M (a t) x (a s p v)) (fun p => lc M (a t) x (a s p v)) + cap*(N - kd s t)*Nm[lc M (a t) x v]
      ≤ bil k U (fun j => lc M (a t) x (an s (q j) v)) (fun j => lc M (a t) x (an s (q j) v)) := by
  have e1 := hU (fun j => lc M (c t) x (b s (q j) v)) (fun p => lc M (c t) x (a s p v))
  simp only [↓sumS, ← map_smul, ← map_sum, ← map_add] at e1
  simp only [↓sumS, map_smul, ← h.han] at e1
  --> e1 : (bil k U (fun j => (lc M (c t) x) ((an s (q j)) v)) fun j => (lc M (c t) x) ((an s (q j)) v)) ≤ ((cap * bil k Y (fun j => (lc M (c t) x) ((b s (q j)) v)) fun j => (lc M (c t) x) ((b s (q j)) v)) + bil M C (fun p => (lc M (c t) x) ((a s p) v)) fun p => (lc M (c t) x) ((a s p) v)) + cap * ∑ p ∈ range M, ⟪(lc M (c t) x) ((a s p) v), (lc M (c t) x) ((a s p) v)⟫
  have e2 := h.besY hq hY s (lc M (c t) x v)
  --> e2 : (bil k Y (fun j => (b s (q j)) ((lc M (c t) x) v)) fun j => (b s (q j)) ((lc M (c t) x) v)) ≤ ⟪(lc M (c t) x) v, (num s) ((lc M (c t) x) v) - (NP M a c s) ((lc M (c t) x) v)⟫
  have f1 : ∀ i, b s i (lc M (c t) x v) = - lc M (c t) x (b s i v) := fun i => by
    --> i : ℕ  ⊢ (b s i) ((lc M (c t) x) v) = -(lc M (c t) x) ((b s i) v)
    simp +contextual only [↓sumS, lc_apply, map_sum, map_smul, h.bc, smul_neg, sum_neg_distrib]
  have f2 : num s (lc M (c t) x v) - NP M a c s (lc M (c t) x v) = lc M (c t) x (num s v - NP M a c s v) := by
    simp +contextual only [↓sumS, lc_apply, map_sum, map_smul, h.nc, h.NP_c]; /-> ⊢ ∑ x_1 ∈ range M, x x_1 • ((c t x_1) ((num s) v) + kd s t • (c t x_1) v) - ∑ x_1 ∈ range M, x x_1 • ((c t x_1) ((NP M a c s) v) + kd s t • (c t x_1) v) = ∑ p ∈ range M, x p • (c t p) ((num s) v - (NP M a c s) v) -/ vtensor [] []
  have f3 : lc M (a t) x (NP M a c s v) = NP M a c s (lc M (a t) x v) + kd s t • lc M (a t) x v := by
    simp +contextual only [↓sumS, lc_apply, map_sum, map_smul, fun p hp => h.NP_a (q := p) hp t s]; /-> ⊢ ∑ p ∈ range M, x p • (a t p) ((NP M a c s) v) = ∑ x_1 ∈ range M, x x_1 • ((a t x_1) ((NP M a c s) v) - kd s t • (a t x_1) v) + kd s t • ∑ p ∈ range M, x p • (a t p) v -/ vtensor [] []
  have f4 : ∀ p, a s p (lc M (a t) x v) = - lc M (a t) x (a s p v) := fun p => by
    --> p : ℕ  ⊢ (a s p) ((lc M (a t) x) v) = -(lc M (a t) x) ((a s p) v)
    simp only [↓sumS, lc_apply, map_sum, map_smul, h.aa s p t, smul_neg, sum_neg_distrib]
  have f5 : ∀ n U (u : ℕ → H), bil n U (fun j => lc M (c t) x (u j)) (fun j => lc M (c t) x (u j)) =
      (Σ[p:M] x p * x p) * bil n U u u - bil n U (fun j => lc M (a t) x (u j)) (fun j => lc M (a t) x (u j)) := fun n U u => by
    --> h : PQ M n✝ SP SQ P a c b d an num;  hq : ∀ (j : ℕ), q j ∈ range n✝
    --> hU : ∀ (β α : ℕ → H), (bil k U✝ … …) ≤ …;  e1 : (bil k U✝ … …) ≤ …;  U : ℕ → ℕ → ℝ;  u : ℕ → H
    --> ⊢ (bil n U (fun j => (lc M (c t) x) (u j)) fun j => (lc M (c t) x) (u j)) = (∑ p ∈ range M, x p * x p) * bil n U u u - bil n U (fun j => (lc M (a t) x) (u j)) fun j => (lc M (a t) x) (u j)
    simp only [↓sumS, bil, h.lc_cc]; /-> ⊢ ∑ i ∈ range n, ∑ j ∈ range n, U i j * ((∑ p ∈ range M, x p * x p) * ⟪u i, u j⟫ - ⟪(lc M (a t) x) (u i), (lc M (a t) x) (u j)⟫) = (∑ p ∈ range M, x p * x p) * ∑ i ∈ range n, ∑ j ∈ range n, U i j * ⟪u i, u j⟫ - ∑ i ∈ range n, ∑ j ∈ range n, U i j * ⟪(lc M (a t) x) (u i), (lc M (a t) x) (u j)⟫ -/ tensor [] []
  have f6 : ∀ (u : ℕ → H), bil k Y (fun j => - u j) (fun j => - u j) = bil k Y u u := by simp [bil]
  rw [f2, h.lc_cc] at e2
  --> e2 : … ≤ (∑ p ∈ range M, x p * x p) * ⟪v, (num s) v - (NP M a c s) v⟫ - ⟪(lc M (a t) x) v, (lc M (a t) x) ((num s) v - (NP M a c s) v)⟫
  simp only [↓sumS, f1, f6, map_sub, f3, hv, map_smul, inner_sub_right, inner_add_right, real_inner_smul_right, h.NP_inner, f4, inner_neg_neg] at e2
  --> e2 : (bil k Y (fun j => (lc M (c t) x) ((b s (q j)) v)) fun j => (lc M (c t) x) ((b s (q j)) v)) ≤ (∑ p ∈ range M, x p * x p) * (N * ⟪v, v⟫ - ∑ p ∈ range M, ⟪(a s p) v, (a s p) v⟫) - (N * ⟪(lc M (a t) x) v, (lc M (a t) x) v⟫ - (∑ p ∈ range M, ⟪(lc M (a t) x) ((a s p) v), (lc M (a t) x) ((a s p) v)⟫ + kd s t * ⟪(lc M (a t) x) v, (lc M (a t) x) v⟫))
  simp only [↓sumS, f5, h.lc_cc, sum_sub_distrib, ← mul_sum] at e1 e2
  --> e2 : (((∑ p ∈ range M, x p * x p) * bil k Y (fun j => (b s (q j)) v) fun j => (b s (q j)) v) - bil k Y (fun j => (lc M (a t) x) ((b s (q j)) v)) fun j => (lc M (a t) x) ((b s (q j)) v)) ≤ …
  linear_combination e1 + cap * e2

theorem screens {U C UO : T3} {cap w N : T1} {act x : T2} (hc : ∀ t < 5, 0 ≤ cap t) (ha : ∀ s t, 0 ≤ act s t) (hs : ∀ t i j, U t i j = U t j i)
    (hO : ∀ t p j, UO t p j = Σ[l:k] U t j l * SP (q l) p)
    (hp : ∀ t < 5, psd (k+M) fun i j => if i < k then (if j < k then cap t * Y i j - U t i j else - UO t (j-k) i) else
      (if j < k then - UO t (i-k) j else C t (i-k) (j-k) + cap t * kd (i-k) (j-k) - Σ[l:k] SP (q l) (i-k) * UO t (j-k) l))
    (hw : ∀ t, w t = (Σ[s:2] act s t) * Σ[p:M] x t p * x t p) {v} (hv : Eig num N v) (hN : Σ[s:2] N s = 7) :
    Σ[s:2] bil k (fun i j => Σ[t:5] w t * U t i j) (fun j => an s (q j) v) (fun j => an s (q j) v)
    + ev M a (-7 * Σ[t:5] w t * cap t) (fun s p r => Σ[t:5] (6 * act s t * cap t * x t p * x t r - w t * C t p r))
      (fun _ s p q r u => Σ[t:5] act s t * C t p r * x t q * x t u) v ≤
    Σ[s t:2] Σ[e:5] act t e * bil k (U e) (fun j => lc M (a t) (x e) (an s (q j) v)) (fun j => lc M (a t) (x e) (an s (q j) v)) := by
  have key := fun s (hs' : s ∈ range 2) t e (he : e ∈ range 5) => mul_le_mul_of_nonneg_left
    (h.screen hq hY (U := U e) (C := C e) (hc e (mem_range.1 he)) (fun β α => by
      --> s : ℕ;  hs' : s ∈ range 2;  t e : ℕ;  he : e ∈ range 5;  β α : ℕ → H
      --> ⊢ (bil k (U e) (fun j => β j + ∑ p ∈ range M, SP (q j) p • α p) fun j => β j + ∑ p ∈ range M, SP (q j) p • α p) ≤ cap e * bil k Y β β + bil M (C e) α α + cap e * ∑ p ∈ range M, ⟪α p, α p⟫
      have := psd_blocks (A := fun i j => cap e * Y i j - U e i j) (B := fun p j => - UO e p j)
        (C := fun p r => C e p r + cap e * kd p r - Σ[l:k] SP (q l) p * UO e r l) (hp e (mem_range.1 he)) β α
      --> this : 0 ≤ bil k (fun i j => cap e * Y i j - U e i j) β β + 2 * ∑ i ∈ range M, ∑ j ∈ range k, -UO e i j * ⟪α i, β j⟫ + bil M (fun p r => C e p r + cap e * kd p r - ∑ l ∈ range k, SP (q l) p * UO e r l) α α
      revert this; simp only [↓sumS, bil, hO]; dsum []; tensor [] [hs]) (x e) (hv s hs') t) (ha t e)
  refine le_trans (le_of_eq ?_) (sum_le_sum fun s hs => sum_le_sum fun t _ => sum_le_sum (key s hs t))
  clear key hp
  have e1 : N 1 = 7 - N 0 := by simp [sum_range_succ] at hN; /-> hN : N 0 + N 1 = 7 -/ linarith
  have s2 : ∀ f : T1, Σ[s:2] f s = f 0 + f 1 := by simp [sum_range_succ]
  simp only [↓sumS, ev, ev1, ev2, hw, s2, e1, kd_self, show kd 0 1 = 0 by simp [kd], show kd 1 0 = 0 by simp [kd]]
  tensor [bil, lc_apply] []
end PQ
end QM
end
end

-- Module Step
section
noncomputable section
namespace QM
open Finset
open Numerics (psd)
open scoped RealInnerProductSpace
variable {H : Type*} [SeminormedAddCommGroup H] [InnerProductSpace ℝ H]
variable {M n m : ℕ} {SP SQ P : T2} {a c b d an : Ops H} {num : ℕ → H →ₗ[ℝ] H}
set_option maxHeartbeats 2000000
theorem two_step {Rd Rx RP : T2} {U : T3} (hd : ∀ i j, Rd i j = Rd j i) (hx : ∀ i j, Rx i j = Rx j i) (hU : ∀ t i j, U t i j = U t j i)
    (hp : psd n fun i j => RP i j - Rd i j + Rx i j) (hn : psd n fun i j => RP i j - Rd i j - Rx i j)
    (hR : ∀[t:2] ∀ y : ℕ → H, bil n RP (fun i => Σ[j:n] U t i j • y j) (fun i => Σ[j:n] U t i j • y j) ≤ bil n (U t) y y)
    (pr w β w' : ℕ → ℕ → ℕ → H) (hβ : ∀ s t i, β s t i = Σ[j:n] (Rd i j • w s t j - Rx i j • w t s j))
    (hw : ∀ s t i, w' s t i = w s t i - Σ[j:n] U t i j • β s t j) {V : ℝ}
    (hV : ∀ ω : ℕ → ℕ → ℕ → H, Σ[s t:2] (2*Σ[i:n] ⟪ω s t i, pr s t i⟫ - bil n Rd (ω s t) (ω s t) + bil n Rx (ω s t) (ω t s)) ≤ V) :
    2*Σ[s t:2] Σ[i:n] ⟪w' s t i, pr s t i⟫ - Σ[s t:2] Σ[i:n] ⟪w' s t i, β s t i⟫ + Σ[s t:2] bil n (U t) (pr s t) (pr s t) ≤ V := by
  obtain ⟨δ, hδ⟩ : ∃ δ : ℕ → ℕ → ℕ → H, ∀ s t i, δ s t i = Σ[j:n] U t i j • (pr s t j - β s t j) := ⟨_, fun _ _ _ => rfl⟩
  have A := hV fun s t i => w s t i + δ s t i
  --> A : ∑ s ∈ range 2, ∑ t ∈ range 2, ((2 * ∑ i ∈ range n, ⟪w s t i + δ s t i, pr s t i⟫ - bil n Rd (fun i => w s t i + δ s t i) fun i => w s t i + δ s t i) + bil n Rx (fun i => w s t i + δ s t i) fun i => w t s i + δ t s i) ≤ V
  have B := sum_le_sum (s := range 2) fun s _ => sum_le_sum fun t ht => hR t ht fun j => pr s t j - β s t j
  --> B : (∑ i ∈ range 2, ∑ i_1 ∈ range 2, bil n RP (fun i_2 => ∑ j ∈ range n, U i_1 i_2 j • (pr i i_1 j - β i i_1 j)) fun i_2 => ∑ j ∈ range n, U i_1 i_2 j • (pr i i_1 j - β i i_1 j)) ≤ ∑ i ∈ range 2, ∑ i_1 ∈ range 2, bil n (U i_1) (fun j => pr i i_1 j - β i i_1 j) fun j => pr i i_1 j - β i i_1 j
  simp only [↓sumS, ← hδ] at B
  --> B : (∑ i ∈ range 2, ∑ i_1 ∈ range 2, bil n RP (fun i_2 => δ i i_1 i_2) fun i_2 => δ i i_1 i_2) ≤ …
  have C := sum_nonneg (s := range 2) fun s _ => sum_nonneg (s := range 2) fun t _ =>
    add_nonneg (psd_bil hp fun i => δ s t i + δ t s i) (psd_bil hn fun i => δ s t i - δ t s i)
  --> C : 0 ≤ ∑ i ∈ range 2, ∑ i_1 ∈ range 2, ((bil n (fun i j => RP i j - Rd i j + Rx i j) (fun i_2 => δ i i_1 i_2 + δ i_1 i i_2) fun i_2 => δ i i_1 i_2 + δ i_1 i i_2) + bil n (fun i j => RP i j - Rd i j - Rx i j) (fun i_2 => δ i i_1 i_2 - δ i_1 i i_2) fun i_2 => δ i i_1 i_2 - δ i_1 i i_2)
  have D : Σ[s t:2] Σ[i:n] ⟪δ s t i, pr s t i - β s t i⟫ = Σ[s t:2] bil n (U t) (fun j => pr s t j - β s t j) (fun j => pr s t j - β s t j) := by tensor [bil, hδ] []
  have E : Σ[s t:2] Σ[i:n] ⟪w s t i + (2:ℝ) • δ s t i, β s t i⟫ = Σ[s t:2] Σ[i:n] ⟪w s t i + (2:ℝ) • δ s t i, Σ[j:n] (Rd i j • w s t j - Rx i j • w t s j)⟫ := by simp only [↓sumS, hβ]
  revert A B C D E; tensor [bil, hw] [hd, hx, hU]

theorem one_step {A Z G H0 La L ZS Lq : T2} {zq : ℝ} (hZ : ∀ i j, Z i j = Z j i) (hG : ∀ i j, G i j = Σ[k:n] L k i * L k j)
    (hS : ∀ i p, ZS i p = Σ[j:n] Z i j * SP j p) (hL : ∀ i p, Lq i p = 2*zq*ZS i p - Σ[r:M] P r i * (H0 r p + zq*Σ[j:n] SP j r*ZS j p))
    (hp : psd (n+n) fun i j => if i < n then (if j < n then A i j - zq*Z i j + Σ[p:M] Lq i p*P p j else kd (j-n) i - Σ[p:M] La (j-n) p*P p i)
      else (if j < n then kd (i-n) j - Σ[p:M] La (i-n) p*P p j else G (i-n) (j-n)))
    (z β c u y : ℕ → H) (hu : ∀ p, u p = Σ[i:n] P p i • z i) (hβ : ∀ i, z i = β i + Σ[p:M] SP i p • u p) :
    bil M H0 u u + zq*bil n Z β β + Σ[i:n] Nm[y i] - Σ[i:n] Nm[Σ[j:n] L i j • c j - y i] ≤
      bil n A z z + 2*Σ[j:n] ⟪c j, z j - Σ[p:M] La j p • u p + Σ[i:n] L i j • y i⟫ := by
  have A := psd_blocks (A := fun i j => A i j - zq*Z i j + Σ[p:M] Lq i p*P p j) (B := fun i j => kd i j - Σ[p:M] La i p*P p j) (C := G) hp z c
  --> hp : psd (n + n) fun i j => if i < n then if j < n then A✝ i j - zq * Z i j + ∑ p ∈ range M, Lq i p * P p j else … else …
  --> A : 0 ≤ bil n (fun i j => A✝ i j - zq * Z i j + ∑ p ∈ range M, Lq i p * P p j) z z + 2 * ∑ i ∈ range n, ∑ j ∈ range n, (kd i j - ∑ p ∈ range M, La i p * P p j) * ⟪c i, z j⟫ + bil n G c c
  --> ⊢ … ≤ bil n A✝ z z + …
  have B : Σ[i:n] Σ[p:M] ⟪Lq i p • z i - (2*La i p) • c i, Σ[j:n] P p j • z j⟫ = Σ[i:n] Σ[p:M] ⟪(2*zq*ZS i p) • z i - (2*La i p) • c i, u p⟫
      - Σ[r p:M] (H0 r p + zq*Σ[j:n] SP j r*ZS j p) * ⟪Σ[i:n] P r i • z i, u p⟫ := by
    conv_lhs => simp only [↓sumS, ← hu]
    --> ⊢ ∑ i ∈ range n, ∑ p ∈ range M, ⟪Lq i p • z i - (2 * La i p) • c i, u p⟫ = …
    tensor [hL] []
  conv_rhs at B => simp only [↓sumS, ← hu]
  --> B : … = … - ∑ r ∈ range M, ∑ p ∈ range M, … * ⟪u r, u p⟫
  have e := fun i => eq_sub_of_add_eq (hβ i).symm
  --> e : ∀ (i : ℕ), β i = z i - ∑ p ∈ range M, SP i p • u p
  revert A B; simp only [↓sumS, bil, e, hS, hG]; dsum []; /-> A : T2;  hp : psd (n + n) fun i j => if i < n then if j < n then A i j - zq * Z i j + ∑ p ∈ range M, Lq i p * P p j else … else …  ⊢ (long) -/ tensor [] [hZ]

variable {k nt nm : ℕ}
def blk (k nt : ℕ) (D : T4) (U : T2) : T2 := fun c e => if c < k*4 then (if e < k*4 then D (c/4) (c%4) (e/4) (e%4) else 0)
  else if c < k*4+nt then 0 else if e < k*4+nt then 0 else U (c-(k*4+nt)) (e-(k*4+nt))
theorem sum3 {V : Type*} [AddCommMonoid V] (f : ℕ → V) :
    Σ[c:k*4+nt+nm] f c = Σ[j:k] Σ[s:4] f (j*4+s) + Σ[b:nt] f (k*4+b) + Σ[e:nm] f (k*4+nt+e) := by
  rw [sum_range_add, sum_range_add]; congr 2
  --> ⊢ ∑ x ∈ range (k * 4), f x = ∑ j ∈ range k, ∑ s ∈ range 4, f (j * 4 + s)
  induction k with
  --> ⊢ ∑ x ∈ range (0 * 4), f x = ∑ j ∈ range 0, ∑ s ∈ range 4, f (j * 4 + s)
  | zero => simp
  --> ih : ∑ x ∈ range (k * 4), f x = ∑ j ∈ range k, ∑ s ∈ range 4, f (j * 4 + s)
  --> ⊢ ∑ x ∈ range ((k + 1) * 4), f x = ∑ j ∈ range (k + 1), ∑ s ∈ range 4, f (j * 4 + s)
  | succ k ih => rw [Nat.succ_mul, sum_range_add, ih, sum_range_succ _ k]
theorem idx {j s} (hj : j ∈ range k) (hs : s ∈ range 4) : j*4+s < k*4 ∧ ∀ nt, j*4+s < k*4+nt := by
  simp only [↓sumS, mem_range] at *; /-> hj : j < k;  hs : s < 4 -/ exact ⟨by omega, fun _ => by omega⟩
theorem idx' {j s} (hs : s ∈ range 4) : (j*4+s)/4 = j ∧ (j*4+s)%4 = s := by simp only [↓sumS, mem_range] at *; /-> hs : s < 4 -/ omega
theorem idy (a b c : ℕ) : ¬ a+b+c < a ∧ (b ∈ range c → a+b < a+c) := by simp only [↓sumS, mem_range]; /-> ⊢ ¬a + b + c < a ∧ (b < c → a + b < a + c) -/ omega
theorem idz (a b : ℕ) : ¬ a+b < a := by omega
macro "sblk" "[" l:Lean.Parser.Tactic.simpLemma,* "]" : tactic => `(tactic| simp +contextual only [↓sumS, blk, idx, idx', idy, idz, Nat.add_sub_cancel_left, if_true, if_false, zero_smul, sum_const_zero, add_zero, zero_add, $l,*])
theorem blk1 {j s} (hj : j ∈ range k) (hs : s ∈ range 4) (D U) (y : ℕ → H) :
    Σ[e:k*4+nt+nm] blk k nt D U (j*4+s) e • y e = Σ[l:k] Σ[r:4] D j s l r • y (l*4+r) := by rw [sum3]; /-> ⊢ ∑ j_1 ∈ range k, ∑ s_1 ∈ range 4, blk k nt D U (j * 4 + s) (j_1 * 4 + s_1) • y (j_1 * 4 + s_1) + ∑ b ∈ range nt, blk k nt D U (j * 4 + s) (k * 4 + b) • y (k * 4 + b) + ∑ e ∈ range nm, blk k nt D U (j * 4 + s) (k * 4 + nt + e) • y (k * 4 + nt + e) = … -/ sblk [hj, hs]
theorem blk2 {j} (hj : j ∈ range nt) (D U e) : blk k nt D U (k*4+j) e = 0 := by sblk [hj]
theorem blk3 (j D U) (y : ℕ → H) :
    Σ[e:k*4+nt+nm] blk k nt D U (k*4+nt+j) e • y e = Σ[e:nm] U j e • y (k*4+nt+e) := by rw [sum3]; /-> ⊢ ∑ j_1 ∈ range k, ∑ s ∈ range 4, blk k nt D U (k * 4 + nt + j) (j_1 * 4 + s) • y (j_1 * 4 + s) + ∑ b ∈ range nt, blk k nt D U (k * 4 + nt + j) (k * 4 + b) • y (k * 4 + b) + ∑ e ∈ range nm, blk k nt D U (k * 4 + nt + j) (k * 4 + nt + e) • y (k * 4 + nt + e) = … -/ sblk [zero_mul]
theorem bil_eq (A : T2) (u v : ℕ → H) : bil n A u v = Σ[i:n] ⟪u i, Σ[j:n] A i j • v j⟫ := by tensor [bil] []
theorem blk_bil (D U) (y : ℕ → H) : bil (k*4+nt+nm) (blk k nt D U) y y =
    Σ[j l:k] Σ[s r:4] D j s l r * ⟪y (j*4+s), y (l*4+r)⟫ + bil nm U (fun e => y (k*4+nt+e)) (fun e => y (k*4+nt+e)) := by
  rw [bil_eq, sum3]; simp +contextual only [↓sumS, blk1, blk2, blk3]; /-> ⊢ ∑ j ∈ range k, ∑ s ∈ range 4, ⟪y (j * 4 + s), ∑ l ∈ range k, ∑ r ∈ range 4, D j s l r • y (l * 4 + r)⟫ + ∑ b ∈ range nt, ⟪y (k * 4 + b), ∑ j ∈ range (k * 4 + nt + nm), 0 • y j⟫ + ∑ e ∈ range nm, ⟪y (k * 4 + nt + e), ∑ e_1 ∈ range nm, U e e_1 • y (k * 4 + nt + e_1)⟫ = … -/ tensor [bil] []
theorem blk_symm {D : T4} {U : T2} (hD : ∀ a b c d, D a b c d = D c d a b) (hU : ∀ a b, U a b = U b a) (c e) : blk k nt D U c e = blk k nt D U e c := by
  unfold blk; /-> ⊢ (if c < k * 4 then if e < k * 4 then D (c / 4) (c % 4) (e / 4) (e % 4) else 0 else if c < k * 4 + nt then 0 else if e < k * 4 + nt then 0 else U (c - (k * 4 + nt)) (e - (k * 4 + nt))) = if e < k * 4 then if c < k * 4 then D (e / 4) (e % 4) (c / 4) (c % 4) else 0 else if e < k * 4 + nt then 0 else if c < k * 4 + nt then 0 else U (e - (k * 4 + nt)) (c - (k * 4 + nt)) -/ split_ifs <;> first | rfl | omega | apply hD | apply hU
theorem blk_U (act : T1) (κ Um : T2) (U : T3) (y : ℕ → H) :
    bil (k*4+nt+nm) (blk k nt (fun j s l r => Σ[t:5] act t*κ t s*κ t r*U t j l) Um) y y =
    Σ[t:5] act t * bil k (U t) (fun j => Σ[s:4] κ t s • y (j*4+s)) (fun j => Σ[s:4] κ t s • y (j*4+s)) + bil nm Um (fun e => y (k*4+nt+e)) (fun e => y (k*4+nt+e)) := by
  rw [blk_bil]; /-> ⊢ (∑ j ∈ range k, ∑ l ∈ range k, ∑ s ∈ range 4, ∑ r ∈ range 4, (∑ t ∈ range 5, act t * κ t s * κ t r * U t j l) * ⟪y (j * 4 + s), y (l * 4 + r)⟫ + …) = (∑ t ∈ range 5, act t * bil k (U t) (fun j => ∑ s ∈ range 4, κ t s • y (j * 4 + s)) fun j => ∑ s ∈ range 4, κ t s • y (j * 4 + s)) + bil nm Um (fun e => y (k * 4 + nt + e)) fun e => y (k * 4 + nt + e) -/ tensor [bil] []
theorem blk_le {act : T1} {κ Um Rm : T2} {U R : T3} (hI : ∀ t < 5, LInv k (fun i j => Σ[s:4] κ t s*κ t s*R s i j) (U t))
    (hm : LInv nm (fun i j => Rm (nt+i) (nt+j)) Um) (h0 : ∀ t, 0 ≤ act t)
    (ha : ∀ t < 5, ∀ u < 5, ∀ s < 4, (act t*act u - kd t u*act t)*(κ t s*κ u s) = 0) (y δ : ℕ → H)
    (hδ : ∀ i, δ i = Σ[j:k*4+nt+nm] blk k nt (fun j s l r => Σ[t:5] act t*κ t s*κ t r*U t j l) Um i j • y j) :
    bil (k*4+nt+nm) (blk k 0 (fun j s l r => if s = r then R s j l else 0) Rm) δ δ ≤
      bil (k*4+nt+nm) (blk k nt (fun j s l r => Σ[t:5] act t*κ t s*κ t r*U t j l) Um) y y := by
  rw [blk_U]; conv_lhs => rw [show k*4+nt+nm = k*4+0+(nt+nm) by omega, blk_bil]
  --> ⊢ (∑ j ∈ range k, ∑ l ∈ range k, ∑ s ∈ range 4, ∑ r ∈ range 4, (if s = r then R s j l else 0) * ⟪δ (j * 4 + s), δ (l * 4 + r)⟫ + bil (nt + nm) Rm (fun e => δ (k * 4 + 0 + e)) fun e => δ (k * 4 + 0 + e)) ≤ (∑ t ∈ range 5, act t * bil k (U t) (fun j => ∑ s ∈ range 4, κ t s • y (j * 4 + s)) fun j => ∑ s ∈ range 4, κ t s • y (j * 4 + s)) + bil nm Um (fun e => y (k * 4 + nt + e)) fun e => y (k * 4 + nt + e)
  apply add_le_add
  --> ⊢ … ≤ ∑ t ∈ range 5, …
  · refine le_trans (le_of_eq ?_) (sum_le_sum fun t ht => mul_le_mul_of_nonneg_left ((hI t (mem_range.1 ht)).le _) (h0 t))
    --> ⊢ … = ∑ i ∈ range 5, act i * bil k (fun i_1 j => ∑ s ∈ range 4, κ i s * κ i s * R s i_1 j) (fun i_1 => ∑ j ∈ range k, U i i_1 j • ∑ s ∈ range 4, κ i s • y (j * 4 + s)) fun i_1 => ∑ j ∈ range k, U i i_1 j • ∑ s ∈ range 4, κ i s • y (j * 4 + s)
    obtain ⟨z, hz⟩ : ∃ z : ℕ → ℕ → H, ∀ t i, z t i = Σ[j:k] U t i j • Σ[s:4] κ t s • y (j*4+s) := ⟨_, fun _ _ => rfl⟩
    have : ∀[j:k] ∀[s:4] δ (j*4+s) = Σ[t:5] (act t*κ t s) • z t j := fun j hj s hs => by rw [hδ, blk1 hj hs]; /-> j : ℕ;  hj : j ∈ range k;  s : ℕ;  hs : s ∈ range 4  ⊢ ∑ l ∈ range k, ∑ r ∈ range 4, (∑ t ∈ range 5, act t * κ t s * κ t r * U t j l) • y (l * 4 + r) = ∑ t ∈ range 5, (act t * κ t s) • z t j -/ vtensor [hz] []
    have e : Σ[t u:5] Σ[s:4] (act t*act u - kd t u*act t)*(κ t s*κ u s) * bil k (R s) (z t) (z u) = 0 := by
      simp +contextual only [↓sumS, fun t h u h' s h'' => ha t (mem_range.1 h) u (mem_range.1 h') s (mem_range.1 h''), zero_mul, sum_const_zero]
    simp +contextual only [↓sumS, ← hz, this]
    --> ⊢ ∑ j ∈ range k, ∑ l ∈ range k, ∑ s ∈ range 4, ∑ r ∈ range 4, (if s = r then R r j l else 0) * ⟪∑ t ∈ range 5, (act t * κ t s) • z t j, ∑ t ∈ range 5, (act t * κ t r) • z t l⟫ = ∑ i ∈ range 5, act i * bil k … (fun i_1 => z i i_1) fun i_1 => z i i_1
    revert e; simp only [↓sumS, bil]; dsum []; tensor [] []
  --> ⊢ (bil (nt + nm) Rm (fun e => δ (k * 4 + 0 + e)) fun e => δ (k * 4 + 0 + e)) ≤ …
  · refine le_trans (le_of_eq ?_) (hm.le _)
    --> ⊢ … = bil nm (fun i j => Rm (nt + i) (nt + j)) (fun i => ∑ j ∈ range nm, Um i j • y (k * 4 + nt + j)) fun i => ∑ j ∈ range nm, Um i j • y (k * 4 + nt + j)
    have e1 : ∀[j:nt] δ (k*4+j) = 0 := fun j hj => by simp [hδ, blk2 hj]
    have e2 : ∀ j, δ (k*4+(nt+j)) = Σ[e:nm] Um j e • y (k*4+nt+e) := fun j => by rw [← add_assoc, hδ, blk3]
    simp +contextual only [↓sumS, bil, sum_range_add _ nt nm, add_zero, e1, e2, inner_zero_left, inner_zero_right, mul_zero, sum_const_zero, zero_add]
end QM
end
end

-- Module AC
section
noncomputable section
namespace QM
open Finset
open Numerics (psd)
open scoped RealInnerProductSpace
variable {H : Type*} [SeminormedAddCommGroup H] [InnerProductSpace ℝ H]
variable {M n m : ℕ} {SP SQ P : T2} {a c b d an : Ops H} {num : ℕ → H →ₗ[ℝ] H}
set_option maxHeartbeats 2000000
theorem CAR.anti (h : CAR M a c) (hm : m ≤ M) (x : T5) (y : T3) (G : ℕ → ℕ → T6) (X : T6) (Y : T3)
    (hG : ∀ t k l p T K L P, G t k l p T K L P = Σ[i:n] x t k l p i * x T K L P i)
    (hX : ∀ s r t k l p, X s r t k l p = Σ[i:n] y s r i * x t k l p i)
    (hY : ∀ s p q, Y s p q = Σ[i:n] y s p i * y s q i) (v : H) :
    Σ[i:n] Σ[s:2] Nm[op3 M m a c (fun t k l p => x t k l p i) (fun r => y s r i) s v]
      ≤ ev M a (Σ[s:2] Σ[r:m] Y s r r) (ac1 m G X) (ac2 M m G) v := by
  have h0 : 0 ≤ Σ[i:n] Σ[s:2] Nm[Σ[t:2] Σ[k l:m] Σ[p:M] x t k l p i • c s k (c t l (a t p v)) - Σ[r:m] y s r i • c s r v] := by spos
  have m33 : ∀ s t T, ∀[k l K L:m] ∀[p P:M] ⟪c t p (a t l (a s k v)), c T P (a T L (a s K v))⟫ + ⟪c s k (c t l (a t p v)), c s K (c T L (a T P v))⟫ =
      kd t T*kd p P*⟪a t l (a s k v), a T L (a s K v)⟫ + (kd k K*kd t T*kd l L - kd s t*kd K l*kd s T*kd k L)*⟪a t p v, a T P v⟫
      + kd k K*⟪a T L (a t p v), a T P (a t l v)⟫ - kd s t*kd K l*⟪a T L (a t p v), a T P (a s k v)⟫
      - kd s T*kd k L*⟪a s K (a t p v), a T P (a t l v)⟫ - kd t T*kd l L*⟪a s K (a t p v), a s k (a T P v)⟫ := by
    intro s t T k hk l hl K hK L hL p hp P hP
    --> s t T k : ℕ;  hk : k ∈ range m;  l : ℕ;  hl : l ∈ range m;  K : ℕ;  hK : K ∈ range m;  L : ℕ
    --> hL : L ∈ range m;  p : ℕ;  hp : p ∈ range M;  P : ℕ;  hP : P ∈ range M
    have e : ⟪a T P (a t l (a s k v)), a t p (a T L (a s K v))⟫ = ⟪a T L (a s K (a t p v)), a t l (a s k (a T P v))⟫ := by
      rw [h.aa T P, h.aa T P, h.aa t p, h.aa t p, real_inner_comm]; /-> ⊢ ⟪-(a T L) (-(a s K) ((a t p) v)), -(a t l) (-(a s k) ((a T P) v))⟫ = … -/ simp
    rw [h.cc1 hp hP, h.cc2 (rle hm hk) (rle hm hl) (rle hm hK) (rle hm hL), e, h.aa T P t l, h.aa T P s k]
    simp only [↓sumS, inner_neg_right]; ring
  have m13 : ∀ s t, ∀[r k l:m] ∀ p, ⟪a s r v, c t p (a t l (a s k v))⟫ + ⟪c s r v, c s k (c t l (a t p v))⟫ =
      kd r k*⟪a t l v, a t p v⟫ - kd s t*kd r l*⟪a s k v, a t p v⟫ := by
    intro s t r hr k hk l hl p
    --> s t r : ℕ;  hr : r ∈ range m;  k : ℕ;  hk : k ∈ range m;  l : ℕ;  hl : l ∈ range m;  p : ℕ
    rw [h.cc1 (rle hm hr) (rle hm hk), h.ac (rle hm hr) (rle hm hl), h.aa s r t p]
    --> ⊢ … + (kd s s * kd r k * ⟪v, (c t l) ((a t p) v)⟫ - ⟪(a s k) v, (kd s t * kd r l) • (a t p) v - (c t l) (-(a t p) ((a s r) v))⟫) = …
    simp only [↓sumS, inner_sub_right, h.ca', real_inner_smul_right, inner_neg_right, kd_self]
    --> ⊢ ⟪(a t p) ((a s r) v), (a t l) ((a s k) v)⟫ + (1 * kd r k * ⟪(a t l) v, (a t p) v⟫ - (… - -⟪(a t l) ((a s k) v), (a t p) ((a s r) v)⟫)) = kd r k * ⟪(a t l) v, (a t p) v⟫ - kd s t * kd r l * ⟪(a s k) v, (a t p) v⟫
    rw [real_inner_comm (a t p (a s r v))]; /-> ⊢ … + (1 * kd r k * ⟪(a t l) v, (a t p) v⟫ - (… - -⟪(a t p) ((a s r) v), (a t l) ((a s k) v)⟫)) = … -/ ring
  have m11 : ∀ s, ∀[p q:m] ⟪a s q v, a s p v⟫ + ⟪c s p v, c s q v⟫ = kd p q*Nm[v] := by
    intro s p hp q hq; rw [h.cc1 (rle hm hp) (rle hm hq), kd_self]; /-> s p : ℕ;  hp : p ∈ range m;  q : ℕ;  hq : q ∈ range m  ⊢ ⟪(a s q) v, (a s p) v⟫ + (1 * kd p q * ⟪v, v⟫ - ⟪(a s q) v, (a s p) v⟫) = kd p q * ⟪v, v⟫ -/ ring
  trans (Σ[s t:2] Σ[k l:m] Σ[p:M] Σ[T:2] Σ[K L:m] Σ[P:M] G t k l p T K L P * (⟪c t p (a t l (a s k v)), c T P (a T L (a s K v))⟫ + ⟪c s k (c t l (a t p v)), c s K (c T L (a T P v))⟫))
    - 2*(Σ[s t:2] Σ[r k l:m] Σ[p:M] X s r t k l p * (⟪a s r v, c t p (a t l (a s k v))⟫ + ⟪c s r v, c s k (c t l (a t p v))⟫))
    + Σ[s:2] Σ[p q:m] Y s p q * (⟪a s q v, a s p v⟫ + ⟪c s p v, c s q v⟫)
  · clear m33 m13 m11; revert h0; tensor [op3, hG, hX, hY] []
  · apply le_of_eq
    simp +contextual only [↓sumS, m33, m13, m11]
    clear m33 m13 m11 h0
    simp only [↓sumS, ev, ev1, ev2, ac1, ac2, ite_ms, sum_sub_distrib, ms_add, ms_sub]
    dsum [sum_ms hm]; tensor [] []
end QM
end
end

-- Module Cross
section
noncomputable section
namespace QM
open Finset
open Numerics (psd)
open scoped RealInnerProductSpace
variable {H : Type*} [SeminormedAddCommGroup H] [InnerProductSpace ℝ H]
variable {M n m : ℕ} {SP SQ P : T2} {a c b d an : Ops H} {num : ℕ → H →ₗ[ℝ] H}
set_option maxHeartbeats 2000000
variable {k nt nm : ℕ} {q sw : ℕ → ℕ}
theorem sym_tail (hs : ∀[e:nt] sw e ∈ range nt ∧ sw (sw e) = e) {X Ft : T3} (hX : ∀[e:nt] ∀ μ ν, X e μ ν + X (sw e) ν μ = Ft e μ ν + Ft (sw e) ν μ)
    (g : T3) (hg : ∀[e:nt] ∀ μ ν, g (sw e) ν μ = g e μ ν) : Σ[e:nt] Σ[μ ν:n] Ft e μ ν * g e μ ν = Σ[e:nt] Σ[μ ν:n] X e μ ν * g e μ ν := by
  have k : ∀ X : T3, Σ[e:nt] Σ[μ ν:n] (X e μ ν + X (sw e) ν μ) * g e μ ν = 2 * Σ[e:nt] Σ[μ ν:n] X e μ ν * g e μ ν := fun X => by
    --> hX : ∀ e ∈ range nt, ∀ (μ ν : ℕ), X✝ e μ ν + X✝ (sw e) ν μ = Ft e μ ν + Ft (sw e) ν μ
    --> ⊢ ∑ e ∈ range nt, ∑ μ ∈ range n, ∑ ν ∈ range n, (X e μ ν + X (sw e) ν μ) * g e μ ν = 2 * …
    simp only [add_mul, sum_add_distrib, two_mul]; congr 1
    --> ⊢ ∑ x ∈ range nt, ∑ x_1 ∈ range n, ∑ x_2 ∈ range n, X (sw x) x_2 x_1 * g x x_1 x_2 = ∑ x ∈ range nt, ∑ x_1 ∈ range n, ∑ x_2 ∈ range n, X x x_1 x_2 * g x x_1 x_2
    refine sum_nbij' sw sw (fun e he => (hs e he).1) (fun e he => (hs e he).1) (fun e he => (hs e he).2) (fun e he => (hs e he).2) fun e he => ?_
    --> e : ℕ;  he : e ∈ range nt
    --> ⊢ ∑ x ∈ range n, ∑ x_1 ∈ range n, X (sw e) x_1 x * g e x x_1 = ∑ x ∈ range n, ∑ x_1 ∈ range n, X (sw e) x x_1 * g (sw e) x x_1
    rw [sum_comm]; /-> ⊢ ∑ y ∈ range n, ∑ x ∈ range n, X (sw e) y x * g e x y = … -/ simp only [hg e he]
  have := k X
  --> this : ∑ e ∈ range nt, ∑ μ ∈ range n, ∑ ν ∈ range n, (X e μ ν + X (sw e) ν μ) * g e μ ν = 2 * ∑ e ∈ range nt, ∑ μ ∈ range n, ∑ ν ∈ range n, X e μ ν * g e μ ν
  simp +contextual only [↓sumS, hX] at this
  --> this : ∑ e ∈ range nt, ∑ μ ∈ range n, ∑ ν ∈ range n, (Ft e μ ν + Ft (sw e) ν μ) * g e μ ν = …
  linarith [k Ft]
theorem CAR.xi_swap (h : CAR M a c) (W : T2) (s t v) : xi m a W t s v = - xi m a (fun k l => W l k) s t v := by
  simp only [xi, h.aa s _ t]; /-> ⊢ ∑ x ∈ range m, ∑ x_1 ∈ range m, W x x_1 • -(a t x) ((a s x_1) v) = -∑ x ∈ range m, ∑ x_1 ∈ range m, W x_1 x • (a t x_1) ((a s x) v) -/ vtensor [] []
namespace PQ
variable (h : PQ M n SP SQ P a c b d an num)
include h
theorem crossT (X Λ : T3) (ξ : ℕ → ℕ → ℕ → H) (v) :
    Σ[e:nt] Σ[μ ν:n] X e μ ν * Σ[s t:2] ⟪ξ s t e, an t ν (an s μ v)⟫ =
    Σ[s:2] Σ[μ:n] ⟪Σ[t:2] Σ[e:nt] Σ[ν:n] (X e μ ν • (d t ν (ξ s t e) + Σ[p:M] SP ν p • c t p (ξ s t e)) - Σ[p:M] (X e ν μ * Λ t ν p) • c t p (ξ t s e)), an s μ v - Σ[p:M] Λ s μ p • a s p v⟫
    + Σ[s t:2] Σ[e:nt] Σ[r u:M] (Σ[μ ν:n] X e μ ν * (Λ s μ r * Λ t ν u)) * ⟪ξ s t e, a t u (a s r v)⟫ := by
  have e1 : ∀ t ν x y, ⟪d t ν x + Σ[p:M] SP ν p • c t p x, y⟫ = ⟪x, an t ν y⟫ := fun t ν x y => by tensor [h.han, h.db, h.ca] []
  have e2 : ∀ s t e p r, ⟪ξ t s e, a t p (a s r v)⟫ = -⟪ξ t s e, a s r (a t p v)⟫ := fun s t e p r => by rw [h.aa t, inner_neg_right]
  simp only [↓sumS, sum_inner, inner_sub_left, real_inner_smul_left, e1, h.ca]
  --> ⊢ … = ∑ s ∈ range 2, ∑ μ ∈ range n, ∑ i ∈ range 2, ∑ i_1 ∈ range nt, ∑ i_2 ∈ range n, (X i_1 μ i_2 * ⟪ξ s i i_1, (an i i_2) ((an s μ) v - ∑ p ∈ range M, Λ s μ p • (a s p) v)⟫ - ∑ i_3 ∈ range M, X i_1 i_2 μ * Λ i i_2 i_3 * ⟪ξ i s i_1, (a i i_3) ((an s μ) v - ∑ p ∈ range M, Λ s μ p • (a s p) v)⟫) + …
  tensor [h.ana, e2] []

theorem cross (hq : ∀ j, q j ∈ range n) {X Ft Λ W' Wt Pm hP : T3} {Ro L : T2} {T : T6} {x : T5} {hL : T4}
    (hs : ∀[e:nt] sw e ∈ range nt ∧ sw (sw e) = e) (hX : ∀[e:nt] ∀ μ ν, X e μ ν + X (sw e) ν μ = Ft e μ ν + Ft (sw e) ν μ)
    (hW : ∀[e:nt] W' (k*4+e) = Wt e) (hWs : ∀[e:nt] ∀[p r:m] Wt (sw e) r p = Wt e p r)
    (hT : ∀ s t p l r u, T s t p l r u = Σ[o:4] (Σ[j:k] W' (j*4+o) p l * Λ s (q j) r) * Ro o u
      + Σ[e:nt] Wt e p l * (Σ[μ ν:n] X e μ ν * (Λ s μ r * Λ t ν u)) + Σ[e:nm] W' (k*4+nt+e) p l * Pm e r u)
    (hx : ∀ t r l p i, x t r l p i = Σ[o:4] Ro o p * (Σ[j:k] L i (q j) * W' (j*4+o) r l) + Σ[e:nt] (Wt e r l * hP e p i + Wt e l r * hL t e p i))
    (hhP : ∀ e p i, hP e p i = Σ[μ ν:n] X e μ ν * (L i μ * SP ν p)) (hhL : ∀ t e p i, hL t e p i = Σ[μ ν:n] X e μ ν * (Λ t μ p * L i ν))
    {v} {pr : ℕ → ℕ → ℕ → H}
    (p1 : ∀ s t, ∀[j:k] ∀[o:4] pr s t (j*4+o) = lc M (a t) (Ro o) (an s (q j) v))
    (p2 : ∀ s t, ∀[e:nt] pr s t (k*4+e) = Σ[μ ν:n] Ft e μ ν • an t ν (an s μ v))
    (p3 : ∀ s t, ∀[e:nm] pr s t (k*4+nt+e) = Σ[r u:M] Pm e r u • a t u (a s r v)) :
    ∃ C : ℕ → ℕ → H, (Σ[s t:2] Σ[i:k*4+nt+nm] ⟪xi m a (W' i) s t v, pr s t i⟫ =
      Σ[s:2] Σ[μ:n] ⟪C s μ, an s μ v - Σ[p:M] Λ s μ p • a s p v⟫ + Σ[s t:2] Σ[p l:m] Σ[r u:M] T s t p l r u * ⟪a t l (a s p v), a t u (a s r v)⟫) ∧
      ∀ s i (y : T1), Σ[j:n] L i j • C s j - Σ[r:m] y r • a s r v =
        Σ[t:2] Σ[e:nt] lc n (d t) (fun ν => Σ[μ:n] L i μ * X e μ ν) (xi m a (Wt e) s t v) + op3 M m a c (fun t r l p => x t r l p i) y s v := by
  have e1 := (sym_tail (n := n) hs hX (fun e μ ν => Σ[s t:2] ⟪xi m a (Wt e) s t v, an t ν (an s μ v)⟫) fun e he μ ν => by
    --> e : ℕ;  he : e ∈ range nt;  μ ν : ℕ
    --> ⊢ ∑ s ∈ range 2, ∑ t ∈ range 2, ⟪xi m a (Wt (sw e)) s t v, (an t μ) ((an s ν) v)⟫ = ∑ s ∈ range 2, ∑ t ∈ range 2, ⟪xi m a (Wt e) s t v, (an t ν) ((an s μ) v)⟫
    rw [sum_comm]; refine sum_congr rfl fun s _ => sum_congr rfl fun t _ => ?_
    --> s : ℕ;  x✝¹ : s ∈ range 2;  t : ℕ;  x✝ : t ∈ range 2
    --> ⊢ ⟪xi m a (Wt (sw e)) t s v, (an s μ) ((an t ν) v)⟫ = ⟪xi m a (Wt e) s t v, (an t ν) ((an s μ) v)⟫
    rw [h.toCAR.xi_swap _ s t, h.anan s, inner_neg_neg]
    --> ⊢ ⟪xi m a (fun k l => Wt (sw e) l k) s t v, (an t ν) ((an s μ) v)⟫ = …
    simp +contextual only [↓sumS, xi, hWs e he]).trans (h.crossT X Λ (fun s t e => xi m a (Wt e) s t v) v)
  refine ⟨fun s μ => Σ[j:k] kd (q j) μ • (Σ[t:2] Σ[o:4] Σ[p:M] Ro o p • c t p (xi m a (W' (j*4+o)) s t v)) +
    Σ[t:2] Σ[e:nt] Σ[ν:n] (X e μ ν • (d t ν (xi m a (Wt e) s t v) + Σ[p:M] SP ν p • c t p (xi m a (Wt e) s t v)) - Σ[p:M] (X e ν μ * Λ t ν p) • c t p (xi m a (Wt e) t s v)), ?_, fun s i y => ?_⟩
  --> ⊢ … = ∑ s ∈ range 2, ∑ μ ∈ range n, ⟪(fun s μ => ∑ j ∈ range k, kd (q j) μ • ∑ t ∈ range 2, ∑ o ∈ range 4, ∑ p ∈ range M, Ro o p • (c t p) (xi m a (W' (j * 4 + o)) s t v) + ∑ t ∈ range 2, ∑ e ∈ range nt, ∑ ν ∈ range n, (X e μ ν • ((d t ν) (xi m a (Wt e) s t v) + ∑ p ∈ range M, SP ν p • (c t p) (xi m a (Wt e) s t v)) - ∑ p ∈ range M, (X e ν μ * Λ t ν p) • (c t p) (xi m a (Wt e) t s v))) s μ, …⟫ + …
  · have e2 : ∀ f g : ℕ → H, Σ[μ:n] ⟪Σ[j:k] kd (q j) μ • f j, g μ⟫ = Σ[j:k] ⟪f j, g (q j)⟫ := fun f g => by
      --> f g : ℕ → H  ⊢ ∑ μ ∈ range n, ⟪∑ j ∈ range k, kd (q j) μ • f j, g μ⟫ = ∑ j ∈ range k, ⟪f j, g (q j)⟫
      rw [← sum_selv hq fun j μ => ⟪f j, g μ⟫]; /-> ⊢ ∑ μ ∈ range n, ⟪∑ j ∈ range k, kd (q j) μ • f j, g μ⟫ = ∑ i ∈ range n, ∑ l ∈ range k, kd (q l) i • ⟪f l, g i⟫ -/ tensor [] []
    simp only [↓sumS, inner_add_left, sum_add_distrib, e2]
    rw [eq_sub_of_add_eq e1.symm]; clear e1
    simp only [sum3]
    simp +contextual only [↓sumS, p1, p2, p3, hW]
    tensor [xi, hT, lc_apply, h.ca] []
  --> s i : ℕ;  y : T1
  --> ⊢ ∑ j ∈ range n, L i j • (fun s μ => ∑ j ∈ range k, kd (q j) μ • ∑ t ∈ range 2, ∑ o ∈ range 4, ∑ p ∈ range M, Ro o p • (c t p) (xi m a (W' (j * 4 + o)) s t v) + ∑ t ∈ range 2, ∑ e ∈ range nt, ∑ ν ∈ range n, (X e μ ν • ((d t ν) (xi m a (Wt e) s t v) + ∑ p ∈ range M, SP ν p • (c t p) (xi m a (Wt e) s t v)) - ∑ p ∈ range M, (X e ν μ * Λ t ν p) • (c t p) (xi m a (Wt e) t s v))) s j - ∑ r ∈ range m, y r • (a s r) v = …
  · have e2 : ∀ f : ℕ → H, Σ[μ:n] L i μ • Σ[j:k] kd (q j) μ • f j = Σ[j:k] L i (q j) • f j := fun f => by
      --> f : ℕ → H  ⊢ ∑ μ ∈ range n, L i μ • ∑ j ∈ range k, kd (q j) μ • f j = ∑ j ∈ range k, L i (q j) • f j
      rw [← sum_selv hq fun j μ => L i μ • f j]; /-> ⊢ … = ∑ i_1 ∈ range n, ∑ l ∈ range k, kd (q l) i_1 • L i i_1 • f l -/ vtensor [] []
    clear e1
    simp only [smul_add (L i _), sum_add_distrib, e2, h.toCAR.xi_swap _ s]
    --> ⊢ ∑ j ∈ range k, L i (q j) • … + ∑ x ∈ range n, L i x • ∑ x_1 ∈ range 2, ∑ x_2 ∈ range nt, ∑ x_3 ∈ range n, (X x_2 x x_3 • ((d x_1 x_3) (xi m a (Wt x_2) s x_1 v) + ∑ p ∈ range M, SP x_3 p • (c x_1 p) (xi m a (Wt x_2) s x_1 v)) - ∑ x_4 ∈ range M, (X x_2 x_3 x * Λ x_1 x_3 x_4) • (c x_1 x_4) (-xi m a (fun k l => Wt x_2 l k) s x_1 v)) - ∑ r ∈ range m, y r • (a s r) v = …
    vtensor [xi, op3, lc_apply, hx, hhP, hhL] []

theorem sideB (hm : m ≤ M) {A Z G H0 La L ZS Lq dQ : T2} {X Λ Wt lam Y hb1 : T3} {x : T5} {GG XX} {θ τ ω : ℝ} (χ : T1)
    (hG : ∀ i j, G i j = Σ[k:n] L k i * L k j)
    (hZ : ∀ i j, Z i j = Σ[e:nt] Σ[μ:n] X e μ i * Σ[ν:n] X e ν j * G μ ν)
    (hQ : ∀ e f, dQ e f = Σ[μ ν:n] X e μ ν * Σ[i j:n] X f i j * (G μ i * SQ ν j))
    (hS : ∀ i p, ZS i p = Σ[j:n] Z i j * SP j p) (hL : ∀ i p, Lq i p = 2*(30*((1+θ)*ω+τ))*ZS i p - Σ[r:M] P r i * (H0 r p + (30*((1+θ)*ω+τ))*Σ[j:n] SP j r*ZS j p))
    (hp : psd (n+n) fun i j => if i < n then (if j < n then A i j - (30*((1+θ)*ω+τ))*Z i j + Σ[p:M] Lq i p*P p j else kd (j-n) i - Σ[p:M] La (j-n) p*P p i)
      else (if j < n then kd (i-n) j - Σ[p:M] La (i-n) p*P p j else G (i-n) (j-n)))
    (hΛ : ∀ s j p, Λ s j p = La j p - if p < m then Σ[i:n] L i j * lam s p i else 0)
    (hGG : ∀ t k l p T K L P, GG t k l p T K L P = Σ[i:n] x t k l p i * x T K L P i)
    (hXX : ∀ s r t k l p, XX s r t k l p = Σ[i:n] lam s r i * x t k l p i) (hY : ∀ s p q, Y s p q = Σ[i:n] lam s p i * lam s q i)
    (h1 : ∀ s p r, hb1 s p r = H0 p r + (if p < m then (if r < m then Y s p r else 0) else 0) - 30*ω/τ*(1-χ p)*(1-χ r)*Σ[k l:m] GG s k l p s k l r)
    (hω : 0 ≤ ω) (hW : ∀ w : ℕ → ℕ → H, 0 ≤ Σ[p q r u:m] (ω*kd p r*kd q u - Σ[e:nt] Wt e p q*Wt e r u)*⟪w p q, w r u⟫) (hθ : 0 < θ) (hτ : 0 < τ)
    {v u} (hv : Tot num 7 v) (hu : ∀[s:2] ∀[i:n] Null (b s i u)) {C : ℕ → ℕ → H}
    (hC : ∀ s i (y : T1), Σ[j:n] L i j • C s j - Σ[r:m] y r • a s r v =
        Σ[t:2] Σ[e:nt] lc n (d t) (fun ν => Σ[μ:n] L i μ * X e μ ν) (xi m a (Wt e) s t v) + op3 M m a c (fun t r l p => x t r l p i) y s v) :
    ev1 M a hb1 v - (1+θ)*Σ[s t:2] Σ[e f:nt] dQ e f * ⟪xi m a (Wt e) s t v, xi m a (Wt f) s t v⟫
      - ev M a (Σ[s:2] Σ[r:m] Y s r r) (ac1 m GG XX) (ac2 M m GG) v
      - θ⁻¹ * ev M a (Σ[s:2] Σ[r:m] Y s r r) (ac1 m (fun t k l p T K L P => χ p*χ P*GG t k l p T K L P) (fun s r t k l p => χ p*XX s r t k l p))
        (ac2 M m fun t k l p T K L P => χ p*χ P*GG t k l p T K L P) (v-u) ≤
      Σ[s:2] bil n A (an s · v) (an s · v) + 2*Σ[s:2] Σ[μ:n] ⟪C s μ, an s μ v - Σ[p:M] Λ s μ p • a s p v⟫ := by
  have e1 := sum_le_sum (s := range 2) fun s _ => one_step (fun i j => by tensor [hZ, hG] []) hG hS hL hp (an s · v) (b s · v) (C s) (a s · v)
    (fun i => Σ[r:m] lam s r i • a s r v) (fun p => h.haP s p v) (fun i => h.han s i v)
  have e2 := sum_le_sum (s := range n) fun i _ => h.square hm hω hW hθ hτ hv hu (fun e ν => Σ[μ:n] L i μ * X e μ ν) (fun s r => lam s r i) (fun t r l p => x t r l p i) χ
  have e3 := h.toCAR.anti hm x lam GG XX Y hGG hXX hY v
  --> e3 : ∑ i ∈ range n, ∑ s ∈ range 2, ⟪op3 M m a c (fun t k l p => x t k l p i) (fun r => lam s r i) s v, op3 M m a c (fun t k l p => x t k l p i) (fun r => lam s r i) s v⟫ ≤ ev M a (∑ s ∈ range 2, ∑ r ∈ range m, Y s r r) (ac1 m GG XX) (ac2 M m GG) v
  have e4 := mul_le_mul_of_nonneg_left (h.toCAR.anti (n := n) hm (fun t k l p i => χ p*x t k l p i) lam (fun t k l p T K L P => χ p*χ P*GG t k l p T K L P) (fun s r t k l p => χ p*XX s r t k l p) Y
    (by intros; tensor [hGG] []) (by intros; tensor [hXX] []) hY (v-u)) (inv_pos.2 hθ).le
  have f1 : ∀ s j, an s j v - Σ[p:M] La j p • a s p v + Σ[i:n] L i j • Σ[r:m] lam s r i • a s r v = an s j v - Σ[p:M] Λ s j p • a s p v := fun s j => by
    --> s j : ℕ
    --> ⊢ (an s j) v - ∑ p ∈ range M, La j p • (a s p) v + ∑ i ∈ range n, L i j • ∑ r ∈ range m, lam s r i • (a s r) v = (an s j) v - ∑ p ∈ range M, Λ s j p • (a s p) v
    have : ∀ f : T1, Σ[p:M] (if p < m then f p else 0) • a s p v = Σ[p:m] f p • a s p v := fun f => by
      --> f : T1  ⊢ ∑ p ∈ range M, (if p < m then f p else 0) • (a s p) v = ∑ p ∈ range m, f p • (a s p) v
      simp only [ite_smul, zero_smul, ← sum_filter]; congr 1; ext; simp; omega
    simp only [hΛ, sub_smul, sum_sub_distrib, this]; /-> ⊢ … = (an s j) v - (∑ x ∈ range M, La j x • (a s x) v - ∑ p ∈ range m, (∑ i ∈ range n, L i j * lam s p i) • (a s p) v) -/ vtensor [] []
  simp only [f1, hC] at e1
  rw [sum_comm] at e2
  simp only [sum_add_distrib (s := range 2), sum_sub_distrib (s := range 2), ← mul_sum] at e1
  simp only [sum_add_distrib (s := range n), ← mul_sum] at e2
  have g1 : Σ[i:n] Σ[s t:2] Σ[e f:nt] (Σ[j l:n] (Σ[μ:n] L i μ * X e μ j)*SQ j l*Σ[μ:n] L i μ * X f μ l)*⟪xi m a (Wt e) s t v, xi m a (Wt f) s t v⟫ =
      Σ[s t:2] Σ[e f:nt] dQ e f * ⟪xi m a (Wt e) s t v, xi m a (Wt f) s t v⟫ := by clear e1 e2 e3 e4; tensor [hQ, hG] []
  have g2 : Σ[i:n] Σ[t:2] Σ[e:nt] Nm[lc n (b t) (fun ν => Σ[μ:n] L i μ * X e μ ν) v] = Σ[s:2] bil n Z (b s · v) (b s · v) := by
    clear e1 e2 e3 e4 g1; tensor [hZ, hG, bil, lc_apply] []
  have g3 : ev1 M a hb1 v = Σ[s:2] bil M H0 (a s · v) (a s · v) + Σ[s:2] Σ[i:n] Nm[Σ[r:m] lam s r i • a s r v]
      - 30*ω/τ*Σ[i:n] Σ[t:2] Σ[k l:m] Nm[lc M (a t) (fun p => (1-χ p)*x t k l p i) v] := by
    clear e1 e2 e3 e4 g1 g2; simp only [↓sumS, ev1, h1]; dsum [ite_ms, sum_ms hm]; tensor [hY, hGG, bil, lc_apply] []
  rw [g1, g2] at e2
  linarith
end PQ
end QM
end
end

-- Module Cert
section
noncomputable section
namespace QM
open Finset
open Numerics (psd)
open scoped RealInnerProductSpace
variable {H : Type*} [SeminormedAddCommGroup H] [InnerProductSpace ℝ H]
variable {M n m : ℕ} {SP SQ P : T2} {a c b d an : Ops H} {num : ℕ → H →ₗ[ℝ] H}
set_option maxHeartbeats 2000000
def gram (L : ℕ → ℕ → ℕ → ℕ) (O : ℕ → ℕ → ℕ → ℕ) (F : T1) : T6 := fun k p q l r u =>
  Σ[i:min (L k p q) (L l r u)] F (O k p q + i) * F (O l r u + i)
theorem gram_pos (L O F) {ι : Type} (S : Finset ι) (k p q : ι → ℕ) (v : ι → H) :
    0 ≤ ∑ I ∈ S, ∑ J ∈ S, gram L O F (k I) (p I) (q I) (k J) (p J) (q J) * ⟪v I, v J⟫ := by
  obtain ⟨R, f, e⟩ : ∃ (R : ℕ) (f : ι → T1), ∀ I ∈ S, ∀ J ∈ S, gram L O F (k I) (p I) (q I) (k J) (p J) (q J) = Σ[i:R] f I i * f J i := by
    refine ⟨S.sup fun I => L (k I) (p I) (q I), fun I i => ms (L (k I) (p I) (q I)) i (F (O (k I) (p I) (q I) + i)), fun I hI J _ => ?_⟩
    --> I : ι;  hI : I ∈ S;  J : ι;  x✝ : J ∈ S
    --> ⊢ … = ∑ i ∈ range (S.sup fun I => L (k I) (p I) (q I)), (fun I i => ms (L (k I) (p I) (q I)) i (F (O (k I) (p I) (q I) + i))) I i * (fun I i => ms (L (k I) (p I) (q I)) i (F (O (k I) (p I) (q I) + i))) J i
    rw [gram, ← sum_ms ((min_le_left _ _).trans (le_sup (f := fun I => L (k I) (p I) (q I)) hI))]
    --> ⊢ ∑ k_1 ∈ …, ms (min (L (k I) (p I) (q I)) (L (k J) (p J) (q J))) k_1 (F (O (k I) (p I) (q I) + k_1) * F (O (k J) (p J) (q J) + k_1)) = ∑ i ∈ range (S.sup fun I => L (k I) (p I) (q I)), …
    seq; simp only [↓sumS, ms, lt_min_iff]; /-> x✝¹ : ℕ;  x✝ : x✝¹ ∈ range (S.sup fun I => L (k I) (p I) (q I))  ⊢ (if x✝¹ < L (k I) (p I) (q I) ∧ x✝¹ < L (k J) (p J) (q J) then F (O (k I) (p I) (q I) + x✝¹) * F (O (k J) (p J) (q J) + x✝¹) else 0) = (if x✝¹ < L (k I) (p I) (q I) then F (O (k I) (p I) (q I) + x✝¹) else 0) * if x✝¹ < L (k J) (p J) (q J) then F (O (k J) (p J) (q J) + x✝¹) else 0 -/ split_ifs <;> simp_all
  have : 0 ≤ Σ[i:R] Nm[∑ I ∈ S, f I i • v I] := by spos
  simp +contextual only [↓sumS, e]
  --> ⊢ 0 ≤ ∑ I ∈ S, ∑ J ∈ S, (∑ i ∈ range R, f I i * f J i) * ⟪v I, v J⟫
  refine this.trans_eq ?_
  --> ⊢ ∑ i ∈ range R, ⟪∑ I ∈ S, f I i • v I, ∑ I ∈ S, f I i • v I⟫ = …
  simp only [↓sumS, sum_inner]; simp only [↓sumS, inner_sum, sum_mul]; rw [sum_comm]; refine sum_congr rfl fun _ _ => ?_
  --> x✝¹ : ι;  x✝ : x✝¹ ∈ S
  --> ⊢ ∑ x ∈ range R, ∑ i ∈ S, ⟪f x✝¹ x • v x✝¹, f i x • v i⟫ = ∑ J ∈ S, ∑ i ∈ range R, f x✝¹ i * f J i * ⟪v x✝¹, v J⟫
  rw [sum_comm]; seq; rw [real_inner_smul_left, real_inner_smul_right]; /-> x✝⁴ : x✝⁵ ∈ S;  x✝² : x✝³ ∈ S;  x✝ : x✝¹ ∈ range R  ⊢ f x✝⁵ x✝¹ * (f x✝³ x✝¹ * ⟪v x✝⁵, v x✝³⟫) = f x✝⁵ x✝¹ * f x✝³ x✝¹ * ⟪v x✝⁵, v x✝³⟫ -/ ring
def rem0 (M : ℕ) (Y : T6) (h : ℝ) : ℝ := h - Y 10 0 0 10 0 0
  - (Σ[s t:2] Σ[p q:M] Y (6+2*s+t) p q (6+2*s+t) p q) + Σ[s:2] Σ[p q:M] Y (6+2*s+s) p q (6+2*s+s) q p
def rem1 (M : ℕ) (Y : T6) (h : T3) : T3 := fun s p r => h s p r - Y 10 0 0 s p r - Y s p r 10 0 0
  + Σ[q:M] ((Σ[t:2] (Y (6+2*t+s) q p (6+2*t+s) q r + Y (6+2*s+t) p q (6+2*s+t) r q - Y (2+2*s+t) p q (2+2*s+t) r q))
    - Y s p q s r q - Y (6+2*s+s) q p (6+2*s+s) r q - Y (6+2*s+s) p q (6+2*s+s) q r)
def rem2 (Y : T6) (A : T4) (h : T6) : T6 := fun s t p q r u => h s t p q r u - Y s p r t u q
  + Y (2+2*s+t) p u (2+2*s+t) r q - Y (6+2*s+t) p q (6+2*s+t) r u - (if q = u then A s t p r else 0)

theorem CAR.sos (h : CAR M a c) (L O F) (Y : T6) (hY : Y = gram L O F) (A : T4) (h0 h1 h2) {N : T1} {v : H} (hv : Eig (NP M a c) N v) :
    ev M a (rem0 M Y h0) (fun s p r => rem1 M Y h1 s p r + Σ[t:2] (N t - kd t s) * A s t p r) (rem2 Y A h2) v ≤ ev M a h0 h1 h2 v := by
  have g0 := gram_pos L O F (insertNone (range 2 ×ˢ range M ×ˢ range M)) (·.elim 10 (·.1)) (·.elim 0 (·.2.1)) (·.elim 0 (·.2.2))
    (·.elim v fun I => c I.1 I.2.2 (a I.1 I.2.1 v))
  --> g0 : 0 ≤ ∑ I ∈ insertNone (range 2 ×ˢ range M ×ˢ range M), ∑ J ∈ insertNone (range 2 ×ˢ range M ×ˢ range M), gram L O F (I.elim 10 fun x => x.1) (I.elim 0 fun x => x.2.1) (I.elim 0 fun x => x.2.2) (J.elim 10 fun x => x.1) (J.elim 0 fun x => x.2.1) (J.elim 0 fun x => x.2.2) * ⟪I.elim v fun I => (c I.1 I.2.2) ((a I.1 I.2.1) v), J.elim v fun I => (c I.1 I.2.2) ((a I.1 I.2.1) v)⟫
  have g : ∀ (k) (w : ℕ → ℕ → ℕ → ℕ → H), 0 ≤ Σ[s t:2] Σ[p q r u:M] Y (k+2*s+t) p q (k+2*s+t) r u * ⟪w s t p q, w s t r u⟫ := fun k w =>
    sum_nonneg fun s _ => sum_nonneg fun t _ => by
      --> k : ℕ;  w : ℕ → ℕ → ℕ → ℕ → H;  s : ℕ;  x✝¹ : s ∈ range 2;  t : ℕ;  x✝ : t ∈ range 2
      --> ⊢ 0 ≤ ∑ p ∈ range M, ∑ q ∈ range M, ∑ r ∈ range M, ∑ u ∈ range M, Y (k + 2 * s + t) p q (k + 2 * s + t) r u * ⟪w s t p q, w s t r u⟫
      simpa only [sum_product, hY] using gram_pos L O F (range M ×ˢ range M) (fun _ => k+2*s+t) (·.1) (·.2) fun I => w s t I.1 I.2
  have g1 := g 2 fun s t p q => c t q (a s p v)
  --> g1 : 0 ≤ ∑ s ∈ range 2, ∑ t ∈ range 2, ∑ p ∈ range M, ∑ q ∈ range M, ∑ r ∈ range M, ∑ u ∈ range M, Y (2 + 2 * s + t) p q (2 + 2 * s + t) r u * ⟪(c t q) ((a s p) v), (c t u) ((a s r) v)⟫
  have g2 := g 6 fun s t p q => c s p (c t q v)
  --> g2 : 0 ≤ ∑ s ∈ range 2, ∑ t ∈ range 2, ∑ p ∈ range M, ∑ q ∈ range M, ∑ r ∈ range M, ∑ u ∈ range M, Y (6 + 2 * s + t) p q (6 + 2 * s + t) r u * ⟪(c s p) ((c t q) v), (c s r) ((c t u) v)⟫
  have e0 : ∀ s t p r, ∀[q u:M] ⟪c s q (a s p v), c t u (a t r v)⟫ = kd s t*kd q u*⟪a s p v, a t r v⟫ + ⟪a t u (a s p v), a t r (a s q v)⟫ := by
    intro s t p r q hq u hu; rw [h.cc1 hq hu, h.aa s q]; /-> s t p r q : ℕ;  hq : q ∈ range M;  u : ℕ;  hu : u ∈ range M  ⊢ … - ⟪(a t u) ((a s p) v), -(a t r) ((a s q) v)⟫ = kd s t * kd q u * ⟪(a s p) v, (a t r) v⟫ + … -/ simp
  simp only [↓sumS, sum_insertNone, Option.elim, sum_product, ← hY] at g0
  --> g0 : 0 ≤ Y 10 0 0 10 0 0 * ⟪v, v⟫ + ∑ x ∈ range 2, ∑ x_1 ∈ range M, ∑ y ∈ range M, Y 10 0 0 x x_1 y * ⟪v, (c x y) ((a x x_1) v)⟫ + ∑ x ∈ range 2, ∑ x_1 ∈ range M, ∑ y ∈ range M, (Y x x_1 y 10 0 0 * ⟪(c x y) ((a x x_1) v), v⟫ + ∑ x_2 ∈ range 2, ∑ x_3 ∈ range M, ∑ y_1 ∈ range M, Y x x_1 y x_2 x_3 y_1 * ⟪(c x y) ((a x x_1) v), (c x_2 y_1) ((a x_2 x_3) v)⟫)
  simp +contextual only [↓sumS, e0] at g0
  --> g0 : 0 ≤ … + ∑ x ∈ range 2, ∑ x_1 ∈ range M, ∑ y ∈ range M, (… + ∑ x_2 ∈ range 2, ∑ x_3 ∈ range M, ∑ y_1 ∈ range M, Y x x_1 y x_2 x_3 y_1 * (kd x x_2 * kd y y_1 * ⟪(a x x_1) v, (a x_2 x_3) v⟫ + ⟪(a x_2 y_1) ((a x x_1) v), (a x_2 x_3) ((a x y) v)⟫))
  simp only [↓sumS, h.ca, h.ca'] at g0
  --> g0 : 0 ≤ Y 10 0 0 10 0 0 * ⟪v, v⟫ + ∑ x ∈ range 2, ∑ x_1 ∈ range M, ∑ y ∈ range M, Y 10 0 0 x x_1 y * ⟪(a x y) v, (a x x_1) v⟫ + ∑ x ∈ range 2, ∑ x_1 ∈ range M, ∑ y ∈ range M, (Y x x_1 y 10 0 0 * ⟪(a x x_1) v, (a x y) v⟫ + …)
  simp +contextual only [↓sumS, h.cc1] at g1
  --> g1 : 0 ≤ ∑ s ∈ range 2, ∑ t ∈ range 2, ∑ p ∈ range M, ∑ q ∈ range M, ∑ r ∈ range M, ∑ u ∈ range M, … * (kd t t * kd q u * ⟪(a s p) v, (a s r) v⟫ - ⟪(a t u) ((a s p) v), (a t q) ((a s r) v)⟫)
  simp +contextual only [↓sumS, h.cc2] at g2
  --> g2 : 0 ≤ ∑ s ∈ range 2, ∑ t ∈ range 2, ∑ p ∈ range M, ∑ q ∈ range M, ∑ r ∈ range M, ∑ u ∈ range M, … * ((kd p r * kd t t * kd q u - kd s t * kd r q * kd s t * kd p u) * ⟪v, v⟫ - kd p r * ⟪(a t u) v, (a t q) v⟫ + kd s t * kd r q * ⟪(a t u) v, (a s p) v⟫ + kd s t * kd p u * ⟪(a s r) v, (a t q) v⟫ - kd t t * kd q u * ⟪(a s r) v, (a s p) v⟫ + ⟪(a t u) ((a s r) v), (a t q) ((a s p) v)⟫)
  have g3 : Σ[s t:2] Σ[p r:M] A s t p r * ((N t - kd t s) * ⟪a s p v, a s r v⟫) = Σ[s t:2] Σ[p r:M] A s t p r * Σ[q:M] ⟪a t q (a s p v), a t q (a s r v)⟫ := by
    seq; /-> x✝⁶ : x✝⁷ ∈ range 2;  x✝⁴ : x✝⁵ ∈ range 2;  x✝² : x✝³ ∈ range M;  x✝ : x✝¹ ∈ range M  ⊢ A x✝⁷ x✝⁵ x✝³ x✝¹ * ((N x✝⁵ - kd x✝⁵ x✝⁷) * ⟪(a x✝⁷ x✝³) v, (a x✝⁷ x✝¹) v⟫) = A x✝⁷ x✝⁵ x✝³ x✝¹ * ∑ q ∈ range M, ⟪(a x✝⁵ q) ((a x✝⁷ x✝³) v), (a x✝⁵ q) ((a x✝⁷ x✝¹) v)⟫ -/ rw [← h.NP_inner, hv.low (h.NP_a ‹_› _) _ ‹_›, real_inner_smul_right]
  clear e0 g hY
  have := add_nonneg (add_nonneg g0 g1) (add_nonneg g2 (sub_nonneg.2 g3.le))
  rw [← sub_nonneg]; refine this.trans_eq ?_
  clear this g0 g1 g2 g3
  simp only [↓sumS, ev, ev1, ev2, rem0, rem1, rem2]
  dsum []; tensor [] []

theorem sum_tri {P Q : ℕ → ℕ} (h : ∀ p < M, ∀ q < p, P (p*(p-1)/2+q) = p ∧ Q (p*(p-1)/2+q) = q) (f : T2) (hf : ∀ p, f p p = 0) :
    Σ[p q:M] f p q = Σ[I:M*(M-1)/2] (f (P I) (Q I) + f (Q I) (P I)) := by
  induction M with
  --> h : ∀ p < 0, ∀ q < p, P (p * (p - 1) / 2 + q) = p ∧ Q (p * (p - 1) / 2 + q) = q
  --> ⊢ ∑ p ∈ range 0, ∑ q ∈ range 0, f p q = ∑ I ∈ range (0 * (0 - 1) / 2), (f (P I) (Q I) + f (Q I) (P I))
  | zero => simp
  | succ M ih =>
    --> ih : (∀ p < M, ∀ q < p, P (p * (p - 1) / 2 + q) = p ∧ Q (p * (p - 1) / 2 + q) = q) → ∑ p ∈ range M, ∑ q ∈ range M, f p q = ∑ I ∈ range (M * (M - 1) / 2), (f (P I) (Q I) + f (Q I) (P I))
    --> h : ∀ p < M + 1, ∀ q < p, P (p * (p - 1) / 2 + q) = p ∧ Q (p * (p - 1) / 2 + q) = q
    --> ⊢ ∑ p ∈ range (M + 1), ∑ q ∈ range (M + 1), f p q = ∑ I ∈ range ((M + 1) * (M + 1 - 1) / 2), (f (P I) (Q I) + f (Q I) (P I))
    rw [Nat.triangle_succ, sum_range_add _ (M*(M-1)/2), ← ih fun p hp => h p (by omega)]
    --> ⊢ … = ∑ p ∈ range M, ∑ q ∈ range M, f p q + ∑ x ∈ range M, (f (P (M * (M - 1) / 2 + x)) (Q (M * (M - 1) / 2 + x)) + f (Q (M * (M - 1) / 2 + x)) (P (M * (M - 1) / 2 + x)))
    have := fun q (hq : q ∈ range M) => h M (by omega) q (mem_range.1 hq)
    --> this : ∀ q ∈ range M, P (M * (M - 1) / 2 + q) = M ∧ Q (M * (M - 1) / 2 + q) = q
    simp +contextual only [↓sumS, this]
    --> ⊢ … = ∑ p ∈ range M, ∑ q ∈ range M, f p q + ∑ x ∈ range M, (f M x + f x M)
    simp only [↓sumS, sum_range_succ, sum_add_distrib, hf]; /-> ⊢ ∑ x ∈ range M, ∑ x_1 ∈ range M, f x x_1 + ∑ x ∈ range M, f M x + (∑ x ∈ range M, f x M + 0) = ∑ x ∈ range M, ∑ x_1 ∈ range M, f x x_1 + (∑ x ∈ range M, f M x + ∑ x ∈ range M, f x M) -/ ring
theorem sum_dm (n m : ℕ) (f : T2) : Σ[I:n*m] f (I/m) (I%m) = Σ[p:n] Σ[q:m] f p q := sum_range_div_mod n m f
theorem psd_pair {R : T4} (h : psd (M*M) fun I J => R (I/M) (I%M) (J/M) (J%M)) (w : ℕ → ℕ → H) :
    0 ≤ Σ[p q r u:M] R p q r u * ⟪w p q, w r u⟫ := by
  refine (psd_bil h fun I => w (I/M) (I%M)).trans_eq ?_
  --> ⊢ (bil (M * M) (fun I J => R (I / M) (I % M) (J / M) (J % M)) (fun I => w (I / M) (I % M)) fun I => w (I / M) (I % M)) = …
  rw [← sum_dm]; /-> ⊢ … = ∑ I ∈ range (M * M), ∑ r ∈ range M, ∑ u ∈ range M, R (I / M) (I % M) r u * ⟪w (I / M) (I % M), w r u⟫ -/ exact sum_congr rfl fun I _ => sum_dm M M fun r u => R (I/M) (I%M) r u * ⟪w (I/M) (I%M), w r u⟫

theorem CAR.ev2_pos (h : CAR M a c) {P Q : ℕ → ℕ} (hT : ∀ p < M, ∀ q < p, P (p*(p-1)/2+q) = p ∧ Q (p*(p-1)/2+q) = q) (R : T6)
    (h1 : ∀ s < 2, psd (M*(M-1)/2) fun I J => R s s (P I) (Q I) (P J) (Q J) - R s s (Q I) (P I) (P J) (Q J)
      - R s s (P I) (Q I) (Q J) (P J) + R s s (Q I) (P I) (Q J) (P J))
    (h2 : psd (M*M) fun I J => R 0 1 (I/M) (I%M) (J/M) (J%M) + R 1 0 (I%M) (I/M) (J%M) (J/M)) (v : H) : 0 ≤ ev2 M a R v := by
  have A : ∀ s < 2, 0 ≤ Σ[p q r u:M] R s s p q r u * ⟪a s q (a s p v), a s u (a s r v)⟫ := fun s hs => by
    --> s : ℕ;  hs : s < 2
    --> ⊢ 0 ≤ ∑ p ∈ range M, ∑ q ∈ range M, ∑ r ∈ range M, ∑ u ∈ range M, R s s p q r u * ⟪(a s q) ((a s p) v), (a s u) ((a s r) v)⟫
    rw [sum_tri hT _ (by simp [h.a0])]
    --> ⊢ 0 ≤ ∑ I ∈ range (M * (M - 1) / 2), (∑ r ∈ range M, ∑ u ∈ range M, R s s (P I) (Q I) r u * ⟪(a s (Q I)) ((a s (P I)) v), (a s u) ((a s r) v)⟫ + ∑ r ∈ range M, ∑ u ∈ range M, R s s (Q I) (P I) r u * ⟪(a s (P I)) ((a s (Q I)) v), (a s u) ((a s r) v)⟫)
    have e := fun p q => sum_tri hT (fun r u => R s s p q r u * ⟪a s q (a s p v), a s u (a s r v)⟫) (by simp [h.a0])
    --> e : ∀ (p q : ℕ), ∑ p_1 ∈ range M, ∑ q_1 ∈ range M, R s s p q p_1 q_1 * ⟪(a s q) ((a s p) v), (a s q_1) ((a s p_1) v)⟫ = ∑ I ∈ range (M * (M - 1) / 2), (R s s p q (P I) (Q I) * ⟪(a s q) ((a s p) v), (a s (Q I)) ((a s (P I)) v)⟫ + R s s p q (Q I) (P I) * ⟪(a s q) ((a s p) v), (a s (P I)) ((a s (Q I)) v)⟫)
    simp only [↓sumS, e]
    refine (psd_bil (h1 s hs) fun I => a s (Q I) (a s (P I) v)).trans_eq ?_
    have e := fun I => h.aa s (P I) s (Q I) v
    --> e : ∀ (I : ℕ), (a s (P I)) ((a s (Q I)) v) = -(a s (Q I)) ((a s (P I)) v)  ⊢ (long)
    tensor [bil, e] []
  have B := psd_pair (R := fun p q r u => R 0 1 p q r u + R 1 0 q p u r) h2 fun p q => a 1 q (a 0 p v)
  --> B : 0 ≤ ∑ p ∈ range M, ∑ q ∈ range M, ∑ r ∈ range M, ∑ u ∈ range M, (R 0 1 p q r u + R 1 0 q p u r) * ⟪(a 1 q) ((a 0 p) v), (a 1 u) ((a 0 r) v)⟫
  refine (add_nonneg B (add_nonneg (A 0 (by omega)) (A 1 (by omega)))).trans_eq ?_
  --> ⊢ ∑ p ∈ range M, ∑ q ∈ range M, ∑ r ∈ range M, ∑ u ∈ range M, (R 0 1 p q r u + R 1 0 q p u r) * ⟪(a 1 q) ((a 0 p) v), (a 1 u) ((a 0 r) v)⟫ + (∑ p ∈ range M, ∑ q ∈ range M, ∑ r ∈ range M, ∑ u ∈ range M, R 0 0 p q r u * ⟪(a 0 q) ((a 0 p) v), (a 0 u) ((a 0 r) v)⟫ + ∑ p ∈ range M, ∑ q ∈ range M, ∑ r ∈ range M, ∑ u ∈ range M, R 1 1 p q r u * ⟪(a 1 q) ((a 1 p) v), (a 1 u) ((a 1 r) v)⟫) = ev2 M a R v
  simp only [↓sumS, ev2, sum_range_succ, sum_range_zero, zero_add, h.aa 0 _ 1, inner_neg_neg]
  tensor [] []

theorem CAR.one_pos (h : CAR M a c) (R F : T2) (y : ℝ) (k s : ℕ)
    (hp : psd M fun p q => R p q - y * kd p q + Σ[j:k] F j p * F j q) {N : ℝ} {v : H} (hv : NP M a c s v = N • v) :
    (y * N - Σ[j:k] Σ[p:M] F j p * F j p) * Nm[v] ≤ Σ[p q:M] R p q * ⟪a s p v, a s q v⟫ := by
  have A := psd_bil hp fun p => a s p v
  --> A : 0 ≤ bil M (fun p q => R p q - y * kd p q + ∑ j ∈ range k, F j p * F j q) (fun p => (a s p) v) fun p => (a s p) v
  have B : 0 ≤ Σ[j:k] Nm[lc M (c s) (F j) v] := by spos
  have C := congrArg (y * ·) (h.NP_inner s v v)
  --> C : y * ⟪v, (NP M a c s) v⟫ = y * ∑ p ∈ range M, ⟪(a s p) v, (a s p) v⟫
  simp only [↓sumS, h.lc_cc] at B
  --> B : 0 ≤ ∑ j ∈ range k, ((∑ p ∈ range M, F j p * F j p) * ⟪v, v⟫ - ⟪(lc M (a s) (F j)) v, (lc M (a s) (F j)) v⟫)
  revert A B C; simp only [↓sumS, hv, bil, lc_apply]; dsum []; tensor [] []
end QM
end
end

-- Module Lower
section
noncomputable section
namespace QM
open Finset
open Numerics (psd)
open scoped RealInnerProductSpace
variable {H : Type*} [SeminormedAddCommGroup H] [InnerProductSpace ℝ H]
variable {M n m : ℕ} {SP SQ P : T2} {a c b d an : Ops H} {num : ℕ → H →ₗ[ℝ] H}
set_option maxHeartbeats 2000000
variable {k nt nc : ℕ} {q : ℕ → ℕ}
def VB (nc : ℕ) (Rd Rx : T2) (pr : ℕ → ℕ → ℕ → H) (V : ℝ) : Prop :=
  ∀ ω : ℕ → ℕ → ℕ → H, Σ[s t:2] (2*Σ[i:nc] ⟪ω s t i, pr s t i⟫ - bil nc Rd (ω s t) (ω s t) + bil nc Rx (ω s t) (ω t s)) ≤ V
structure Maj (H : Type*) [SeminormedAddCommGroup H] [InnerProductSpace ℝ H] (nc : ℕ) (Rd Rx RP U : T2) : Prop where
  hd : ∀ i j, Rd i j = Rd j i
  hx : ∀ i j, Rx i j = Rx j i
  hU : ∀ i j, U i j = U j i
  hp : psd nc fun i j => RP i j - Rd i j + Rx i j
  hn : psd nc fun i j => RP i j - Rd i j - Rx i j
  hR : ∀ y : ℕ → H, bil nc RP (fun i => Σ[j:nc] U i j • y j) (fun i => Σ[j:nc] U i j • y j) ≤ bil nc U y y
theorem CAR.final (h : CAR M a c) (hm : m ≤ M) (hq : ∀ j, q j ∈ range n) {Rd Rx RP U A K UW dQ : T2} (hM : Maj H nc Rd Rx RP U)
    {pr : ℕ → ℕ → ℕ → H} {V CZ F θ c0 y0 : ℝ} (hV : VB nc Rd Rx pr V) {W B W' Wt hs1 hb1 a1 : T3} {g2 a2 T : T6} {WB : T4} {v : H}
    (hB : ∀ i p l, B i p l = Σ[j:nc] (Rd i j * W j p l + Rx i j * W j l p)) (hW : ∀ i p l, W' i p l = W i p l - Σ[j:nc] U i j * B j p l)
    (hA : ∀ i j, A i j = K i j + sel k q (fun I => sel k q (UW I) j) i)
    (hWB : ∀ p l r u, WB p l r u = Σ[i:nc] W' i p l * B i r u + (1+θ) * Σ[e f:nt] dQ e f * Wt e p l * Wt f r u)
    (eA : Σ[s:2] bil k UW (fun j => an s (q j) v) (fun j => an s (q j) v) + ev M a c0 hs1 g2 v ≤ Σ[s t:2] bil nc U (pr s t) (pr s t))
    (eC : Σ[s t:2] Σ[i:nc] ⟪xi m a (W' i) s t v, pr s t i⟫ = CZ + Σ[s t:2] Σ[p l:m] Σ[r u:M] T s t p l r u * ⟪a t l (a s p v), a t u (a s r v)⟫)
    (eB : ev1 M a hb1 v - (1+θ)*Σ[s t:2] Σ[e f:nt] dQ e f * ⟪xi m a (Wt e) s t v, xi m a (Wt f) s t v⟫ - ev M a y0 a1 a2 v - F ≤
      Σ[s:2] bil n A (an s · v) (an s · v) + 2*CZ) :
    ev M a (c0 - y0) (fun s p r => hs1 s p r + hb1 s p r - a1 s p r) (fun s t p l r u => g2 s t p l r u +
      (if p < m then if l < m then 2*T s t p l r u - (if r < m then if u < m then WB p l r u else 0 else 0) else 0 else 0) - a2 s t p l r u) v - F ≤
      Σ[s:2] bil n K (an s · v) (an s · v) + V := by
  have e0 := two_step (U := fun _ => U) hM.hd hM.hx (fun _ => hM.hU) hM.hp hM.hn (fun _ _ => hM.hR) pr (fun s t i => xi m a (W i) s t v)
    (fun s t i => xi m a (B i) s t v) (fun s t i => xi m a (W' i) s t v)
    (fun s t i => by clear eA eB eC; simp only [h.xi_swap _ s t]; vtensor [xi, hB] []) (fun s t i => by clear eA eB eC; vtensor [xi, hW] []) hV
  --> e0 : 2 * ∑ s ∈ range 2, ∑ t ∈ range 2, ∑ i ∈ range nc, ⟪xi m a (W' i) s t v, pr s t i⟫ - ∑ s ∈ range 2, ∑ t ∈ range 2, ∑ i ∈ range nc, ⟪xi m a (W' i) s t v, xi m a (B i) s t v⟫ + ∑ s ∈ range 2, ∑ t ∈ range 2, bil nc U (pr s t) (pr s t) ≤ V
  have e1 : ∀ y : ℕ → H, bil n A y y = bil n K y y + bil k UW (fun j => y (q j)) (fun j => y (q j)) := fun y => by
    --> y : ℕ → H  ⊢ bil n A y y = bil n K y y + bil k UW (fun j => y (q j)) fun j => y (q j)
    simp only [bil, hA, add_mul, sum_add_distrib, sum_sel2 hq hq]
  simp only [e1, sum_add_distrib] at eB
  --> eB : … ≤ ((∑ x ∈ range 2, bil n K (fun x_1 => (an x x_1) v) fun x_1 => (an x x_1) v) + ∑ x ∈ range 2, bil k UW (fun j => (an x (q j)) v) fun j => (an x (q j)) v) + 2 * CZ
  have e2 : ev M a (c0 - y0) (fun s p r => hs1 s p r + hb1 s p r - a1 s p r) (fun s t p l r u => g2 s t p l r u +
      (if p < m then if l < m then 2*T s t p l r u - (if r < m then if u < m then WB p l r u else 0 else 0) else 0 else 0) - a2 s t p l r u) v =
      ev M a c0 hs1 g2 v + ev1 M a hb1 v - ev M a y0 a1 a2 v + 2*Σ[s t:2] Σ[p l:m] Σ[r u:M] T s t p l r u * ⟪a t l (a s p v), a t u (a s r v)⟫
      - Σ[s t:2] Σ[i:nc] ⟪xi m a (W' i) s t v, xi m a (B i) s t v⟫ - (1+θ)*Σ[s t:2] Σ[e f:nt] dQ e f * ⟪xi m a (Wt e) s t v, xi m a (Wt f) s t v⟫ := by
    clear eA eB eC e0 e1; simp only [↓sumS, ev, ev1, ev2, ite_ms, ms_sub]; dsum [sum_ms hm]; tensor [hWB, xi] []
  linarith
theorem CAR.cert (h : CAR M a c) {P Q : ℕ → ℕ} (hT : ∀ p < M, ∀ q < p, P (p*(p-1)/2+q) = p ∧ Q (p*(p-1)/2+q) = q)
    (L O F) (Y R : T6) (A : T4) (r1 Fo : T3) (y N : T1) {B w h0 f0 : ℝ} {h1 f1 : T3} {h2 f2 : T6} (hY : Y = gram L O F)
    (hR : R = rem2 Y A fun s t p q r u => h2 s t p q r u - w * f2 s t p q r u) (hr : r1 = rem1 M Y fun s p q => h1 s p q - w * f1 s p q)
    (p1 : ∀ s < 2, psd (M*(M-1)/2) fun I J => R s s (P I) (Q I) (P J) (Q J) - R s s (Q I) (P I) (P J) (Q J)
      - R s s (P I) (Q I) (Q J) (P J) + R s s (Q I) (P I) (Q J) (P J))
    (p2 : psd (M*M) fun I J => R 0 1 (I/M) (I%M) (J/M) (J%M) + R 1 0 (I%M) (I/M) (J%M) (J/M))
    (p3 : ∀ s < 2, psd M fun p q => r1 s p q + Σ[t:2] (N t - kd t s) * A s t p q - y s * kd p q + Σ[j:5] Fo s j p * Fo s j q)
    (hB : B < rem0 M Y (h0 - w * f0) + Σ[s:2] (y s * N s - Σ[j:5] Σ[p:M] Fo s j p * Fo s j p)) {v : H} (hv : Eig (NP M a c) N v) :
    B * Nm[v] ≤ ev M a h0 h1 h2 v - w * ev M a f0 f1 f2 v := by
  have e1 := h.sos L O F Y hY A (h0 - w*f0) (fun s p q => h1 s p q - w * f1 s p q) (fun s t p q r u => h2 s t p q r u - w * f2 s t p q r u) hv
  --> e1 : ev M a (rem0 M Y (h0 - w * f0)) (fun s p r => rem1 M Y (fun s p q => h1 s p q - w * f1 s p q) s p r + ∑ t ∈ range 2, (N t - kd t s) * A s t p r) (rem2 Y A fun s t p q r u => h2 s t p q r u - w * f2 s t p q r u) v ≤ ev M a (h0 - w * f0) (fun s p q => h1 s p q - w * f1 s p q) (fun s t p q r u => h2 s t p q r u - w * f2 s t p q r u) v
  have e2 := h.ev2_pos hT R p1 p2 v
  --> e2 : 0 ≤ ev2 M a R v
  have e3 := sum_le_sum (s := range 2) fun s hs => h.one_pos (fun p q => r1 s p q + Σ[t:2] (N t - kd t s) * A s t p q) (Fo s) (y s) 5 s (p3 s (mem_range.1 hs)) (hv s hs)
  --> e3 : ∑ i ∈ range 2, (y i * N i - ∑ j ∈ range 5, ∑ p ∈ range M, Fo i j p * Fo i j p) * ⟪v, v⟫ ≤ ∑ i ∈ range 2, ∑ p ∈ range M, ∑ q ∈ range M, (r1 i p q + ∑ t ∈ range 2, (N t - kd t i) * A i t p q) * ⟪(a i p) v, (a i q) v⟫
  rw [← hR, ← hr] at e1
  --> e1 : ev M a (rem0 M Y (h0 - w * f0)) (fun s p r => r1 s p r + …) R v ≤ …
  refine le_trans ?_ (e1.trans_eq ?_)
  --> ⊢ B * ⟪v, v⟫ ≤ ev M a (rem0 M Y (h0 - w * f0)) (fun s p r => r1 s p r + ∑ t ∈ range 2, (N t - kd t s) * A s t p r) R v
  · rw [← sum_mul] at e3
    --> e3 : (∑ i ∈ range 2, …) * ⟪v, v⟫ ≤ …
    have := mul_le_mul_of_nonneg_right hB.le (real_inner_self_nonneg (x := v))
    --> this : B * ⟪v, v⟫ ≤ (rem0 M Y (h0 - w * f0) + ∑ s ∈ range 2, (y s * N s - ∑ j ∈ range 5, ∑ p ∈ range M, Fo s j p * Fo s j p)) * ⟪v, v⟫
    simp only [ev, ev1]; /-> ⊢ B * ⟪v, v⟫ ≤ rem0 M Y (h0 - w * f0) * ⟪v, v⟫ + ∑ x ∈ range 2, ∑ x_1 ∈ range M, ∑ x_2 ∈ range M, (r1 x x_1 x_2 + ∑ t ∈ range 2, (N t - kd t x) * A x t x_1 x_2) * ⟪(a x x_1) v, (a x x_2) v⟫ + ev2 M a R v -/ linarith
  --> ⊢ ev M a (h0 - w * f0) (fun s p q => h1 s p q - w * f1 s p q) (fun s t p q r u => h2 s t p q r u - w * f2 s t p q r u) v = …
  · clear e1 e2 e3 hB; tensor [ev, ev1, ev2] []
theorem gram_half {D X U : T2} (hX : X = low D) (h : ∀ i j, j ≤ i → U i j = Σ[l:n-i] X (i+l) i * X (i+l) j) (i j) :
    U (max i j) (min i j) = Σ[l:n] X l i * X l j := by
  have : low X = X := by ext j i; /-> ⊢ low X j i = X j i -/ simp +contextual [hX, low]
  rw [h _ _ min_le_max, sum_low' n _ X fun l => X l (min i j), this]
  --> ⊢ ∑ j_1 ∈ range n, X j_1 (max i j) * X j_1 (min i j) = ∑ l ∈ range n, X l i * X l j
  rcases le_total i j with h | h <;> simp [h, mul_comm]
theorem linv_of {D X K KX C U : T2} (hX : X = low D) (hK : ∀ i j, K i j = K j i) (hKX : ∀ j a, a ≤ j → KX j a = Σ[i:j+1] X j i * K a i)
    (hC : ∀ j l, l ≤ j → C j l = Σ[a:l+1] X l a * KX j a) (h : psd n fun i j => kd i j - C (max i j) (min i j))
    (hU : ∀ i j, U i j = Σ[l:n] X l i * X l j) : LInv n K U := by
  have : low X = X := by ext j i; /-> j i : ℕ  ⊢ low X j i = X j i -/ simp +contextual [hX, low]
  exact ⟨X, fun x => by simpa only [this, one_mul] using conj_le (d := fun _ => 1) hK hKX hC (by simpa only [one_mul] using h) x, hU⟩
theorem sel_kd (k q x i) : sel k q x i = Σ[l:k] kd (q l) i * x l := by simp [sel, kd]
theorem sel_skip (k) (q : ℕ → ℕ) (x i) : (if (∑ l ∈ range k, if q l = i then 1 else 0 : ℕ) = 0 then 0 else sel k q x i) = sel k q x i := by
  split_ifs with h
  --> h : (∑ l ∈ range k, if q l = i then 1 else 0) = 0  ⊢ 0 = sel k q x i
  · exact (sum_eq_zero fun l hl => if_neg (by simpa using sum_eq_zero_iff.1 h l hl)).symm
  --> h : ¬(∑ l ∈ range k, if q l = i then 1 else 0) = 0  ⊢ sel k q x i = sel k q x i
  · rfl
end QM
end
end

-- Module Rk
def Rk.Facts : Prop :=
  (Numerics.«nL» ≤ (1000 : ℕ)) ∧
  (∀ «i» : ℕ, «i» < Numerics.«nL» → (∀ «j» : ℕ, «j» < Numerics.«nL» → (((Numerics.«ps» «i» «j») < (50 : ℝ)) ∧ ((|(Numerics.«pS» «i» «j»)|) < (1.1 : ℝ))))) ∧
  True
section
noncomputable section
namespace QM
open Real Finset Numerics MeasureTheory
set_option maxHeartbeats 1000000
theorem boys_taylor6 (n : ℕ) {y e : ℝ} (hy : 0 ≤ y) (he : |e| < 0.002) :
    |boys n (y-e) - ∑ k ∈ range 6, e^k / k.factorial * boys (n+k) y| ≤ 1.1e-19 := by
  simp only [boys, ← intervalIntegral.integral_const_mul]
  rw [← intervalIntegral.integral_finsetSum fun _ _ => Continuous.intervalIntegrable (by fun_prop) _ _,
    ← intervalIntegral.integral_sub (Continuous.intervalIntegrable (by fun_prop) _ _) (Continuous.intervalIntegrable (by fun_prop) _ _)]
  refine (intervalIntegral.norm_integral_le_of_norm_le_const (E := ℝ) (C := 1.1e-19) fun t ht => ?_).trans (by norm_num)
  --> t : ℝ;  ht : t ∈ Set.uIoc 0 1
  --> ⊢ ‖t ^ (2 * n) * rexp (-(y - e) * t ^ 2) - ∑ i ∈ range 6, e ^ i / ↑i.factorial * (t ^ (2 * (n + i)) * rexp (-y * t ^ 2))‖ ≤ 11e-20
  rw [Set.uIoc_of_le zero_le_one] at ht
  --> ht : t ∈ Set.Ioc 0 1
  have t0 := ht.1
  --> t0 : 0 < t
  have h1 : |e*t^2| ≤ 0.002 := by
    rw [abs_mul, abs_sq]; /-> ⊢ |e| * t ^ 2 ≤ 2e-3 -/ nlinarith [pow_le_one₀ (n := 2) t0.le ht.2, abs_nonneg e]
  have h2 := Real.exp_bound (h1.trans (by norm_num)) (n := 6) (by norm_num)
  --> h2 : |rexp (e * t ^ 2) - ∑ m ∈ range 6, (e * t ^ 2) ^ m / ↑m.factorial| ≤ |e * t ^ 2| ^ 6 * (↑(Nat.succ 6) / (↑(Nat.factorial 6) * ↑6))
  have h3 : t^(2*n) * exp (-(y-e)*t^2) - ∑ k ∈ range 6, e^k / k.factorial * (t^(2*(n+k)) * exp (-y*t^2)) =
      (t^(2*n) * exp (-y*t^2)) * (exp (e*t^2) - ∑ k ∈ range 6, (e*t^2)^k / k.factorial) := by
    rw [show -(y-e)*t^2 = -y*t^2 + e*t^2 by ring, exp_add]; simp only [sum_range_succ, sum_range_zero]; ring
  rw [h3, Real.norm_eq_abs, abs_mul, abs_of_pos (by positivity)]
  --> ⊢ t ^ (2 * n) * rexp (-y * t ^ 2) * |rexp (e * t ^ 2) - ∑ k ∈ range 6, (e * t ^ 2) ^ k / ↑k.factorial| ≤ 11e-20
  refine (mul_le_of_le_one_left (abs_nonneg _) (mul_le_one₀ (pow_le_one₀ t0.le ht.2) (exp_pos _).le
    (exp_le_one_iff.2 (by nlinarith [sq_nonneg t])))).trans (h2.trans ?_)
  --> ⊢ |e * t ^ 2| ^ 6 * (↑(Nat.succ 6) / (↑(Nat.factorial 6) * ↑6)) ≤ 11e-20
  grw [h1]; /-> ⊢ 2e-3 ^ 6 * (↑(Nat.succ 6) / (↑(Nat.factorial 6) * ↑6)) ≤ 11e-20 -/ norm_num [Nat.factorial]
def gb (x : ℝ) : ℝ := (1+x) * boys 0 x - x * boys 1 x
theorem kG_err {x : ℝ} (h0 : 0 ≤ x) (h1 : x ≤ 40) (i) : |gb x - kG x i| ≤ 1e-17 := by
  simp only [kG, gb]; split_ifs with h
  --> h : |kX i - x| < kw
  --> ⊢ |(1 + x) * boys 0 x - x * boys 1 x - (kC i 0 + (kX i - x) * (kC i 1 + (kX i - x) * (kC i 2 + (kX i - x) * (kC i 3 + (kX i - x) * (kC i 4 + (kX i - x) * (kC i 5 + (kX i - x) * kC i 6))))))| ≤ 1e-17
  · have hy : 0 ≤ kX i := by unfold kX; /-> ⊢ 0 ≤ ↑i / 256 -/ positivity
    replace h : |kX i - x| < 0.002 := h.trans_le (by norm_num [kw])
    have a := boys_taylor6 0 hy h
    --> a : |boys 0 (kX i - (kX i - x)) - ∑ k ∈ range 6, (kX i - x) ^ k / ↑k.factorial * boys (0 + k) (kX i)| ≤ 11e-20
    have b := boys_taylor6 1 hy h
    --> b : |boys 1 (kX i - (kX i - x)) - ∑ k ∈ range 6, (kX i - x) ^ k / ↑k.factorial * boys (1 + k) (kX i)| ≤ 11e-20
    rw [sub_sub_cancel] at a b
    --> a : |boys 0 x - ∑ k ∈ range 6, (kX i - x) ^ k / ↑k.factorial * boys (0 + k) (kX i)| ≤ 11e-20
    --> b : |boys 1 x - ∑ k ∈ range 6, (kX i - x) ^ k / ↑k.factorial * boys (1 + k) (kX i)| ≤ 11e-20
    have : ∀ {a b c : ℝ}, |a| ≤ 1.1e-19 → |b| ≤ 1.1e-19 → c = (1+x)*a - x*b → |c| ≤ 1e-17 := fun ha hb hc => by
      --> ha : |a✝| ≤ 11e-20;  hb : |b✝| ≤ 11e-20;  hc : c✝ = (1 + x) * a✝ - x * b✝  ⊢ |c✝| ≤ 1e-17
      rw [abs_le] at *; /-> a : -11e-20 ≤ … ∧ boys 0 x - ∑ k ∈ range 6, (kX i - x) ^ k / ↑k.factorial * boys (0 + k) (kX i) ≤ 11e-20;  b : -11e-20 ≤ … ∧ boys 1 x - ∑ k ∈ range 6, (kX i - x) ^ k / ↑k.factorial * boys (1 + k) (kX i) ≤ 11e-20;  ha : -11e-20 ≤ a✝ ∧ a✝ ≤ 11e-20;  hb : -11e-20 ≤ b✝ ∧ b✝ ≤ 11e-20  ⊢ -1e-17 ≤ c✝ ∧ c✝ ≤ 1e-17 -/ constructor <;> nlinarith [ha.1, ha.2, hb.1, hb.2]
    refine this a b ?_
    --> ⊢ … = (1 + x) * (boys 0 x - ∑ k ∈ range 6, (kX i - x) ^ k / ↑k.factorial * boys (0 + k) (kX i)) - x * (boys 1 x - ∑ k ∈ range 6, (kX i - x) ^ k / ↑k.factorial * boys (1 + k) (kX i))
    norm_num [kC, kD, kB, sum_range_succ, Nat.factorial]; ring
  --> h : ¬|kX i - x| < kw
  --> ⊢ |(1 + x) * boys 0 x - x * boys 1 x - ((1 + x) * boys 0 x - x * boys 1 x)| ≤ 1e-17
  · norm_num
theorem gb_far {x : ℝ} (h : 40 < x) : |gb x - (2*x+1)/4*√(π/x)| ≤ 1e-17 := by
  have x0 : 0 < x := by linarith
  have i := integrable_exp_neg_mul_sq x0
  --> i : Integrable (fun x_1 => rexp (-x * x_1 ^ 2)) volume
  have a := intervalIntegral.integral_interval_add_Ioi (a := 0) (b := 1) i.integrableOn i.integrableOn
  --> a : (∫ (x_1 : ℝ) in 0..1, rexp (-x * x_1 ^ 2)) + ∫ (x_1 : ℝ) in Set.Ioi 1, rexp (-x * x_1 ^ 2) ∂volume = ∫ (x_1 : ℝ) in Set.Ioi 0, rexp (-x * x_1 ^ 2) ∂volume
  rw [integral_gaussian_Ioi, show ∫ t in (0:ℝ)..1, exp (-x*t^2) = boys 0 x by simp [boys]] at a
  --> a : boys 0 x + ∫ (x_1 : ℝ) in Set.Ioi 1, rexp (-x * x_1 ^ 2) ∂volume = √(π / x) / 2
  have b : 0 ≤ ∫ t in Set.Ioi (1:ℝ), exp (-x*t^2) := integral_nonneg fun _ => (exp_pos _).le
  have c : ∫ t in Set.Ioi (1:ℝ), exp (-x*t^2) ≤ ∫ t in Set.Ioi (1:ℝ), exp (-x*t) :=
    setIntegral_mono_on i.integrableOn (exp_neg_integrableOn_Ioi 1 x0) measurableSet_Ioi fun t (ht : 1 < t) =>
      exp_le_exp.2 (by nlinarith [mul_pos x0 (mul_pos (sub_pos.2 ht) (one_pos.trans ht))])
  rw [integral_exp_mul_Ioi (by linarith), neg_div_neg_eq, mul_one, le_div_iff₀ x0] at c
  --> c : (∫ (t : ℝ) in Set.Ioi 1, rexp (-x * t ^ 2)) * x ≤ rexp (-x)
  have d := boys_succ 0 x
  --> d : (2 * ↑0 + 1) * boys 0 x = 2 * x * boys (0 + 1) x + rexp (-x)
  have e : exp (-x) ≤ 1e-17 := by
    grw [← h]; rw [exp_neg, show (40:ℝ) = (40:ℕ)*1 by norm_num, exp_nat_mul]; grw [← exp_one_gt_d9]; /-> ⊢ (2.7182818283 ^ 40)⁻¹ ≤ 1e-17 -/ norm_num
  generalize ∫ t in Set.Ioi (1:ℝ), exp (-x*t^2) = T at *
  --> T : ℝ;  a : boys 0 x + T = √(π / x) / 2;  b : 0 ≤ T;  c : T * x ≤ rexp (-x)
  rw [show √(π/x) = 2*(boys 0 x + T) by linarith, abs_le, gb]
  --> ⊢ -1e-17 ≤ (1 + x) * boys 0 x - x * boys 1 x - (2 * x + 1) / 4 * (2 * (boys 0 x + T)) ∧ (1 + x) * boys 0 x - x * boys 1 x - (2 * x + 1) / 4 * (2 * (boys 0 x + T)) ≤ 1e-17
  norm_num at d
  --> d : boys 0 x = 2 * x * boys 1 x + rexp (-x)
  constructor <;> nlinarith [exp_pos (-x)]
theorem kf_err {s d : ℝ} (hs : 0 < s) (h1 : s ≤ 100) (hd : 0 ≤ d) : |rk s d - kf s d| ≤ 1.2e-16 := by
  obtain ⟨g, hg, e⟩ : ∃ g, |gb (d/s) - g| ≤ 1e-17 ∧ kf s d = kpi * √s * g := by
    simp only [kf]; split_ifs with h
    --> h : 40 < d / s  ⊢ ∃ g, |gb (d / s) - g| ≤ 1e-17 ∧ (d + s / 2) / √d = kpi * √s * g
    · refine ⟨_, gb_far h, ?_⟩
      --> ⊢ (d + s / 2) / √d = kpi * √s * ((2 * (d / s) + 1) / 4 * √(π / (d / s)))
      have : 0 < d := by rw [lt_div_iff₀ hs] at h; /-> h : 40 * s < d -/ linarith
      rw [sqrt_div pi_pos.le, sqrt_div hd, kpi]; field_simp; rw [sq_sqrt hs.le]; /-> ⊢ s * 4 = 2 ^ 2 * s -/ ring
    --> h : ¬40 < d / s  ⊢ ∃ g, |gb (d / s) - g| ≤ 1e-17 ∧ kpi * √s * kG (d / s) (kI (d / s)) = kpi * √s * g
    · exact ⟨_, kG_err (by positivity) (not_lt.1 h) _, rfl⟩
  have r : rk s d = kpi * √s * gb (d/s) := by
    have b := boys_succ 0 (d/s)
    --> b : (2 * ↑0 + 1) * boys 0 (d / s) = 2 * (d / s) * boys (0 + 1) (d / s) + rexp (-(d / s))
    norm_num at b
    --> b : boys 0 (d / s) = 2 * (d / s) * boys 1 (d / s) + rexp (-(d / s))
    rw [rk, ck_eq hs hd, show exp (-(d/s)) = boys 0 (d/s) - 2*(d/s)*boys 1 (d/s) by linarith, gb, kpi, sqrt_mul pi_pos.le]
    --> ⊢ (d + s / 2) * (2 / (√π * √s) * boys 0 (d / s)) + s / (√π * √s) * (boys 0 (d / s) - 2 * (d / s) * boys 1 (d / s)) = 2 / √π * √s * ((1 + d / s) * boys 0 (d / s) - d / s * boys 1 (d / s))
    field_simp; rw [sq_sqrt hs.le]; /-> ⊢ s * ((d * 2 + s) * boys 0 (d / s) + (s * boys 0 (d / s) - d * 2 * boys 1 (d / s))) = 2 * s * (boys 0 (d / s) * (s + d) - d * boys 1 (d / s)) -/ ring
  have a : 1.7 ≤ √π := le_sqrt_of_sq_le (by linarith [pi_gt_three])
  have b : √s ≤ 10 := sqrt_le_iff.2 ⟨by norm_num, by linarith⟩
  rw [r, e, ← mul_sub, abs_mul, kpi, abs_of_pos (by positivity)]
  --> ⊢ 2 / √π * √s * |gb (d / s) - g| ≤ 12e-17
  calc _ ≤ (2/1.7*10*1e-17 : ℝ) := by gcongr
    _ ≤ _ := by norm_num
def R0 (a b i j : ℕ) : ℝ := pS a i * pS b j * rk (ps a i + ps b j) (pd4 a i b j)
theorem Rt_err (h : Rk.Facts) {a b i j} (ha : a < nL) (hb : b < nL) (hi : i < nL) (hj : j < nL) :
    |Rt a b i j - R0 a b i j - 2e-10 * (kd a i * kd b j)| ≤ 1.5e-16 := by
  have x := h.2.1 a ha i hi
  --> x : ps a i < 50 ∧ |pS a i| < 1.1
  have y := h.2.1 b hb j hj
  --> y : ps b j < 50 ∧ |pS b j| < 1.1
  have z := kf_err (d := pd4 a i b j) (add_pos (ps_pos a i) (ps_pos b j)) (by linarith [x.1, y.1]) (by rw [pd4_eq]; /-> ⊢ 0 ≤ ‖PP a i - PP b j‖ ^ 2 -/ positivity)
  --> z : |rk (ps a i + ps b j) (pd4 a i b j) - kf (ps a i + ps b j) (pd4 a i b j)| ≤ 12e-17
  rw [show Rt a b i j - R0 a b i j - 2e-10 * (kd a i * kd b j) = -(pS a i * pS b j * (rk (ps a i + ps b j) (pd4 a i b j) - kf (ps a i + ps b j) (pd4 a i b j))) by
    simp only [Rt, R0, kd, ite_and, keps]; split_ifs <;> ring, abs_neg, abs_mul, abs_mul]
  --> ⊢ |pS a i| * |pS b j| * |rk (ps a i + ps b j) (pd4 a i b j) - kf (ps a i + ps b j) (pd4 a i b j)| ≤ 15e-17
  grw [z, x.2, y.2]; /-> ⊢ 1.1 * 1.1 * 12e-17 ≤ 15e-17 -/ norm_num
theorem Rt_swap (a b i j) : Rt a b i j = Rt b a j i := by
  simp only [Rt, pd4_eq, norm_sub_rev (PP a i), add_comm (ps a i), mul_comm (pS a i), and_comm]
theorem Rt_comm (a b i j) : Rt a b i j = Rt i j a b := by
  have p : ∀ i j, ps i j = ps j i := fun i j => by simp only [ps, add_comm]
  have q : ∀ i j k, pP i j k = pP j i k := fun i j k => by simp only [pP, add_comm, p i j]
  simp only [Rt, pd4, p a i, p b j, q a i, q b j, pS_comm a i, pS_comm b j, eq_comm]
end QM
end
end

-- Module Two
def Two.Facts : Prop :=
  (∀ «c» : ℕ, «c» < (Numerics.«tk» * (4 : ℕ)) → (∀ «a» : ℕ, «a» < (Numerics.«tl» (Numerics.«trX» «c»)) → (∀ «b» : ℕ, «b» < (Numerics.«tl» (Numerics.«trM» «c»)) → (((Numerics.«tJ» (Numerics.«tfi» «c» «a» «b»)) = (Numerics.«tb0» + (Numerics.«ti» Numerics.«tnE» (Numerics.«trM» … (the rest restates the numerics in Lean)
section
noncomputable section
namespace QM
open Finset

open scoped RealInnerProductSpace
variable {H : Type*} [SeminormedAddCommGroup H] [InnerProductSpace ℝ H]
variable {M n m : ℕ} {SP SQ P : T2} {a c b d an : Ops H} {num : ℕ → H →ₗ[ℝ] H}
set_option maxHeartbeats 2000000
open Numerics
def L1 (f : ℕ) (g : T2) : ℝ := Σ[k:tl (tJ f)] tx (tJ f) k * g (tI f k) (ti nL (tJ f) k)
def L2 (c : ℕ) (G : T1) : ℝ := Σ[a:tl (trX c)] tx (trX c) a * Σ[b:tl (trM c)] tx (trM c) b * G (tfi c a b)
def LL (c : ℕ) (g : T2) : ℝ := L2 c fun f => L1 f g
theorem ti_lt' (r k) : ti nL r k < nL := Nat.mod_lt _ nL_pos
theorem tI_lt (f k) : tI f k < nL := by unfold tI; split_ifs; assumption; /-> h✝ : ¬tsp f < nL  ⊢ ti nL (tJ f + 1) k < nL -/ apply ti_lt'
theorem tq_lt (j) : tq j ∈ range nL := mem_range.2 (Nat.mod_lt _ nL_pos)
theorem tsu_lt (e j) : tsu e j ∈ range nL := mem_range.2 (Nat.mod_lt _ nL_pos)
theorem tF_eq (c μ ν) : tF c μ ν = LL c fun i j => kd i μ * kd j ν := by rw [← nkd_eq]; /-> ⊢ tF c μ ν = LL c fun i j => nkd i μ * nkd j ν -/ rfl
theorem sw2 (k l : ℕ) (x y : T1) (g : T2) : Σ[i:k] x i * Σ[j:l] y j * g i j = Σ[j:l] y j * Σ[i:k] x i * g i j := by tensor [] []
theorem sw1 (k l : ℕ) (x : T1) (g : T2) : Σ[i:k] x i * Σ[j:l] g i j = Σ[j:l] Σ[i:k] x i * g i j := by tensor [] []
theorem LL_sum (c n) (g : T3) : (LL c fun i j => Σ[μ:n] g μ i j) = Σ[μ:n] LL c (g μ) := by
  have e1 : ∀ f, (L1 f fun i j => Σ[μ:n] g μ i j) = Σ[μ:n] L1 f (g μ) := fun f => sw1 ..
  unfold LL L2; rw [← sw1]; refine sum_congr rfl fun a _ => ?_
  --> a : ℕ;  x✝ : a ∈ range (tl (trX c))
  --> ⊢ tx (trX c) a * ∑ b ∈ range (tl (trM c)), tx (trM c) b * (fun f => L1 f fun i j => ∑ μ ∈ range n, g μ i j) (tfi c a b) = tx (trX c) a * ∑ j ∈ range n, ∑ b ∈ range (tl (trM c)), tx (trM c) b * (fun f => L1 f (g j)) (tfi c a b)
  rw [← sw1]; /-> ⊢ … = tx (trX c) a * ∑ i ∈ range (tl (trM c)), tx (trM c) i * ∑ j ∈ range n, (fun f => L1 f (g j)) (tfi c a i) -/ simp only [e1]
theorem LL_mul (c x) (g : T2) : (LL c fun i j => g i j * x) = LL c g * x := by
  simp only [LL, L1, L2, sum_mul, mul_assoc]
theorem LL_congr {c} {g g' : T2} (h : ∀ a < tl (trX c), ∀ b < tl (trM c), ∀ k < tl (tJ (tfi c a b)),
    g (tI (tfi c a b) k) (ti nL (tJ (tfi c a b)) k) = g' (tI (tfi c a b) k) (ti nL (tJ (tfi c a b)) k)) : LL c g = LL c g' :=
  sum_congr rfl fun a ha => congrArg _ <| sum_congr rfl fun b hb => congrArg _ <| sum_congr rfl fun k hk => congrArg _ <|
    h a (mem_range.1 ha) b (mem_range.1 hb) k (mem_range.1 hk)
theorem LL_eq (c g) : LL c g = Σ[μ ν:nL] tF c μ ν * g μ ν := by
  refine (LL_congr (g' := fun i j => Σ[μ ν:nL] kd i μ * kd j ν * g μ ν) fun a _ b _ k _ => ?_).trans ?_
  --> a : ℕ;  x✝² : a < tl (trX c);  b : ℕ;  x✝¹ : b < tl (trM c);  k : ℕ;  x✝ : k < tl (tJ (tfi c a b))
  --> ⊢ g (tI (tfi c a b) k) (ti nL (tJ (tfi c a b)) k) = ∑ μ ∈ range nL, ∑ ν ∈ range nL, kd (tI (tfi c a b) k) μ * kd (ti nL (tJ (tfi c a b)) k) ν * g μ ν
  · simp [kd, tI_lt, ti_lt']
  --> ⊢ (LL c fun i j => ∑ μ ∈ range nL, ∑ ν ∈ range nL, kd i μ * kd j ν * g μ ν) = …
  · rw [LL_sum]; refine sum_congr rfl fun μ _ => ?_
    --> μ : ℕ;  x✝ : μ ∈ range nL
    --> ⊢ (LL c fun i j => ∑ ν ∈ range nL, kd i μ * kd j ν * g μ ν) = ∑ ν ∈ range nL, tF c μ ν * g μ ν
    rw [LL_sum]; refine sum_congr rfl fun ν _ => ?_
    --> ν : ℕ;  x✝ : ν ∈ range nL  ⊢ (LL c fun i j => kd i μ * kd j ν * g μ ν) = tF c μ ν * g μ ν
    rw [tF_eq, ← LL_mul]
theorem tRz_comm (z a b i j) : tRz z a b i j = tRz z i j a b := by
  unfold tRz; split_ifs; apply Rt_comm; /-> h✝ : ¬z = 0  ⊢ Rt a b j i = Rt i j b a -/ rw [Rt_comm, Rt_swap]
theorem tR_eq (z c e) : tR z c e = Σ[μ ν:nL] tF c μ ν * Σ[i j:nL] tF e i j * tRz z μ ν i j := by
  have e0 : ∀ f g, g ≤ f → tR1 z f g = L1 f fun a b => L1 g (tRz z a b) := fun f g h => if_pos h
  have e1 : ∀ f g, tR1 z (max f g) (min f g) = L1 f fun a b => L1 g (tRz z a b) := fun f g => by
    --> f g : ℕ  ⊢ tR1 z (max f g) (min f g) = L1 f fun a b => L1 g (tRz z a b)
    rw [e0 _ _ min_le_max]
    --> ⊢ (L1 (max f g) fun a b => L1 (min f g) (tRz z a b)) = L1 f fun a b => L1 g (tRz z a b)
    rcases le_total f g with h | h
    --> h : f ≤ g
    · rw [max_eq_right h, min_eq_left h]; unfold L1; rw [sw2]
      --> ⊢ ∑ j ∈ range (tl (tJ f)), tx (tJ f) j * ∑ i ∈ range (tl (tJ g)), tx (tJ g) i * tRz z (tI g i) (ti nL (tJ g) i) (tI f j) (ti nL (tJ f) j) = ∑ k ∈ range (tl (tJ f)), tx (tJ f) k * (fun a b => ∑ k ∈ range (tl (tJ g)), tx (tJ g) k * tRz z a b (tI g k) (ti nL (tJ g) k)) (tI f k) (ti nL (tJ f) k)
      exact sum_congr rfl fun _ _ => congrArg _ <| sum_congr rfl fun _ _ => congrArg _ <| tRz_comm ..
    --> h : g ≤ f
    · rw [max_eq_left h, min_eq_right h]
  have e2 : ∀ f, tR2 z f e = L1 f fun a b => LL e (tRz z a b) := fun f => by
    --> f : ℕ  ⊢ tR2 z f e = L1 f fun a b => LL e (tRz z a b)
    simp only [tR2, e1]; unfold LL L2; conv_rhs => rw [L1, sw2]
    --> ⊢ (∑ x ∈ range (tl (trX e)), tx (trX e) x * ∑ x_1 ∈ range (tl (trM e)), tx (trM e) x_1 * L1 f fun a b => L1 (tfi e x x_1) (tRz z a b)) = ∑ j ∈ range (tl (trX e)), tx (trX e) j * ∑ i ∈ range (tl (tJ f)), tx (tJ f) i * ∑ b ∈ range (tl (trM e)), tx (trM e) b * (fun f_1 => L1 f_1 (tRz z (tI f i) (ti nL (tJ f) i))) (tfi e j b)
    refine sum_congr rfl fun _ _ => congrArg _ ?_
    --> x✝ : x✝¹ ∈ range (tl (trX e))
    --> ⊢ (∑ x ∈ range (tl (trM e)), tx (trM e) x * L1 f fun a b => L1 (tfi e x✝¹ x) (tRz z a b)) = ∑ i ∈ range (tl (tJ f)), tx (tJ f) i * ∑ b ∈ range (tl (trM e)), tx (trM e) b * … (tfi e x✝¹ b)
    rw [sw2]; /-> ⊢ … = ∑ j ∈ range (tl (trM e)), tx (trM e) j * ∑ i ∈ range (tl (tJ f)), tx (tJ f) i * … (tfi e x✝¹ j) -/ rfl
  simp only [← LL_eq]; simp only [tR, e2]; /-> ⊢ (∑ x ∈ range (tl (trX c)), tx (trX c) x * ∑ x_1 ∈ range (tl (trM c)), tx (trM c) x_1 * L1 (tfi c x x_1) fun a b => LL e (tRz z a b)) = LL c fun a b => LL e (tRz z a b) -/ rfl
theorem tR_comm (z c e) : tR z c e = tR z e c := by
  have : tR z c e = Σ[μ ν:nL] tF c μ ν * Σ[i j:nL] tF e i j * tRz z i j μ ν := by
    rw [tR_eq]; /-> ⊢ ∑ μ ∈ range nL, ∑ ν ∈ range nL, tF c μ ν * ∑ i ∈ range nL, ∑ j ∈ range nL, tF e i j * tRz z μ ν i j = … -/ exact sum_congr rfl fun _ _ => sum_congr rfl fun _ _ => congrArg _ <| sum_congr rfl fun _ _ => sum_congr rfl fun _ _ => congrArg _ <| tRz_comm ..
  rw [this, tR_eq]; /-> ⊢ ∑ μ ∈ range nL, ∑ ν ∈ range nL, tF c μ ν * ∑ i ∈ range nL, ∑ j ∈ range nL, tF e i j * tRz z i j μ ν = ∑ μ ∈ range nL, ∑ ν ∈ range nL, tF e μ ν * ∑ i ∈ range nL, ∑ j ∈ range nL, tF c i j * tRz z μ ν i j -/ tensor [] []
theorem tF_prod {c} (h : ∀ a < tl (trX c), ∀ b < tl (trM c), tJ (tfi c a b) = tb0 + ti tnE (trM c) b ∧ tsp (tfi c a b) = ti nL (trX c) a) (μ ν) :
    tF c μ ν = spf (trX c) μ * tMr (trM c) ν := by
  rw [tF, spf, sum_mul]; refine sum_congr rfl fun a ha => ?_
  --> a : ℕ;  ha : a ∈ range (tl (trX c))
  --> ⊢ tx (trX c) a * ∑ b ∈ range (tl (trM c)), tx (trM c) b * tF1 (tfi c a b) μ ν = tx (trX c) a * nkd (ti nL (trX c) a) μ * tMr (trM c) ν
  rw [mul_assoc]; refine congrArg _ ?_
  --> ⊢ ∑ b ∈ range (tl (trM c)), tx (trM c) b * tF1 (tfi c a b) μ ν = nkd (ti nL (trX c) a) μ * tMr (trM c) ν
  rw [tMr, mul_sum]; refine sum_congr rfl fun b hb => ?_
  --> b : ℕ;  hb : b ∈ range (tl (trM c))
  --> ⊢ tx (trM c) b * tF1 (tfi c a b) μ ν = nkd (ti nL (trX c) a) μ * (tx (trM c) b * spf (tb0 + ti tnE (trM c) b) ν)
  obtain ⟨h1, h2⟩ := h a (mem_range.1 ha) b (mem_range.1 hb)
  --> h1 : tJ (tfi c a b) = tb0 + ti tnE (trM c) b;  h2 : tsp (tfi c a b) = ti nL (trX c) a
  simp only [tF1, spf, tI, h1, h2, ti_lt', if_true, mul_sum]
  --> ⊢ ∑ i ∈ range (tl (tb0 + ti tnE (trM c) b)), tx (trM c) b * (tx (tb0 + ti tnE (trM c) b) i * (nkd (ti nL (trX c) a) μ * nkd (ti nL (tb0 + ti tnE (trM c) b) i) ν)) = ∑ i ∈ range (tl (tb0 + ti tnE (trM c) b)), nkd (ti nL (trX c) a) μ * (tx (trM c) b * (tx (tb0 + ti tnE (trM c) b) i * nkd (ti nL (tb0 + ti tnE (trM c) b) i) ν))
  exact sum_congr rfl fun _ _ => by ring
theorem tF_dense (h : Two.Facts) {j o μ} (hj : j ∈ range tk) (ho : o ∈ range 4) (hμ : μ ∈ range nL) (ν) : tF (j*4+o) μ ν = kd (tq j) μ * tMo o ν := by
  rw [mem_range] at hj ho hμ
  --> hj : j < tk;  ho : o < 4;  hμ : μ < nL
  obtain ⟨h1, h2⟩ := h.2.2.1 j hj o ho μ hμ
  --> h1 : trM (j * 4 + o) = tb0 + tnE + o;  h2 : spf (trX (j * 4 + o)) μ = nkd (tq j) μ
  rw [tF_prod (h.1 _ (by omega)), h1, h2, nkd_eq]; /-> ⊢ kd (tq j) μ * tMr (tb0 + tnE + o) ν = kd (tq j) μ * tMo o ν -/ rfl
theorem tF_misc (h : Two.Facts) {e μ} (he : e ∈ range tnm) (hμ : μ ∈ range nL) (ν) : tF (tk*4+tnt+e) μ ν = tMo (tmi e 0) μ * tMo (tmi e 1) ν := by
  rw [mem_range] at he hμ
  --> he : e < tnm;  hμ : μ < nL
  obtain ⟨h1, h2⟩ := h.2.2.2.1 e he μ hμ
  --> h1 : trM (tmc e) = tb0 + tnE + tmi e 1;  h2 : spf (trX (tmc e)) μ = tMo (tmi e 0) μ
  refine (tF_prod (h.2.1 e he) μ ν).trans ?_
  --> ⊢ spf (trX (tmc e)) μ * tMr (trM (tmc e)) ν = tMo (tmi e 0) μ * tMo (tmi e 1) ν
  rw [h1, h2]; /-> ⊢ tMo (tmi e 0) μ * tMr (tb0 + tnE + tmi e 1) ν = tMo (tmi e 0) μ * tMo (tmi e 1) ν -/ rfl
theorem tsw_ok (h : Two.Facts) : ∀[e:tnt] tsw e ∈ range tnt ∧ tsw (tsw e) = e := by
  simpa only [mem_range] using h.2.2.2.2.1
def scat (e : ℕ) (x : T2) : T2 := fun μ ν => sel (tln e) (tsu e) (fun I => sel (tln (tsw e)) (tsu (tsw e)) (x I) ν) μ
theorem sum_scat (e x) (f : T2) : Σ[μ ν:nL] scat e x μ ν * f μ ν = Σ[i:tln e] Σ[j:tln (tsw e)] x i j * f (tsu e i) (tsu (tsw e) j) :=
  sum_sel2 (tsu_lt _) (tsu_lt _) x f
theorem tF_tail (h : Two.Facts) {e} (he : e ∈ range tnt) (μ ν) : tF (tk*4+e) μ ν = scat e (tFs e) μ ν := by
  have e0 : ∀ e (f : T1) i, sel (tln e) (tsu e) (fun l => f (tsu e l)) i = f i * tcn e i := fun e f i => by
    --> he : e✝ ∈ range tnt;  f : T1;  i : ℕ
    --> ⊢ sel (tln e) (tsu e) (fun l => f (tsu e l)) i = f i * ↑(tcn e i)
    simp only [sel, tcn, Nat.cast_sum, mul_sum]; /-> ⊢ (∑ x ∈ range (tln e), if tsu e x = i then f (tsu e x) else 0) = ∑ i_1 ∈ range (tln e), f i * ↑(if tsu e i_1 = i then 1 else 0) -/ exact sum_congr rfl fun l _ => by split_ifs with h <;> simp [h]
  have e1 : ∀ I, sel (tln (tsw e)) (tsu (tsw e)) (tFs e I) ν = tF (tk*4+e) (tsu e I) ν * tcn (tsw e) ν := fun I => e0 _ (tF (tk*4+e) (tsu e I)) _
  simp only [scat, e1]
  --> ⊢ tF (tk * 4 + e) μ ν = sel (tln e) (tsu e) (fun I => tF (tk * 4 + e) (tsu e I) ν * ↑(tcn (tsw e) ν)) μ
  rw [e0 e fun i => tF (tk*4+e) i ν * tcn (tsw e) ν, tF_eq, ← LL_mul, ← LL_mul]
  --> ⊢ (LL (tk * 4 + e) fun i j => kd i μ * kd j ν) = LL (tk * 4 + e) fun i j => kd i μ * kd j ν * ↑(tcn (tsw e) ν) * ↑(tcn e μ)
  refine LL_congr fun a ha b hb k hk => ?_
  --> a : ℕ;  ha : a < tl (trX (tk * 4 + e));  b : ℕ;  hb : b < tl (trM (tk * 4 + e));  k : ℕ
  --> hk : k < tl (tJ (tfi (tk * 4 + e) a b))
  --> ⊢ kd (tI (tfi (tk * 4 + e) a b) k) μ * kd (ti nL (tJ (tfi (tk * 4 + e) a b)) k) ν = kd (tI (tfi (tk * 4 + e) a b) k) μ * kd (ti nL (tJ (tfi (tk * 4 + e) a b)) k) ν * ↑(tcn (tsw e) ν) * ↑(tcn e μ)
  obtain ⟨h1, h2⟩ := h.2.2.2.2.2.1 e (mem_range.1 he) a ha b hb k hk
  --> h1 : tcn e (tI (tfi (tk * 4 + e) a b) k) = 1
  --> h2 : tcn (tsw e) (ti nL (tJ (tfi (tk * 4 + e) a b)) k) = 1
  unfold kd; split_ifs with p q q
  --> p : tI (tfi (tk * 4 + e) a b) k = μ;  q : ti nL (tJ (tfi (tk * 4 + e) a b)) k = ν
  --> ⊢ 1 * 1 = 1 * 1 * ↑(tcn (tsw e) ν) * ↑(tcn e μ)
  · rw [← p, ← q, h1, h2]; /-> ⊢ 1 * 1 = 1 * 1 * ↑1 * ↑1 -/ simp
  --> p : tI (tfi (tk * 4 + e) a b) k = μ;  q : ¬ti nL (tJ (tfi (tk * 4 + e) a b)) k = ν
  --> ⊢ 1 * 0 = 1 * 0 * ↑(tcn (tsw e) ν) * ↑(tcn e μ)
  all_goals simp
theorem scat_split (h : Two.Facts) {X D : T3} (hX : ∀ e i j, X e i j = (tFs e i j + tFs (tsw e) j i)/2 + D e i j - D (tsw e) j i) :
    ∀[e:tnt] ∀ μ ν, scat e (X e) μ ν + scat (tsw e) (X (tsw e)) ν μ = tF (tk*4+e) μ ν + tF (tk*4+tsw e) ν μ := fun e he μ ν => by
  --> ⊢ scat e (X e) μ ν + scat (tsw e) (X (tsw e)) ν μ = tF (tk * 4 + e) μ ν + tF (tk * 4 + tsw e) ν μ
  obtain ⟨h1, h2⟩ := tsw_ok h e he
  --> h1 : tsw e ∈ range tnt;  h2 : tsw (tsw e) = e
  have : ∀ x y : T2, scat e x μ ν + scat (tsw e) y ν μ = scat e (fun i j => x i j + y j i) μ ν := fun x y => by
    --> x y : T2  ⊢ scat e x μ ν + scat (tsw e) y ν μ = scat e (fun i j => x i j + y j i) μ ν
    simp only [scat, sel_kd, h2]; rw [sw2 (tln (tsw e))]; /-> ⊢ ∑ l ∈ range (tln e), kd (tsu e l) μ * ∑ l_1 ∈ range (tln (tsw e)), kd (tsu (tsw e) l_1) ν * x l l_1 + ∑ j ∈ range (tln e), kd (tsu e j) μ * ∑ i ∈ range (tln (tsw e)), kd (tsu (tsw e) i) ν * y i j = ∑ l ∈ range (tln e), kd (tsu e l) μ * ∑ l_1 ∈ range (tln (tsw e)), kd (tsu (tsw e) l_1) ν * (x l l_1 + y l_1 l) -/ simp only [mul_add, sum_add_distrib]
  rw [tF_tail h he, tF_tail h h1, this, this]
  --> ⊢ scat e (fun i j => X e i j + X (tsw e) j i) μ ν = scat e (fun i j => tFs e i j + tFs (tsw e) j i) μ ν
  refine congrArg (scat e · μ ν) ?_
  --> ⊢ (fun i j => X e i j + X (tsw e) j i) = fun i j => tFs e i j + tFs (tsw e) j i
  ext i j; rw [hX, hX, h2]; /-> i j : ℕ  ⊢ (tFs e i j + tFs (tsw e) j i) / 2 + D e i j - D (tsw e) j i + ((tFs (tsw e) j i + tFs e i j) / 2 + D (tsw e) j i - D e i j) = tFs e i j + tFs (tsw e) j i -/ ring
theorem vb_of {R : T4} {F : T3} {Rd Rx : T2} {nc V} {z : ℕ → ℕ → ℕ → ℕ → H} (hR : ∀ a b i j, R a b i j = R b a j i) (hz : ∀ s t μ ν, z s t μ ν = - z t s ν μ)
    (hd : ∀ c e, Rd c e = Σ[μ ν:n] F c μ ν * Σ[i j:n] F e i j * R μ ν i j) (hx : ∀ c e, Rx c e = Σ[μ ν:n] F c μ ν * Σ[i j:n] F e i j * R μ ν j i)
    (h : ∀ w : ℕ → ℕ → ℕ → ℕ → H, Σ[s t:2] (2*Σ[μ ν:n] ⟪w s t μ ν, z s t μ ν⟫ - Σ[μ ν i j:n] R μ ν i j*⟪w s t μ ν, w s t i j⟫) ≤ 2*V) :
    VB nc Rd Rx (fun s t c => Σ[μ ν:n] F c μ ν • z s t μ ν) V := fun ω => by
  --> ⊢ ∑ s ∈ range 2, ∑ t ∈ range 2, (2 * ∑ i ∈ range nc, ⟪ω s t i, (fun s t c => ∑ μ ∈ range n, ∑ ν ∈ range n, F c μ ν • z s t μ ν) s t i⟫ - bil nc Rd (ω s t) (ω s t) + bil nc Rx (ω s t) (ω t s)) ≤ V
  have e : ∀ y : ℕ → ℕ → ℕ → ℕ → H, Σ[s t:2] (2*(Σ[μ ν:n] ⟪y s t μ ν, z s t μ ν⟫) - (Σ[μ ν i j:n] R μ ν i j*⟪y s t μ ν, y s t i j - y t s j i⟫)) ≤ V := fun y => by
    --> y : ℕ → ℕ → ℕ → ℕ → H
    --> ⊢ ∑ s ∈ range 2, ∑ t ∈ range 2, (2 * ∑ μ ∈ range n, ∑ ν ∈ range n, ⟪y s t μ ν, z s t μ ν⟫ - ∑ μ ∈ range n, ∑ ν ∈ range n, ∑ i ∈ range n, ∑ j ∈ range n, R μ ν i j * ⟪y s t μ ν, y s t i j - y t s j i⟫) ≤ V
    have e0 := h fun s t μ ν => y s t μ ν - y t s ν μ
    --> e0 : ∑ s ∈ range 2, ∑ t ∈ range 2, (2 * ∑ μ ∈ range n, ∑ ν ∈ range n, ⟪y s t μ ν - y t s ν μ, z s t μ ν⟫ - ∑ μ ∈ range n, ∑ ν ∈ range n, ∑ i ∈ range n, ∑ j ∈ range n, R μ ν i j * ⟪y s t μ ν - y t s ν μ, y s t i j - y t s j i⟫) ≤ 2 * V
    have e1 : Σ[s t:2] Σ[μ ν:n] ⟪y t s ν μ, z s t μ ν⟫ = Σ[s t:2] Σ[μ ν:n] ⟪y t s ν μ, -z t s ν μ⟫ := by seq; /-> x✝⁶ : x✝⁷ ∈ range 2;  x✝⁴ : x✝⁵ ∈ range 2;  x✝² : x✝³ ∈ range n;  x✝ : x✝¹ ∈ range n  ⊢ ⟪y x✝⁵ x✝⁷ x✝¹ x✝³, z x✝⁷ x✝⁵ x✝³ x✝¹⟫ = ⟪y x✝⁵ x✝⁷ x✝¹ x✝³, -z x✝⁵ x✝⁷ x✝¹ x✝³⟫ -/ rw [← hz]
    have e2 : Σ[s t:2] Σ[μ ν i j:n] R μ ν i j*⟪y t s ν μ, y s t i j - y t s j i⟫ = Σ[s t:2] Σ[μ ν i j:n] R ν μ j i*⟪y t s ν μ, y s t i j - y t s j i⟫ := by seq; /-> x✝¹⁰ : x✝¹¹ ∈ range 2;  x✝⁸ : x✝⁹ ∈ range 2;  x✝⁶ : x✝⁷ ∈ range n;  x✝⁴ : x✝⁵ ∈ range n;  x✝² : x✝³ ∈ range n;  x✝ : x✝¹ ∈ range n  ⊢ R x✝⁷ x✝⁵ x✝³ x✝¹ * ⟪y x✝⁹ x✝¹¹ x✝⁵ x✝⁷, y x✝¹¹ x✝⁹ x✝³ x✝¹ - y x✝⁹ x✝¹¹ x✝¹ x✝³⟫ = R x✝⁵ x✝⁷ x✝¹ x✝³ * ⟪y x✝⁹ x✝¹¹ x✝⁵ x✝⁷, y x✝¹¹ x✝⁹ x✝³ x✝¹ - y x✝⁹ x✝¹¹ x✝¹ x✝³⟫ -/ rw [hR]
    revert e0 e1 e2; tensor [] []
  refine le_of_eq_of_le ?_ (e fun s t μ ν => Σ[c:nc] F c μ ν • ω s t c)
  --> ⊢ … = ∑ s ∈ range 2, ∑ t ∈ range 2, (2 * ∑ μ ∈ range n, ∑ ν ∈ range n, ⟪∑ c ∈ range nc, F c μ ν • ω s t c, z s t μ ν⟫ - ∑ μ ∈ range n, ∑ ν ∈ range n, ∑ i ∈ range n, ∑ j ∈ range n, R μ ν i j * ⟪∑ c ∈ range nc, F c μ ν • ω s t c, ∑ c ∈ range nc, F c i j • ω s t c - ∑ c ∈ range nc, F c j i • ω t s c⟫)
  clear e h; tensor [bil, hd, hx] []
theorem tUF_eq (t i j) : tUF t i j = Σ[l:tn t] tX t l i * tX t l j :=
  gram_half (n := tn t) (D := tD t) (X := tX t) (U := tUh t) rfl (fun i j h => if_pos h) i j
theorem tUF_comm (t i j) : tUF t i j = tUF t j i := by rw [tUF, tUF, max_comm, min_comm]
theorem tU_eq : tU = blk tk tnt tUD (tUF 5) := rfl
theorem tMaj (h : Two.Facts) : Maj H (tk*4+tnt+tnm) (tR 0) (tR 1) tRP tU := by
  obtain ⟨-, -, -, -, -, -, p1, p2, p3, p4, -⟩ := h
  --> p1 : psd tnc fun i j => tRP i j - tR 0 i j + tR 1 i j
  --> p2 : psd tnc fun i j => tRP i j - tR 0 i j - tR 1 i j
  --> p3 : ∀ t < 6, psd (tn t) fun i j => nkd i j - tC t (max i j) (min i j)
  --> p4 : ∀ t < 5, ∀ u < 5, ∀ s < 4, (tact t * tact u - nkd t u * tact t) * (tka t s * tka u s) = 0
  have e0 : ∀ s i j, tRs s i j = tRs s j i := fun s i j => by
    --> s i j : ℕ  ⊢ tRs s i j = tRs s j i
    rw [tRs, tRs, tR_comm, dsym_comm]; /-> ⊢ tR 0 (j * 4 + s) (i * 4 + s) + dsym (12 + s) j i + 100000 * ∑ o ∈ range 4, tSO i o * tSO j o = tR 0 (j * 4 + s) (i * 4 + s) + dsym (12 + s) j i + 100000 * ∑ o ∈ range 4, tSO j o * tSO i o -/ simp only [mul_comm (tSO i _)]
  have e1 : ∀ t < 6, LInv (tn t) (tK t) (tUF t) := fun t ht =>
    linv_of (D := tD t) (X := tX t) (KX := tKX t) (C := tC t) rfl (fun i j => by simp only [tK, e0 _ i j, dsym_comm 16 (tnt+i)])
      (fun i j h => if_pos h) (fun i j h => if_pos h) (by rw [← nkd_eq]; exact p3 t ht) (tUF_eq t)
  refine ⟨tR_comm 0, tR_comm 1, ?_, p1, p2, fun y => ?_⟩
  --> ⊢ ∀ (i j : ℕ), tU i j = tU j i
  · rw [tU_eq]; refine blk_symm (fun a b c d => sum_congr rfl fun t _ => ?_) (tUF_comm 5)
    --> a b c d t : ℕ;  x✝ : t ∈ range 5
    --> ⊢ tact t * tka t b * tka t d * tUF t a c = tact t * tka t d * tka t b * tUF t c a
    rw [tUF_comm]; /-> ⊢ tact t * tka t b * tka t d * tUF t c a = tact t * tka t d * tka t b * tUF t c a -/ ring
  --> y : ℕ → H
  --> ⊢ (bil (tk * 4 + tnt + tnm) tRP (fun i => ∑ j ∈ range (tk * 4 + tnt + tnm), tU i j • y j) fun i => ∑ j ∈ range (tk * 4 + tnt + tnm), tU i j • y j) ≤ bil (tk * 4 + tnt + tnm) tU y y
  · refine blk_le (k := tk) (nt := tnt) (nm := tnm) (act := tact) (κ := tka) (Um := tUF 5) (Rm := dsym 16) (U := tUF) (R := tRs) (fun t ht => ?_) (e1 5 (by omega))
      (fun t => Nat.cast_nonneg _) (by rw [← nkd_eq]; exact p4) y _ fun _ => rfl
    --> t : ℕ;  ht : t < 5  ⊢ LInv tk (fun i j => ∑ s ∈ range 4, tka t s * tka t s * tRs s i j) (tUF t)
    have := e1 t (by omega)
    --> this : LInv (tn t) (tK t) (tUF t)
    unfold tn tK at this; /-> this : LInv (if t < 5 then tk else tnm) (fun i j => if t < 5 then ∑ s ∈ range 4, tka t s * tka t s * tRs s i j else dsym 16 (tnt + i) (tnt + j)) (tUF t) -/ simpa only [ht, if_true] using this
def PR (an : Ops H) (v : H) (s t c : ℕ) : H := Σ[μ ν:nL] tF c μ ν • an t ν (an s μ v)
theorem tmi_lt (e z) : tmi e z < tno := Nat.mod_lt _ (by unfold tno; /-> ⊢ 0 < dpar 36 + 4 -/ omega)
theorem PR_dense (h : Two.Facts) (hp : PQ M nL SP SQ P a c b d an num) {Ro : T2} (hR : ∀ o < tno, ∀ i, tMo o i = Σ[p:M] Ro o p * P p i) (v s t) :
    ∀[j:tk] ∀[o:4] PR an v s t (j*4+o) = lc M (a t) (Ro o) (an s (tq j) v) := fun j hj o ho => by
  --> ⊢ PR an v s t (j * 4 + o) = (lc M (a t) (Ro o)) ((an s (tq j)) v)
  have := hR o (by rw [mem_range] at ho; unfold tno; /-> ho : o < 4  ⊢ o < dpar 36 + 4 -/ omega)
  --> this : ∀ (i : ℕ), tMo o i = ∑ p ∈ range M, Ro o p * P p i
  have e : PR an v s t (j*4+o) = Σ[μ:nL] kd (tq j) μ • Σ[ν:nL] tMo o ν • an t ν (an s μ v) :=
    sum_congr rfl fun μ hμ => by simp only [tF_dense h hj ho hμ, smul_sum, mul_smul]
  rw [e, sum_kd_smul (tq_lt j)]; clear e; /-> ⊢ ∑ ν ∈ range nL, tMo o ν • (an t ν) ((an s (tq j)) v) = (lc M (a t) (Ro o)) ((an s (tq j)) v) -/ vtensor [lc_apply, hp.haP, this] []
theorem PR_misc (h : Two.Facts) (hp : PQ M nL SP SQ P a c b d an num) {Ro : T2} (hR : ∀ o < tno, ∀ i, tMo o i = Σ[p:M] Ro o p * P p i) (v s t) :
    ∀[e:tnm] PR an v s t (tk*4+tnt+e) = Σ[r u:M] (Ro (tmi e 0) r * Ro (tmi e 1) u) • a t u (a s r v) := fun e he => by
  --> ⊢ PR an v s t (tk * 4 + tnt + e) = ∑ r ∈ range M, ∑ u ∈ range M, (Ro (tmi e 0) r * Ro (tmi e 1) u) • (a t u) ((a s r) v)
  have := fun z => hR _ (tmi_lt e z)
  --> this : ∀ (z i : ℕ), tMo (tmi e z) i = ∑ p ∈ range M, Ro (tmi e z) p * P p i
  have e : PR an v s t (tk*4+tnt+e) = Σ[μ ν:nL] (tMo (tmi e 0) μ * tMo (tmi e 1) ν) • an t ν (an s μ v) :=
    sum_congr rfl fun μ hμ => by simp only [tF_misc h he hμ]
  --> ⊢ PR an v s t (tk * 4 + tnt + e✝) = ∑ r ∈ range M, ∑ u ∈ range M, (Ro (tmi e✝ 0) r * Ro (tmi e✝ 1) u) • (a t u) ((a s r) v)
  rw [e]; clear e; /-> e : ℕ;  he : e ∈ range tnm;  this : ∀ (z i : ℕ), tMo (tmi e z) i = ∑ p ∈ range M, Ro (tmi e z) p * P p i  ⊢ ∑ μ ∈ range nL, ∑ ν ∈ range nL, (tMo (tmi e 0) μ * tMo (tmi e 1) ν) • (an t ν) ((an s μ) v) = ∑ r ∈ range M, ∑ u ∈ range M, (Ro (tmi e 0) r * Ro (tmi e 1) u) • (a t u) ((a s r) v) -/ vtensor [hp.haP, this] []
end QM
end
end

-- Module Part
section
noncomputable section
namespace QM
open Finset
open Numerics (psd)
open scoped RealInnerProductSpace
variable {H : Type*} [SeminormedAddCommGroup H] [InnerProductSpace ℝ H]
variable {M n m : ℕ} {SP SQ P : T2} {a c b d an : Ops H} {num : ℕ → H →ₗ[ℝ] H}
set_option maxHeartbeats 2000000
variable {k nt nm : ℕ} {q : ℕ → ℕ}
theorem sum4 (f : T1) : Σ[c:k*4] f c = Σ[j:k] Σ[s:4] f (j*4+s) := by
  have := sum3 (k:=k) (nt:=0) (nm:=0) f
  --> this : ∑ c ∈ range (k * 4 + 0 + 0), f c = ∑ j ∈ range k, ∑ s ∈ range 4, f (j * 4 + s) + ∑ b ∈ range 0, f (k * 4 + b) + ∑ e ∈ range 0, f (k * 4 + 0 + e)
  simpa only [add_zero, sum_range_zero] using this
theorem mlt {j k : ℕ} (h : j ∈ range k) : j < k := mem_range.1 h
def pmat (k : ℕ) (D : T4) (Ep Y YO N OO : T2) (j o l r : ℕ) : ℝ :=
  if j < k then (if l < k then D j o l r + Ep o r * Y j l else - Ep o r * YO (l-k) j) else
  (if l < k then - Ep o r * YO (j-k) l else N ((j-k)*4+o) ((l-k)*4+r) + Ep o r * OO (j-k) (l-k))
namespace PQ
variable (h : PQ M n SP SQ P a c b d an num) (hq : ∀ j, q j ∈ range n) {Y YO OO : T2} (hY : LInv k (fun i j => SQ (q i) (q j)) Y)
  (hO : ∀ p j, YO p j = Σ[l:k] Y j l * SP (q l) p) (hOO : ∀ p r, OO p r = Σ[l:k] SP (q l) p * YO r l)
include h hq hY hO hOO
theorem part {D : T4} {E Ep N : T2} (hE : ∀ o r, Ep o r = Σ[e:4] E e o * E e r)
    (hp : psd ((k+M)*4) fun I J => pmat k D Ep Y YO N OO (I/4) (I%4) (J/4) (J%4)) (s) (w : ℕ → H) (ν : ℝ) (hw : ∀ o, num s (w o) = ν • w o) :
    Σ[p r:M] Σ[o e:4] (Ep o e * kd p r - N (p*4+o) (r*4+e)) * ⟪a s p (w o), a s r (w e)⟫ - ν * bil 4 Ep w w ≤
      Σ[j l:k] Σ[o e:4] D j o l e * ⟪an s (q j) (w o), an s (q l) (w e)⟫ := by
  obtain ⟨y, hy⟩ : ∃ y : ℕ → ℕ → H, ∀ j o, y j o = if j < k then an s (q j) (w o) else a s (j-k) (w o) := ⟨_, fun _ _ => rfl⟩
  have e1 := psd_bil hp fun I => y (I/4) (I%4)
  --> e1 : 0 ≤ bil ((k + M) * 4) (fun I J => pmat k D Ep Y YO N OO (I / 4) (I % 4) (J / 4) (J % 4)) (fun I => y (I / 4) (I % 4)) fun I => y (I / 4) (I % 4)
  simp only [bil, sum4] at e1
  --> e1 : 0 ≤ ∑ j ∈ range (k + M), ∑ s ∈ range 4, ∑ j_1 ∈ range (k + M), ∑ s_1 ∈ range 4, pmat k D Ep Y YO N OO ((j * 4 + s) / 4) ((j * 4 + s) % 4) ((j_1 * 4 + s_1) / 4) ((j_1 * 4 + s_1) % 4) * ⟪y ((j * 4 + s) / 4) ((j * 4 + s) % 4), y ((j_1 * 4 + s_1) / 4) ((j_1 * 4 + s_1) % 4)⟫
  simp +contextual only [↓sumS, idx'] at e1
  --> e1 : 0 ≤ ∑ j ∈ range (k + M), ∑ s ∈ range 4, ∑ j_1 ∈ range (k + M), ∑ s_1 ∈ range 4, pmat k D Ep Y YO N OO j s j_1 s_1 * ⟪y j s, y j_1 s_1⟫
  simp only [sum_range_add _ k M] at e1
  simp +contextual only [↓sumS, pmat, hy, mlt, idz, if_true, if_false, Nat.add_sub_cancel_left] at e1
  have e2 := sum_le_sum (s := range 4) fun e _ => h.besY hq hY s (Σ[o:4] E e o • w o)
  --> e2 : (∑ i ∈ range 4, bil k Y (fun j => (b s (q j)) (∑ o ∈ range 4, E i o • w o)) fun j => (b s (q j)) (∑ o ∈ range 4, E i o • w o)) ≤ ∑ i ∈ range 4, ⟪∑ o ∈ range 4, E i o • w o, (num s) (∑ o ∈ range 4, E i o • w o) - (NP M a c s) (∑ o ∈ range 4, E i o • w o)⟫
  have hb : ∀ i v, b s i v = an s i v - Σ[p:M] SP i p • a s p v := by simp [h.han]
  simp only [↓sumS, inner_sub_right, h.NP_inner] at e2
  --> e2 : … ≤ ∑ i ∈ range 4, (⟪∑ o ∈ range 4, E i o • w o, …⟫ - ∑ p ∈ range M, ⟪(a s p) (∑ o ∈ range 4, E i o • w o), (a s p) (∑ o ∈ range 4, E i o • w o)⟫)
  have hs : ∀ u z : ℕ → H, bil k Y (fun j => u j - z j) (fun j => u j - z j) = bil k Y u u - 2*bil k Y u z + bil k Y z z := fun u z => by
    --> u z : ℕ → H
    --> ⊢ (bil k Y (fun j => u j - z j) fun j => u j - z j) = bil k Y u u - 2 * bil k Y u z + bil k Y z z
    have hs : bil k Y z u = bil k Y u z := by
      unfold bil; rw [sum_comm]
      --> ⊢ ∑ y ∈ range k, ∑ x ∈ range k, Y x y * ⟪z x, u y⟫ = ∑ i ∈ range k, ∑ j ∈ range k, Y i j * ⟪u i, z j⟫
      exact sum_congr rfl fun i _ => sum_congr rfl fun j _ => by rw [hY.symm, real_inner_comm]
    simp only [bil, inner_sub_left, inner_sub_right, mul_sub, sum_sub_distrib] at hs ⊢
    --> hs : ∑ i ∈ range k, ∑ j ∈ range k, Y i j * ⟪z i, u j⟫ = ∑ i ∈ range k, ∑ j ∈ range k, Y i j * ⟪u i, z j⟫
    --> ⊢ ∑ x ∈ range k, ∑ x_1 ∈ range k, Y x x_1 * ⟪u x, u x_1⟫ - ∑ x ∈ range k, ∑ x_1 ∈ range k, Y x x_1 * ⟪z x, u x_1⟫ - (∑ x ∈ range k, ∑ x_1 ∈ range k, Y x x_1 * ⟪u x, z x_1⟫ - ∑ x ∈ range k, ∑ x_1 ∈ range k, Y x x_1 * ⟪z x, z x_1⟫) = ∑ i ∈ range k, ∑ j ∈ range k, Y i j * ⟪u i, u j⟫ - 2 * ∑ i ∈ range k, ∑ j ∈ range k, Y i j * ⟪u i, z j⟫ + ∑ i ∈ range k, ∑ j ∈ range k, Y i j * ⟪z i, z j⟫
    linarith only [hs]
  simp only [↓sumS, hb, hs] at e2
  dsum []
  --> ⊢ ∑ x ∈ range M, ∑ k ∈ range 4, ∑ k_1 ∈ range 4, Ep k k_1 * ⟪(a s x) (w k), (a s x) (w k_1)⟫ - ∑ x ∈ range M, ∑ x_1 ∈ range M, ∑ x_2 ∈ range 4, ∑ x_3 ∈ range 4, N (x * 4 + x_2) (x_1 * 4 + x_3) * ⟪(a s x) (w x_2), (a s x_1) (w x_3)⟫ - ν * bil 4 Ep w w ≤ …
  revert e1 e2; tensor [bil, hE, hOO, hO, hw] []

theorem sideA {U C UO E Ep N Pm PU hs1 : T3} {κ act Ro kk Um : T2} {cap w Nn : T1} {hs2 CD : T5} {UD hm2 : T4}
    (hk : ∀ t p, kk t p = Σ[o:4] κ t o * Ro o p)
    (hc : ∀ t < 5, 0 ≤ cap t) (ha : ∀ s t, 0 ≤ act s t) (hs : ∀ t i j, U t i j = U t j i)
    (hUO : ∀ t p j, UO t p j = Σ[l:k] U t j l * SP (q l) p)
    (hp : ∀ t < 5, psd (k+M) fun i j => if i < k then (if j < k then cap t * Y i j - U t i j else - UO t (j-k) i) else
      (if j < k then - UO t (i-k) j else C t (i-k) (j-k) + cap t * kd (i-k) (j-k) - Σ[l:k] SP (q l) (i-k) * UO t (j-k) l))
    (hw : ∀ t, w t = (Σ[s:2] act s t) * Σ[p:M] kk t p * kk t p)
    (hE : ∀ t o r, Ep t o r = Σ[e:4] E t e o * E t e r)
    (hP : ∀ t < 2, psd ((k+M)*4) fun I J => pmat k (fun j o l r => UD j o l r - Σ[e:5] act t e*κ e o*κ e r*U e j l) (Ep t) Y YO (N t) OO (I/4) (I%4) (J/4) (J%4))
    (hCD : ∀ t p r o e, CD t p r o e = Ep t o e * kd p r - N t (p*4+o) (r*4+e))
    (h1 : ∀ s p r, hs1 s p r = Σ[t:5] (6 * act s t * cap t * kk t p * kk t r - w t * C t p r) - 6 * Σ[o e:4] Ep s o e * Ro o p * Ro e r)
    (h2 : ∀ s p q r u, hs2 s p q r u = Σ[t:5] kk t q * kk t u * act s t * C t p r + Σ[o:4] Ro o q * Σ[e:4] CD s p r o e * Ro e u)
    (hPU : ∀ e r u, PU e r u = Σ[f:nm] Um e f * Pm f r u) (h3 : ∀ p q r u, hm2 p q r u = Σ[e:nm] Pm e p q * PU e r u)
    {v} (hv : Eig num Nn v) (hN : Σ[s:2] Nn s = 7) {pr : ℕ → ℕ → ℕ → H}
    (p1 : ∀ s t, ∀[j:k] ∀[o:4] pr s t (j*4+o) = lc M (a t) (Ro o) (an s (q j) v))
    (p3 : ∀ s t, ∀[e:nm] pr s t (k*4+nt+e) = Σ[r u:M] Pm e r u • a t u (a s r v)) :
    Σ[s:2] bil k (fun i j => Σ[t:5] w t * U t i j) (fun j => an s (q j) v) (fun j => an s (q j) v)
    + ev M a (-7 * Σ[t:5] w t * cap t) hs1 (fun _ t p q r u => hs2 t p q r u + hm2 p q r u) v ≤
    Σ[s t:2] bil (k*4+nt+nm) (blk k nt UD Um) (pr s t) (pr s t) := by
  have e1 := h.screens hq hY hc ha hs hUO hp hw hv hN
  have e2 := sum_le_sum (s := range 2) fun s hs => sum_le_sum (s := range 2) fun t ht =>
    h.part hq hY hO hOO (hE t) (hP t (mlt ht)) s (fun o => lc M (a t) (Ro o) v) (Nn s - kd s t) fun o => by
      --> s : ℕ;  hs : s ∈ range 2;  t : ℕ;  ht : t ∈ range 2;  o : ℕ
      --> ⊢ (num s) ((lc M (a t) (Ro o)) v) = (Nn s - kd s t) • (lc M (a t) (Ro o)) v
      have := fun p => hv.low (h.na t p) s hs
      --> this : ∀ (p : ℕ), (num s) ((a t p) v) = (fun s => Nn s - kd s t) s • (a t p) v
      simp only [↓sumS, lc_apply, map_sum, map_smul, this]; /-> ⊢ ∑ x ∈ range M, Ro o x • (Nn s - kd s t) • (a t x) v = (Nn s - kd s t) • ∑ p ∈ range M, Ro o p • (a t p) v -/ vtensor [] []
  have e3 : ∀ f : T1, Σ[s t:2] (Nn s - kd s t) * f t = 6 * Σ[t:2] f t := fun f => by
    --> f : T1  ⊢ ∑ s ∈ range 2, ∑ t ∈ range 2, (Nn s - kd s t) * f t = 6 * ∑ t ∈ range 2, f t
    simp [sum_range_succ, kd] at hN ⊢; /-> hN : Nn 0 + Nn 1 = 7  ⊢ (Nn 0 - 1) * f 0 + Nn 0 * f 1 + (Nn 1 * f 0 + (Nn 1 - 1) * f 1) = 6 * (f 0 + f 1) -/ linear_combination (f 0 + f 1) * hN
  simp only [← hCD] at e2
  simp only [sum_sub_distrib (s := range 2), e3] at e2
  have f1 : ∀ s t p x, a s p (lc M (a t) x v) = - lc M (a t) x (a s p v) := fun s t p x => by
    --> s t p : ℕ;  x : T1  ⊢ (a s p) ((lc M (a t) x) v) = -(lc M (a t) x) ((a s p) v)
    simp only [↓sumS, lc_apply, map_sum, map_smul, h.aa s p t, smul_neg, sum_neg_distrib]
  have f2 : ∀ s t p x, an s p (lc M (a t) x v) = - lc M (a t) x (an s p v) := fun s t p x => by
    --> s t p : ℕ;  x : T1  ⊢ (an s p) ((lc M (a t) x) v) = -(lc M (a t) x) ((an s p) v)
    simp only [↓sumS, lc_apply, map_sum, map_smul, h.ana s p t, smul_neg, sum_neg_distrib]
  simp only [↓sumS, f1, f2, inner_neg_neg] at e2
  simp only [↓sumS, blk_bil]
  --> ⊢ … ≤ ∑ s ∈ range 2, ∑ t ∈ range 2, (∑ j ∈ range k, ∑ l ∈ range k, ∑ s_1 ∈ range 4, ∑ r ∈ range 4, UD j s_1 l r * ⟪pr s t (j * 4 + s_1), pr s t (l * 4 + r)⟫ + bil nm Um (fun e => pr s t (k * 4 + nt + e)) fun e => pr s t (k * 4 + nt + e))
  simp +contextual only [↓sumS, bil, p1, p3]
  clear hp hP e3 hN hc
  revert e1 e2; tensor [bil, lc_apply, ev, ev1, ev2, h1, h2, h3, hPU, hk] []
end PQ
end QM
end
end

-- Module Tinv
section
noncomputable section
namespace QM
open Real Finset Filter Topology

/-- Smooth, with two decaying derivatives. -/
structure Nice (w : Space → ℝ) : Prop where
  smooth : ContDiff ℝ (⊤ : ℕ∞) w
  t0 : Trial w
  t1 : ∀ k, Trial (pd (unit k) w)
  t2 : ∀ k, Trial (pd (unit k) (pd (unit k) w))

theorem smooth_pd' {w : Space → ℝ} (h : ContDiff ℝ (⊤ : ℕ∞) w) (v : Space) : ContDiff ℝ (⊤ : ℕ∞) (pd v w) :=
  (h.fderiv_right (by simp)).clm_apply contDiff_const
theorem Nice.tl {w : Space → ℝ} (h : Nice w) : Trial (lap w) := by
  have := h.t2 0; have := h.t2 1; have := h.t2 2
  --> this✝¹ : Trial (pd (unit 0) (pd (unit 0) w));  this✝ : Trial (pd (unit 1) (pd (unit 1) w))
  --> this : Trial (pd (unit 2) (pd (unit 2) w))
  unfold lap; simp only [Fin.sum_univ_three]; /-> ⊢ Trial fun x => pd (unit 0) (pd (unit 0) w) x + pd (unit 1) (pd (unit 1) w) x + pd (unit 2) (pd (unit 2) w) x -/ fun_prop
theorem Test.nice {f : Space → ℝ} (h : Test f) : Nice f :=
  ⟨h.smooth, h.trial, fun k => Test.trial (by fun_prop), fun k => Test.trial (by fun_prop)⟩
theorem Nice.comb {f g : Space → ℝ} (hf : Nice f) (hg : Nice g) (a b : ℝ) : Nice fun x => a * f x + b * g x := by
  have e : ∀ {f g : Space → ℝ} (v), ContDiff ℝ (⊤ : ℕ∞) f → ContDiff ℝ (⊤ : ℕ∞) g →
      pd v (fun x => a * f x + b * g x) = fun x => a * pd v f x + b * pd v g x := fun v hf hg => by
    --> v : Space;  hf : ContDiff ℝ (↑⊤) f✝;  hg : ContDiff ℝ (↑⊤) g✝
    --> ⊢ (pd v fun x => a * f✝ x + b * g✝ x) = fun x => a * pd v f✝ x + b * pd v g✝ x
    ext x
    --> x : Space  ⊢ pd v (fun x => a * f✝ x + b * g✝ x) x = a * pd v f✝ x + b * pd v g✝ x
    have h1 := hf.differentiable (by simp) x; have h2 := hg.differentiable (by simp) x
    --> h1 : DifferentiableAt ℝ f✝ x;  h2 : DifferentiableAt ℝ g✝ x
    simp (disch := fun_prop) only [pd_add, pd_const_mul]
  have t : ∀ {f g : Space → ℝ}, Trial f → Trial g → Trial fun x => a * f x + b * g x := fun _ _ => by fun_prop
  refine ⟨(contDiff_const.mul hf.1).add (contDiff_const.mul hg.1), t hf.t0 hg.t0, fun k => ?_, fun k => ?_⟩
  --> k : Fin 3  ⊢ Trial (pd (unit k) fun x => a * f x + b * g x)
  · rw [e _ hf.1 hg.1]; /-> ⊢ Trial fun x => a * pd (unit k) f x + b * pd (unit k) g x -/ exact t (hf.t1 k) (hg.t1 k)
  --> k : Fin 3  ⊢ Trial (pd (unit k) (pd (unit k) fun x => a * f x + b * g x))
  · rw [e _ hf.1 hg.1, e _ (smooth_pd' hf.1 _) (smooth_pd' hg.1 _)]; /-> ⊢ Trial fun x => a * pd (unit k) (pd (unit k) f) x + b * pd (unit k) (pd (unit k) g) x -/ exact t (hf.t2 k) (hg.t2 k)
theorem nice_gto {a : ℝ} (ha : 0 < a) (A : Space) : Nice (gto a A 0) := by
  refine ⟨by fun_prop, by fun_prop (disch := positivity), fun k => by fun_prop (disch := positivity), fun k => ?_⟩
  --> k : Fin 3  ⊢ Trial (pd (unit k) (pd (unit k) (gto a A 0)))
  have : pd (unit k) (pd (unit k) (gto a A 0)) =
      fun x => -(2 * a) * pd (unit k) (gto a A (Function.update 0 k 1)) x := by
    ext x
    --> x : Space
    --> ⊢ pd (unit k) (pd (unit k) (gto a A 0)) x = -(2 * a) * pd (unit k) (gto a A (Function.update 0 k 1)) x
    rw [pd_gto (l := 0), ← pd_const_mul]; /-> ⊢ pd (unit k) (fun x => ↑(0 k) * gto a A (Function.update 0 k (0 k - 1)) x - 2 * a * gto a A (Function.update 0 k (0 k + 1)) x) x = pd (unit k) (fun y => -(2 * a) * gto a A (Function.update 0 k 1) y) x -/ simp
  rw [this]; /-> ⊢ Trial fun x => -(2 * a) * pd (unit k) (gto a A (Function.update 0 k 1)) x -/ fun_prop (disch := positivity)

theorem Nice.green {u w : Space → ℝ} (hu : Nice u) (hw : Nice w) :
    ∫ x, u x * lap w x = -∑ k, ∫ x, pd (unit k) u x * pd (unit k) w x := by
  have := hu.t0
  --> this : Trial u
  simp only [lap, mul_sum]
  --> ⊢ ∫ (x : Space), ∑ i, u x * pd (unit i) (pd (unit i) w) x = …
  rw [integral_finsetSum _ fun k _ => by have := hw.t2 k; fun_prop, ← sum_neg_distrib]
  --> ⊢ ∑ i, ∫ (a : Space), u a * pd (unit i) (pd (unit i) w) a = ∑ x, -∫ (x_1 : Space), pd (unit x) u x_1 * pd (unit x) w x_1
  exact sum_congr rfl fun k _ => by_parts (by fun_prop) (hw.t1 k) _

theorem swap_bounded {F : ℝ → Space → ℝ} {h : Space → ℝ} {μ B : ℝ} (hμ : 0 ≤ μ)
    (hF : Continuous fun p : Space × ℝ => F p.2 p.1)
    (hB : ∀ t ∈ Set.Ioc 0 μ, ∀ y, |F t y| ≤ B) (hh : Integrable h) :
    ∫ y, (∫ t in 0..μ, F t y) * h y = ∫ t in Set.Ioc 0 μ, ∫ y, F t y * h y := by
  simp only [intervalIntegral.integral_of_le hμ, ← integral_mul_const]
  --> ⊢ ∫ (y : Space), ∫ (a : ℝ) in Set.Ioc 0 μ, F a y * h y ∂volume = …
  refine integral_integral_swap (Integrable.bdd_mul (c := B) (hh.comp_fst _) hF.aestronglyMeasurable ?_)
  --> ⊢ ∀ᵐ (x : Space × ℝ) ∂volume.prod (volume.restrict (Set.Ioc 0 μ)), ‖F x.2 x.1‖ ≤ B
  filter_upwards [Measure.quasiMeasurePreserving_snd.ae (ae_restrict_mem measurableSet_Ioc)] with p hp
  --> p : Space × ℝ;  hp : p.2 ∈ Set.Ioc 0 μ  ⊢ ‖F p.2 p.1‖ ≤ B
  exact hB _ hp _

theorem Nice.soft {w : Space → ℝ} (hw : Nice w) (x : Space) {μ : ℝ} (hμ : 0 < μ) :
    ∫ y, softCoulomb μ ‖y - x‖ * lap w y = -4 / √π * ∫ u : Space, exp (-1 * ‖u‖ ^ 2) * w (x + μ⁻¹ • u) := by
  have h0 := hw.t0; have h2 := hw.tl
  --> h0 : Trial w;  h2 : Trial (lap w)
  have e1 := swap_bounded (F := fun t y => exp (-t ^ 2 * ‖y - x‖ ^ 2)) (h := lap w) (B := 1) hμ.le (by fun_prop)
    (fun t _ y => by rw [abs_exp, exp_le_one_iff, neg_mul, neg_nonpos]; positivity) (by fun_prop)
  --> e1 : ∫ (y : Space), (∫ (t : ℝ) in 0..μ, rexp (-t ^ 2 * ‖y - x‖ ^ 2)) * lap w y = ∫ (t : ℝ) in Set.Ioc 0 μ, ∫ (y : Space), rexp (-t ^ 2 * ‖y - x‖ ^ 2) * lap w y
  have e2 := swap_bounded (F := fun t y => (4 * t ^ 4 * ‖y - x‖ ^ 2 - 6 * t ^ 2) * exp (-t ^ 2 * ‖y - x‖ ^ 2))
    (h := w) (B := 6 * μ ^ 2) hμ.le (by fun_prop) (fun t ht y => by
      --> t : ℝ;  ht : t ∈ Set.Ioc 0 μ;  y : Space
      --> ⊢ |(4 * t ^ 4 * ‖y - x‖ ^ 2 - 6 * t ^ 2) * rexp (-t ^ 2 * ‖y - x‖ ^ 2)| ≤ 6 * μ ^ 2
      rw [abs_mul, abs_exp, neg_mul, exp_neg, mul_inv_le_iff₀ (exp_pos _)]
      --> ⊢ |4 * t ^ 4 * ‖y - x‖ ^ 2 - 6 * t ^ 2| ≤ 6 * μ ^ 2 * rexp (t ^ 2 * ‖y - x‖ ^ 2)
      have h1 : 0 ≤ t ^ 4 * ‖y - x‖ ^ 2 := by positivity
      have := ht.1; have := ht.2
      --> this✝ : 0 < t;  this : t ≤ μ
      calc _ ≤ 6 * t ^ 2 * (t ^ 2 * ‖y - x‖ ^ 2 + 1) := abs_le.2 ⟨by nlinarith, by nlinarith⟩
        _ ≤ _ := by gcongr; exact add_one_le_exp _) (by fun_prop)
  --> e2 : ∫ (y : Space), (∫ (t : ℝ) in 0..μ, (4 * t ^ 4 * ‖y - x‖ ^ 2 - 6 * t ^ 2) * rexp (-t ^ 2 * ‖y - x‖ ^ 2)) * w y = ∫ (t : ℝ) in Set.Ioc 0 μ, ∫ (y : Space), (4 * t ^ 4 * ‖y - x‖ ^ 2 - 6 * t ^ 2) * rexp (-t ^ 2 * ‖y - x‖ ^ 2) * w y
  have e3 : ∀ r : ℝ, ∫ t in 0..μ, (4 * t ^ 4 * r - 6 * t ^ 2) * exp (-t ^ 2 * r) = -2 * μ ^ 3 * exp (-μ ^ 2 * r) := by
    intro r
    --> r : ℝ
    rw [intervalIntegral.integral_eq_sub_of_hasDerivAt (f := fun t => -2 * t ^ 3 * exp (-t ^ 2 * r))]
    --> ⊢ -2 * μ ^ 3 * rexp (-μ ^ 2 * r) - -2 * 0 ^ 3 * rexp (-0 ^ 2 * r) = -2 * μ ^ 3 * rexp (-μ ^ 2 * r)
    · simp
    --> ⊢ ∀ x ∈ Set.uIcc 0 μ, HasDerivAt (fun t => -2 * t ^ 3 * rexp (-t ^ 2 * r)) ((4 * x ^ 4 * r - 6 * x ^ 2) * rexp (-x ^ 2 * r)) x
    · intro t _
      --> t : ℝ;  a✝ : t ∈ Set.uIcc 0 μ
      --> ⊢ HasDerivAt (fun t => -2 * t ^ 3 * rexp (-t ^ 2 * r)) ((4 * t ^ 4 * r - 6 * t ^ 2) * rexp (-t ^ 2 * r)) t
      refine (((hasDerivAt_pow 3 t).const_mul (-2)).fun_mul ((hasDerivAt_pow 2 t).fun_neg.mul_const r).exp).congr_deriv ?_
      --> ⊢ -2 * (↑3 * t ^ (3 - 1)) * rexp (-t ^ 2 * r) + -2 * t ^ 3 * (rexp (-t ^ 2 * r) * (-(↑2 * t ^ (2 - 1)) * r)) = (4 * t ^ 4 * r - 6 * t ^ 2) * rexp (-t ^ 2 * r)
      simp; /-> ⊢ -(2 * (3 * t ^ 2) * rexp (-(t ^ 2 * r))) + 2 * t ^ 3 * (rexp (-(t ^ 2 * r)) * (2 * t * r)) = (4 * t ^ 4 * r - 6 * t ^ 2) * rexp (-(t ^ 2 * r)) -/ ring
    --> ⊢ IntervalIntegrable (fun t => (4 * t ^ 4 * r - 6 * t ^ 2) * rexp (-t ^ 2 * r)) volume 0 μ
    · exact Continuous.intervalIntegrable (by fun_prop) _ _
  simp only [e3] at e2
  --> e2 : ∫ (y : Space), -2 * μ ^ 3 * rexp (-μ ^ 2 * ‖y - x‖ ^ 2) * w y = …
  simp only [softCoulomb, mul_assoc (2 / √π)]
  --> ⊢ ∫ (y : Space), 2 / √π * ((∫ (t : ℝ) in 0..μ, rexp (-t ^ 2 * ‖y - x‖ ^ 2)) * lap w y) = …
  rw [integral_const_mul, e1, setIntegral_congr_fun measurableSet_Ioc (g := fun t => ∫ y,
    (4 * t ^ 4 * ‖y - x‖ ^ 2 - 6 * t ^ 2) * exp (-t ^ 2 * ‖y - x‖ ^ 2) * w y), ← e2]
  --> ⊢ 2 / √π * ∫ (y : Space), -2 * μ ^ 3 * rexp (-μ ^ 2 * ‖y - x‖ ^ 2) * w y = …
  · have := Measure.integral_comp_smul volume (fun u : Space => exp (-1 * ‖u‖ ^ 2) * w (x + μ⁻¹ • u)) μ
    --> this : ∫ (x_1 : Space), rexp (-1 * ‖μ • x_1‖ ^ 2) * w (x + μ⁻¹ • μ • x_1) = |(μ ^ Module.finrank ℝ Space)⁻¹| • ∫ (x_1 : Space), rexp (-1 * ‖x_1‖ ^ 2) * w (x + μ⁻¹ • x_1)
    simp only [inv_smul_smul₀ hμ.ne', norm_smul, norm_eq_abs, mul_pow, sq_abs, finrank_euclideanSpace_fin,
      smul_eq_mul, neg_mul, one_mul] at this
    --> this : ∫ (x_1 : Space), rexp (-(μ ^ 2 * ‖x_1‖ ^ 2)) * w (x + x_1) = |(μ ^ 3)⁻¹| * ∫ (x_1 : Space), rexp (-‖x_1‖ ^ 2) * w (x + μ⁻¹ • x_1)
    rw [← integral_add_left_eq_self _ x]
    --> ⊢ 2 / √π * ∫ (x_1 : Space), -2 * μ ^ 3 * rexp (-μ ^ 2 * ‖x + x_1 - x‖ ^ 2) * w (x + x_1) ∂volume = …
    simp only [add_sub_cancel_left, mul_assoc, integral_const_mul]
    --> ⊢ 2 / √π * (-2 * (μ ^ 3 * ∫ (a : Space), rexp (-μ ^ 2 * ‖a‖ ^ 2) * w (x + a) ∂volume)) = …
    simp only [neg_mul, one_mul]
    --> ⊢ 2 / √π * -(2 * (μ ^ 3 * ∫ (a : Space), rexp (-(μ ^ 2 * ‖a‖ ^ 2)) * w (x + a) ∂volume)) = -4 / √π * ∫ (u : Space), rexp (-‖u‖ ^ 2) * w (x + μ⁻¹ • u)
    rw [this, abs_of_pos (by positivity)]; field_simp; /-> ⊢ -(2 ^ 2 * ∫ (x_1 : Space), rexp (-‖x_1‖ ^ 2) * w (x + (1 / μ) • x_1)) = -((∫ (x_1 : Space), rexp (-‖x_1‖ ^ 2) * w (x + (1 / μ) • x_1)) * 4) -/ ring
  --> ⊢ Set.EqOn (fun t => ∫ (y : Space), rexp (-t ^ 2 * ‖y - x‖ ^ 2) * lap w y) (fun t => ∫ (y : Space), (4 * t ^ 4 * ‖y - x‖ ^ 2 - 6 * t ^ 2) * rexp (-t ^ 2 * ‖y - x‖ ^ 2) * w y) (Set.Ioc 0 μ)
  · intro t ht
    --> t : ℝ;  ht : t ∈ Set.Ioc 0 μ
    --> ⊢ (fun t => ∫ (y : Space), rexp (-t ^ 2 * ‖y - x‖ ^ 2) * lap w y) t = (fun t => ∫ (y : Space), (4 * t ^ 4 * ‖y - x‖ ^ 2 - 6 * t ^ 2) * rexp (-t ^ 2 * ‖y - x‖ ^ 2) * w y) t
    have n := nice_gto (pow_pos ht.1 2) x
    --> n : Nice (gto (t ^ 2) x 0)
    have g : ∀ y, exp (-t ^ 2 * ‖y - x‖ ^ 2) = gto (t ^ 2) x 0 y := fun y => by simp [gto]
    have : ∫ y, gto (t ^ 2) x 0 y * lap w y = ∫ y, w y * lap (gto (t ^ 2) x 0) y := by
      rw [n.green hw, hw.green n]; /-> ⊢ -∑ k, ∫ (x_1 : Space), pd (unit k) (gto (t ^ 2) x 0) x_1 * pd (unit k) w x_1 = -∑ k, ∫ (x_1 : Space), pd (unit k) w x_1 * pd (unit k) (gto (t ^ 2) x 0) x_1 -/ simp only [mul_comm]
    simp only [g]; rw [this, lap_gto]
    --> ⊢ ∫ (y : Space), w y * (fun x_1 => ∑ k, (↑(0 k) * (↑(0 k) - 1) * gto (t ^ 2) x (Function.update 0 k (0 k - 2)) x_1 - 2 * t ^ 2 * (2 * ↑(0 k) + 1) * gto (t ^ 2) x 0 x_1 + 4 * (t ^ 2) ^ 2 * gto (t ^ 2) x (Function.update 0 k (0 k + 2)) x_1)) y = ∫ (y : Space), … * gto (t ^ 2) x 0 y * w y
    congr 1; ext y
    --> y : Space
    --> ⊢ w y * (fun x_1 => ∑ k, (↑(0 k) * (↑(0 k) - 1) * gto (t ^ 2) x (Function.update 0 k (0 k - 2)) x_1 - 2 * t ^ 2 * (2 * ↑(0 k) + 1) * gto (t ^ 2) x 0 x_1 + 4 * (t ^ 2) ^ 2 * gto (t ^ 2) x (Function.update 0 k (0 k + 2)) x_1)) y = (4 * t ^ 4 * ‖y - x‖ ^ 2 - 6 * t ^ 2) * gto (t ^ 2) x 0 y * w y
    rw [EuclideanSpace.norm_sq_eq]
    --> ⊢ … = (4 * t ^ 4 * ∑ i, ‖(y - x).ofLp i‖ ^ 2 - 6 * t ^ 2) * gto (t ^ 2) x 0 y * w y
    simp [Fin.sum_univ_three, gto, Fin.prod_univ_three]; ring

theorem Nice.fundamental {w : Space → ℝ} (hw : Nice w) (x : Space) :
    ∫ y, 1 / ‖y - x‖ * lap w y = -4 * π * w x := by
  have h0 := hw.t0; have h2 := hw.tl
  --> h0 : Trial w;  h2 : Trial (lap w)
  have hc := hw.1.continuous
  --> hc : Continuous w
  have l1 : Tendsto (fun μ => ∫ y, softCoulomb μ ‖y - x‖ * lap w y) atTop (𝓝 (∫ y, 1 / ‖y - x‖ * lap w y)) := by
    refine tendsto_integral_filter_of_dominated_convergence (fun y => ‖1 / ‖y - x‖ * lap w y‖) (.of_forall fun μ => ?_) ?_
      (Integrable.norm (by fun_prop)) ?_
    --> μ : ℝ  ⊢ AEStronglyMeasurable (fun y => softCoulomb μ ‖y - x‖ * lap w y) volume
    · refine AEStronglyMeasurable.mul (Continuous.aestronglyMeasurable ?_) (Integrable.aestronglyMeasurable (by fun_prop))
      --> ⊢ Continuous fun y => softCoulomb μ ‖y - x‖
      unfold softCoulomb; /-> ⊢ Continuous fun y => 2 / √π * ∫ (t : ℝ) in 0..μ, rexp (-t ^ 2 * ‖y - x‖ ^ 2) -/ fun_prop
    --> ⊢ ∀ᶠ (n : ℝ) in atTop, ∀ᵐ (a : Space), ‖softCoulomb n ‖a - x‖ * lap w a‖ ≤ ‖1 / ‖a - x‖ * lap w a‖
    · filter_upwards [eventually_ge_atTop 0] with μ hμ
      --> μ : ℝ;  hμ : 0 ≤ μ  ⊢ ∀ᵐ (a : Space), ‖softCoulomb μ ‖a - x‖ * lap w a‖ ≤ ‖1 / ‖a - x‖ * lap w a‖
      filter_upwards [volume.ae_ne x] with y hy
      --> y : Space;  hy : y ≠ x  ⊢ ‖softCoulomb μ ‖y - x‖ * lap w y‖ ≤ ‖1 / ‖y - x‖ * lap w y‖
      rw [norm_mul, norm_mul, norm_of_nonneg (softCoulomb_nonneg hμ _), norm_of_nonneg (by positivity : 0 ≤ 1 / ‖y - x‖)]
      --> ⊢ softCoulomb μ ‖y - x‖ * ‖lap w y‖ ≤ 1 / ‖y - x‖ * ‖lap w y‖
      gcongr
      --> ⊢ softCoulomb μ ‖y - x‖ ≤ 1 / ‖y - x‖
      exact softCoulomb_le _ (norm_pos_iff.2 (sub_ne_zero.2 hy))
    --> ⊢ ∀ᵐ (a : Space), Tendsto (fun n => softCoulomb n ‖a - x‖ * lap w a) atTop (𝓝 (1 / ‖a - x‖ * lap w a))
    · filter_upwards [volume.ae_ne x] with y hy
      --> y : Space;  hy : y ≠ x
      --> ⊢ Tendsto (fun n => softCoulomb n ‖y - x‖ * lap w y) atTop (𝓝 (1 / ‖y - x‖ * lap w y))
      exact (tendsto_softCoulomb (norm_pos_iff.2 (sub_ne_zero.2 hy))).mul_const _
  obtain ⟨C, hC⟩ := h0.rapid.decay 0
  --> C : ℝ;  hC : ∀ (x : Space), (1 + ‖x‖) ^ 0 * |w x| ≤ C
  have l2 : Tendsto (fun μ : ℝ => ∫ u : Space, exp (-1 * ‖u‖ ^ 2) * w (x + μ⁻¹ • u)) atTop
      (𝓝 (∫ u : Space, exp (-1 * ‖u‖ ^ 2) * w (x + (0 : ℝ) • u))) := by
    refine (Continuous.tendsto (f := fun s : ℝ => ∫ u : Space, exp (-1 * ‖u‖ ^ 2) * w (x + s • u)) ?_ 0).comp
      tendsto_inv_atTop_zero
    --> ⊢ Continuous fun s => ∫ (u : Space), rexp (-1 * ‖u‖ ^ 2) * w (x + s • u)
    refine continuous_of_dominated (bound := fun u : Space => exp (-1 * ‖u - 0‖ ^ 2) * C)
      (fun s => Continuous.aestronglyMeasurable (by fun_prop)) (fun s => .of_forall fun u => ?_)
      (by fun_prop (disch := positivity)) (.of_forall fun u => by fun_prop)
    --> s : ℝ;  u : Space  ⊢ ‖rexp (-1 * ‖u‖ ^ 2) * w (x + s • u)‖ ≤ rexp (-1 * ‖u - 0‖ ^ 2) * C
    rw [norm_mul, norm_eq_abs, abs_exp, sub_zero]
    --> ⊢ rexp (-1 * ‖u‖ ^ 2) * ‖w (x + s • u)‖ ≤ rexp (-1 * ‖u‖ ^ 2) * C
    gcongr; /-> ⊢ ‖w (x + s • u)‖ ≤ C -/ simpa using hC _
  rw [tendsto_nhds_unique l1 ((l2.const_mul (-4 / √π)).congr'
    ((eventually_gt_atTop 0).mono fun μ hμ => (hw.soft x hμ).symm))]
  --> ⊢ -4 / √π * ∫ (u : Space), rexp (-1 * ‖u‖ ^ 2) * w (x + 0 • u) = -4 * π * w x
  simp only [zero_smul, add_zero]
  --> ⊢ -4 / √π * ∫ (u : Space), rexp (-1 * ‖u‖ ^ 2) * w x = -4 * π * w x
  rw [integral_mul_const, GaussianFourier.integral_rexp_neg_mul_sq_norm one_pos, finrank_euclideanSpace_fin, div_one,
    show ((3 : ℕ) : ℝ) / 2 = 1 + 1 / 2 by norm_num, rpow_add pi_pos, rpow_one, ← sqrt_eq_rpow]
  --> ⊢ -4 / √π * (π * √π * w x) = -4 * π * w x
  field_simp

theorem Nice.tinv {w ρ : Space → ℝ} (hw : Nice w) (hρ : Trial ρ) :
    2 * ∫ x, ρ x * w x ≤ form₁ (fun _ => 0) w w + (∫ x, ∫ y, ρ x * ρ y / ‖x - y‖) / (2 * π) := by
  have h0 := hw.t0; have h2 := hw.tl
  --> h0 : Trial w;  h2 : Trial (lap w)
  have I : ∀ {f g : Space → ℝ}, Trial f → Trial g →
      Integrable (fun p : Space × Space => f p.1 * g p.2 / ‖p.1 - p.2‖) (volume.prod volume) := fun {f g} hf hg => by
    --> f g : Space → ℝ;  hf : Trial f;  hg : Trial g
    --> ⊢ Integrable (fun p => f p.1 * g p.2 / ‖p.1 - p.2‖) (volume.prod volume)
    refine (HermiteGaussian.integrable_pair (K := fun x => 1 / ‖x - 0‖) (by fun_prop) (ρ := f) (σ := g)
      (by fun_prop) (by fun_prop)).congr (.of_forall fun p => ?_)
    --> p : Space × Space
    --> ⊢ (fun z => 1 / ‖z.1 - z.2 - 0‖ * (f z.1 * g z.2)) p = (fun p => f p.1 * g p.2 / ‖p.1 - p.2‖) p
    simp only [sub_zero]; /-> ⊢ 1 / ‖p.1 - p.2‖ * (f p.1 * g p.2) = f p.1 * g p.2 / ‖p.1 - p.2‖ -/ ring
  have F : ∀ f : Space → ℝ, ∫ x, ∫ y, f x * lap w y / ‖x - y‖ = -4 * π * ∫ x, f x * w x := fun f => by
    --> f : Space → ℝ
    --> ⊢ ∫ (x : Space) (y : Space), f x * lap w y / ‖x - y‖ = -4 * π * ∫ (x : Space), f x * w x
    rw [← integral_const_mul]; congr 1; ext x
    --> x : Space  ⊢ ∫ (y : Space), f x * lap w y / ‖x - y‖ = -4 * π * (f x * w x)
    rw [mul_left_comm, ← hw.fundamental, ← integral_const_mul]; congr 1; ext y
    --> y : Space  ⊢ f x * lap w y / ‖x - y‖ = f x * (1 / ‖y - x‖ * lap w y)
    rw [norm_sub_rev]; /-> ⊢ f x * lap w y / ‖y - x‖ = f x * (1 / ‖y - x‖ * lap w y) -/ ring
  have S : ∫ x, ∫ y, lap w x * ρ y / ‖x - y‖ = -4 * π * ∫ x, ρ x * w x := by
    rw [← F, integral_integral_swap (I h2 hρ)]; congr! 4
    --> x✝¹ x✝ : Space  ⊢ lap w x✝ * ρ x✝¹ / ‖x✝ - x✝¹‖ = ρ x✝¹ * lap w x✝ / ‖x✝¹ - x✝‖
    rw [norm_sub_rev]; /-> ⊢ lap w x✝ * ρ x✝¹ / ‖x✝¹ - x✝‖ = ρ x✝¹ * lap w x✝ / ‖x✝¹ - x✝‖ -/ ring
  have T : ∀ i : Fin 2, Trial (![ρ, lap w] i) := fun i => by fin_cases i <;> assumption
  have t : Trial fun x => ∑ i : Fin 2, ![1, 1 / 2] i * ![ρ, lap w] i x := by
    simp only [Fin.sum_univ_two, Matrix.cons_val_zero, Matrix.cons_val_one]; /-> ⊢ Trial fun x => 1 * ρ x + 1 / 2 * lap w x -/ fun_prop
  have P := coulomb_self_nonneg (f := fun x => ∑ i : Fin 2, ![1, 1 / 2] i * ![ρ, lap w] i x) t.rapid.integrable (I t t)
  --> P : 0 ≤ ∫ (x : Space) (y : Space), ((∑ i, ![1, 1 / 2] i * ![ρ, lap w] i x) * ∑ i, ![1, 1 / 2] i * ![ρ, lap w] i y) / ‖x - y‖
  rw [repulsion_sum_sum _ _ _ _ (fun i _ => by have := T i; fun_prop) (fun i _ => by have := T i; fun_prop)] at P
  --> P : 0 ≤ ∑ i, ![1, 1 / 2] i * ∑ j, ![1, 1 / 2] j * ∫ (x : Space) (y : Space), ![ρ, lap w] i x * ![ρ, lap w] j y / ‖x - y‖
  simp only [Fin.sum_univ_two, Matrix.cons_val_zero, Matrix.cons_val_one, F, S] at P
  --> P : 0 ≤ 1 * ((1 * ∫ (x : Space) (y : Space), ρ x * ρ y / ‖x - y‖) + 1 / 2 * (-4 * π * ∫ (x : Space), ρ x * w x)) + 1 / 2 * (1 * (-4 * π * ∫ (x : Space), ρ x * w x) + 1 / 2 * (-4 * π * ∫ (x : Space), lap w x * w x))
  have G := hw.green hw
  --> G : ∫ (x : Space), w x * lap w x = -∑ k, ∫ (x : Space), pd (unit k) w x * pd (unit k) w x
  simp only [mul_comm (w _)] at G
  --> G : ∫ (x : Space), lap w x * w x = -∑ k, ∫ (x : Space), pd (unit k) w x * pd (unit k) w x
  rw [form₁_eq (by fun_prop) h0 h0, ← sub_le_iff_le_add', le_div_iff₀ (by positivity)]
  --> ⊢ ((2 * ∫ (x : Space), ρ x * w x) - (∑ k, (∫ (x : Space), pd (unit k) w x * pd (unit k) w x) / 2 + ∫ (x : Space), 0 * (w x * w x))) * (2 * π) ≤ ∫ (x : Space) (y : Space), ρ x * ρ y / ‖x - y‖
  simp only [zero_mul, integral_zero, Fin.sum_univ_three] at G ⊢
  --> G : ∫ (x : Space), lap w x * w x = -(((∫ (x : Space), pd (unit 0) w x * pd (unit 0) w x) + ∫ (x : Space), pd (unit 1) w x * pd (unit 1) w x) + ∫ (x : Space), pd (unit 2) w x * pd (unit 2) w x)
  --> ⊢ ((2 * ∫ (x : Space), ρ x * w x) - ((∫ (x : Space), pd (unit 0) w x * pd (unit 0) w x) / 2 + (∫ (x : Space), pd (unit 1) w x * pd (unit 1) w x) / 2 + (∫ (x : Space), pd (unit 2) w x * pd (unit 2) w x) / 2 + 0)) * (2 * π) ≤ …
  rw [G] at P
  --> P : 0 ≤ … + 1 / 2 * (… + 1 / 2 * (-4 * π * -(((∫ (x : Space), pd (unit 0) w x * pd (unit 0) w x) + ∫ (x : Space), pd (unit 1) w x * pd (unit 1) w x) + ∫ (x : Space), pd (unit 2) w x * pd (unit 2) w x)))
  linarith
end QM
end
end

-- Module One
def One.Facts : Prop :=
  (∀ «c» : ℕ, «c» < (4 : ℕ) → (((0 : ℝ) < (Numerics.«oth» «c»)) ∧ (((Numerics.«oth» «c») < (1 : ℝ)) ∧ ((0 : ℝ) < (Numerics.«oet» «c»))))) ∧
  (∀ «k» : ℕ, «k» < (5 : ℕ) → (Numerics.psd Numerics.«nL» fun «i» «j» : ℕ => (((1 : ℝ) * (Numerics.«nkd» «i» «j»)) - (Numerics.«oC» «k» (max «i» «j») (min «i» «j»))))) ∧
  (∀ «c» : ℕ, «c» < (4 : ℕ) → (Numerics.psd Numerics.«nL» fun «i» «j» : ℕ => (((Numerics.«oJ» «c» «i») * (Numerics.«nkd» «i» «j»)) - (Numerics.«oD» «c» (max «i» «j») (min «i» «j»))))) ∧
  (∀ «c» : ℕ, «c» < (4 : ℕ) → ((Numerics.«oNeg» «c») = (204 : ℕ))) ∧
  True
section
noncomputable section
namespace QM
open Real Finset Numerics

theorem lehmann' {κ : Type} {Q : Finset κ} {n : ℕ} (P : ℕ → Prop) [DecidablePred P] (J : ℕ → ℝ)
    (hJ : ∀ j, J j = if P j then -1 else 1) (hQ : Q.card = 204) (A : κ → ℕ → ℝ) (b : κ → ℝ) (hn : ((range n).filter P).card = 204)
    (h : ∀ c : ℕ → ℝ, (∀ q ∈ Q, ∑ j ∈ range n, A q j * c j = 0) → 0 ≤ ∑ j ∈ range n, J j * c j ^ 2) (l : ℕ → ℝ) :
    ∃ c : ℕ → ℝ, (∀ q ∈ Q, ∑ j ∈ range n, A q j * c j = b q) ∧
      ∑ j ∈ range n, J j * l j ^ 2 ≤ ∑ j ∈ range n, (2 * l j * c j - J j * c j ^ 2) := by
  obtain ⟨S, hS, hn⟩ : ∃ S : Finset ℕ, (∀ j, j ∈ S ↔ j ∈ range n ∧ P j) ∧ S.card = 204 := ⟨_, fun _ => mem_filter, hn⟩
  let E : (S → ℝ) →ₗ[ℝ] ℕ → ℝ := LinearMap.pi fun j => if h : j ∈ S then LinearMap.proj ⟨j, h⟩ else 0
  have E0 : ∀ x j, ¬ P j → E x j = 0 := fun x j k => by
    --> x : ↥S → ℝ;  j : ℕ;  k : ¬P j  ⊢ E x j = 0
    have : j ∉ S := fun h => k ((hS j).1 h).2
    simp [E, this]
  have E1 : ∀ x (j : S), E x j = x j := fun x j => by simp [E]
  clear_value E
  let F : (S → ℝ) →ₗ[ℝ] Q → ℝ := LinearMap.pi fun q => ∑ j ∈ range n, A q j • (LinearMap.proj j ∘ₗ E)
  have hF : ∀ x (q : Q), F x q = ∑ j ∈ range n, A q j * E x j := fun x q => by simp [F]
  clear_value F
  have inj : Function.Injective F := by
    rw [injective_iff_map_eq_zero]
    --> ⊢ ∀ (a : ↥S → ℝ), F a = 0 → a = 0
    intro x hx
    --> x : ↥S → ℝ;  hx : F x = 0  ⊢ x = 0
    have h1 := h (E x) fun q hq => by rw [← hF x ⟨q, hq⟩, hx]; /-> q : κ;  hq : q ∈ Q  ⊢ 0 ⟨q, hq⟩ = 0 -/ rfl
    --> h1 : 0 ≤ ∑ j ∈ range n, J j * E x j ^ 2
    have : ∀ j, J j * E x j ^ 2 = -E x j ^ 2 := fun j => by by_cases k : P j <;> simp [hJ, k, E0]
    simp only [this, sum_neg_distrib] at h1
    --> h1 : 0 ≤ -∑ x_1 ∈ range n, E x x_1 ^ 2
    ext j
    --> j : ↥S  ⊢ x j = 0 j
    have := single_le_sum (f := fun j => E x j ^ 2) (s := range n) (fun _ _ => sq_nonneg _) ((hS j).1 j.2).1
    --> this : E x ↑j ^ 2 ≤ ∑ x_1 ∈ range n, E x x_1 ^ 2
    simp only [E1] at this
    --> this : x j ^ 2 ≤ ∑ x_1 ∈ range n, E x x_1 ^ 2
    exact pow_eq_zero_iff two_ne_zero |>.1 (le_antisymm (by linarith) (sq_nonneg _))
  obtain ⟨x, hx⟩ := (LinearMap.injective_iff_surjective_of_finrank_eq_finrank (by simp [hQ, hn])).1 inj
    fun q => b q - ∑ j ∈ range n, A q j * l j
  --> x : ↥S → ℝ;  hx : F x = fun q => b ↑q - ∑ j ∈ range n, A (↑q) j * l j
  refine ⟨fun j => l j + E x j, fun q hq => ?_, sum_le_sum fun j _ => ?_⟩
  --> q : κ;  hq : q ∈ Q  ⊢ ∑ j ∈ range n, A q j * (fun j => l j + E x j) j = b q
  · simp only [mul_add, sum_add_distrib]; rw [← hF x ⟨q, hq⟩, hx]; /-> ⊢ ∑ x ∈ range n, A q x * l x + (fun q => b ↑q - ∑ j ∈ range n, A (↑q) j * l j) ⟨q, hq⟩ = b q -/ simp
  --> j : ℕ;  x✝ : j ∈ range n
  --> ⊢ J j * l j ^ 2 ≤ 2 * l j * (fun j => l j + E x j) j - J j * (fun j => l j + E x j) j ^ 2
  · by_cases k : P j
    --> k : P j
    · simp [hJ, k]; /-> ⊢ -l j ^ 2 ≤ 2 * l j * (l j + E x j) + (l j + E x j) ^ 2 -/ nlinarith [sq_nonneg (2 * l j + E x j)]
    --> k : ¬P j
    · simp [hJ, k, E0]; /-> ⊢ l j ^ 2 ≤ 2 * l j * l j - l j ^ 2 -/ linarith

def zz (f : Space → ℝ) (i : ℕ) : ℝ := ∫ x, gg i x * f x
def ww (f : Space → ℝ) (d : ℕ → ℝ) (x : Space) : ℝ := f x + ∑ a ∈ range nL, d a * gg a x
theorem nice_ww {f : Space → ℝ} (hf : Nice f) (d : ℕ → ℝ) : Nice (ww f d) := by
  unfold ww
  --> ⊢ Nice fun x => f x + ∑ a ∈ range nL, d a * gg a x
  induction nL with
  --> ⊢ Nice fun x => f x + ∑ a ∈ range 0, d a * gg a x
  | zero => simpa
  | succ n ih =>
    --> n : ℕ;  ih : Nice fun x => f x + ∑ a ∈ range n, d a * gg a x
    --> ⊢ Nice fun x => f x + ∑ a ∈ range (n + 1), d a * gg a x
    convert ih.comb (nice_gto (pa_pos n) (PC n)) 1 (d n * pn n) using 2
    --> x✝ : Space
    --> ⊢ f x✝ + ∑ a ∈ range (n + 1), d a * gg a x✝ = 1 * (f x✝ + ∑ a ∈ range n, d a * gg a x✝) + d n * pn n * gto (pa n) (PC n) 0 x✝
    rw [sum_range_succ, gg]; /-> ⊢ f x✝ + (∑ x ∈ range n, d x * gg x x✝ + d n * (pn n * gto (pa n) (PC n) 0 x✝)) = … -/ ring
theorem int_ww {f u : Space → ℝ} (hf : Trial f) (hu : Weight u) (d : ℕ → ℝ) :
    ∫ x, u x * ww f d x = (∫ x, u x * f x) + ∑ a ∈ range nL, d a * ∫ x, u x * gg a x := by
  simp only [ww, mul_add, mul_sum, mul_left_comm (u _) (d _)]
  --> ⊢ ∫ (x : Space), u x * f x + ∑ x_1 ∈ range nL, d x_1 * (u x * gg x_1 x) = …
  simp (disch := intros; fun_prop) only [integral_add, integral_finsetSum, integral_const_mul]
theorem form_ww {f v : Space → ℝ} (hf : Trial f) (hv : Weight v) (d : ℕ → ℝ) :
    form₁ v (ww f d) (ww f d) = form₁ v f f + 2 * ∑ a ∈ range nL, d a * form₁ v (gg a) f +
      qf nL (fun a b => form₁ v (gg a) (gg b)) d := by
  have e : ∀ u, Trial u → form₁ v u (ww f d) = form₁ v f u + ∑ a ∈ range nL, d a * form₁ v (gg a) u := fun u hu => by
    --> u : Space → ℝ;  hu : Trial u
    --> ⊢ form₁ v u (ww f d) = form₁ v f u + ∑ a ∈ range nL, d a * form₁ v (gg a) u
    unfold ww
    --> ⊢ (form₁ v u fun x => f x + ∑ a ∈ range nL, d a * gg a x) = form₁ v f u + ∑ a ∈ range nL, d a * form₁ v (gg a) u
    rw [form₁_comm, form₁_add hv hf (by fun_prop) hu, form₁_sum hv _ _ (fun i _ => trial_gg i) hu]
  rw [e _ (by unfold ww; fun_prop), e f hf]
  --> ⊢ form₁ v f f + … + ∑ a ∈ range nL, d a * form₁ v (gg a) (ww f d) = form₁ v f f + 2 * ∑ a ∈ range nL, d a * form₁ v (gg a) f + …
  simp only [e _ (trial_gg _), form₁_comm (φ := f) (ψ := gg _)]
  --> ⊢ … + ∑ x ∈ range nL, d x * (form₁ v (gg x) f + ∑ a ∈ range nL, d a * form₁ v (gg a) (gg x)) = …
  tensor [qf] []
theorem pot_ww {f v : Space → ℝ} (hf : Trial f) (hv : Weight v) (d : ℕ → ℝ) :
    ∫ x, v x * (ww f d x * ww f d x) = (∫ x, v x * (f x * f x)) + 2 * (∑ a ∈ range nL, d a * ∫ x, v x * (gg a x * f x)) +
      qf nL (fun a b => ∫ x, v x * (gg a x * gg b x)) d := by
  have h1 := form_ww hf hv d
  --> h1 : form₁ v (ww f d) (ww f d) = form₁ v f f + 2 * ∑ a ∈ range nL, d a * form₁ v (gg a) f + qf nL (fun a b => form₁ v (gg a) (gg b)) d
  have h2 := form_ww hf (v := fun _ => 0) (by fun_prop) d
  --> h2 : form₁ (fun x => 0) (ww f d) (ww f d) = form₁ (fun x => 0) f f + 2 * ∑ a ∈ range nL, d a * form₁ (fun x => 0) (gg a) f + qf nL (fun a b => form₁ (fun x => 0) (gg a) (gg b)) d
  have t : Trial (ww f d) := by unfold ww; /-> ⊢ Trial fun x => f x + ∑ a ∈ range nL, d a * gg a x -/ fun_prop
  simp only [form₁_split hv t t, form₁_split hv hf hf, form₁_split hv (trial_gg _) hf,
    form₁_split hv (trial_gg _) (trial_gg _)] at h1
  --> h1 : form₁ (fun x => 0) (ww f d) (ww f d) + ∫ (x : Space), v x * (ww f d x * ww f d x) = (form₁ (fun x => 0) f f + ∫ (x : Space), v x * (f x * f x)) + 2 * ∑ x ∈ range nL, d x * (form₁ (fun x => 0) (gg x) f + ∫ (x_1 : Space), v x_1 * (gg x x_1 * f x_1)) + qf nL (fun a b => form₁ (fun x => 0) (gg a) (gg b) + ∫ (x : Space), v x * (gg a x * gg b x)) d
  revert h1 h2; tensor [qf] []

def Fm (k : ℕ) (f g : Space → ℝ) : ℝ := if k < 4 then ∫ x, 1 / ‖x - NR k‖ * (f x * g x) else form₁ (fun _ => 0) f g
def FF (k a b : ℕ) : ℝ := Fm k (gg a) (gg b)
theorem FF_comm (k a b : ℕ) : FF k a b = FF k b a := by simp only [FF, Fm, form₁_comm (φ := gg a), mul_comm (gg a _)]
theorem oF_eq (k : ℕ) {a b : ℕ} (h : b ≤ a) : oF k a b = FF k a b := by simp only [oF, h, if_true, FF, Fm, gg_V, gg_T]
theorem Fm_ww (k : ℕ) {f : Space → ℝ} (hf : Trial f) (d : ℕ → ℝ) :
    Fm k (ww f d) (ww f d) = Fm k f f + 2 * ∑ a ∈ range nL, d a * Fm k (gg a) f + qf nL (FF k) d := by
  unfold FF Fm
  split_ifs
  --> h✝ : k < 4
  --> ⊢ ∫ (x : Space), 1 / ‖x - NR k‖ * (ww f d x * ww f d x) = ((∫ (x : Space), 1 / ‖x - NR k‖ * (f x * f x)) + 2 * ∑ x ∈ range nL, d x * ∫ (x_1 : Space), 1 / ‖x_1 - NR k‖ * (gg x x_1 * f x_1)) + qf nL (fun a b => ∫ (x : Space), 1 / ‖x - NR k‖ * (gg a x * gg b x)) d
  exacts [pot_ww hf (by fun_prop) d, form_ww hf (by fun_prop) d]

theorem oKer_lt {k : ℕ} (h : k < 4) (i j : ℕ) : oKer k i j = ∫ x, ‖x - NR k‖ * (gg i x * gg j x) := by
  rw [oKer, oKh, if_pos min_le_max, if_pos h, ← gg_R]
  --> ⊢ ∫ (x : Space), ‖x - NR k‖ * (gg (max i j) x * gg (min i j) x) = ∫ (x : Space), ‖x - NR k‖ * (gg i x * gg j x)
  exact sym_ite (F := fun i j => ∫ x, ‖x - NR k‖ * (gg i x * gg j x)) (fun i j => by simp only [mul_comm]) i j
theorem oKer_ge {k : ℕ} (h : ¬ k < 4) (i j : ℕ) : oKer k i j = (∫ x, ∫ y, gg i x * gg j y / ‖x - y‖) / (2 * π) := by
  rw [oKer, oKh, if_pos min_le_max, if_neg h]
  --> ⊢ oq (max i j) * oq (min i j) * ck (1 / pa (max i j) + 1 / pa (min i j)) (pd2 (max i j) (min i j)) / (2 * π) = …
  refine (sym_ite (F := fun i j => oq i * oq j * ck (1 / pa i + 1 / pa j) (pd2 i j) / (2 * π)) (fun i j => by
    --> ⊢ oq i * oq j * ck (1 / pa i + 1 / pa j) (pd2 i j) / (2 * π) = oq j * oq i * ck (1 / pa j + 1 / pa i) (pd2 j i) / (2 * π)
    simp only [pd2_eq, norm_sub_rev, mul_comm, add_comm]) i j).trans ?_
  --> ⊢ oq i * oq j * ck (1 / pa i + 1 / pa j) (pd2 i j) / (2 * π) = …
  have p := fun i => one_div_pos.2 (pa_pos i)
  --> p : ∀ (i : ℕ), 0 < 1 / pa i
  have g : ∀ i x, gg i x = oq i * cl (1 / pa i) (PC i) x := fun i x => by
    --> x : Space  ⊢ gg i x = oq i * cl (1 / pa i) (PC i) x
    have := p i
    --> this : 0 < 1 / pa i
    rw [oq, cl, mul_assoc, mul_inv_cancel_left₀ (by positivity), gg]; /-> ⊢ pn i * gto (pa i) (PC i) 0 x = pn i * gto (1 / pa i)⁻¹ (PC i) 0 x -/ simp
  have := cl_cl (p i) (p j) (PC i) (PC j) (K := fun x => 1 / ‖x - 0‖) (by fun_prop)
  --> this : ∫ (x : Space) (y : Space), cl (1 / pa i) (PC i) x * cl (1 / pa j) (PC j) y * (1 / ‖x - y - 0‖) = ∫ (x : Space), 1 / ‖x - PC j - 0‖ * cl (1 / pa i + 1 / pa j) (PC i) x
  simp only [sub_zero, cl_ck (add_pos (p i) (p j))] at this
  --> this : ∫ (x : Space) (y : Space), … * (1 / ‖x - y‖) = ck (1 / pa i + 1 / pa j) (‖PC i - PC j‖ ^ 2)
  simp only [pd2_eq, ← this, ← integral_const_mul, g]
  --> ⊢ (∫ (a : Space) (a_1 : Space), oq i * oq j * (cl (1 / pa i) (PC i) a * cl (1 / pa j) (PC j) a_1 * (1 / ‖a - a_1‖))) / (2 * π) = (∫ (x : Space) (y : Space), oq i * cl (1 / pa i) (PC i) x * (oq j * cl (1 / pa j) (PC j) y) / ‖x - y‖) / (2 * π)
  congr! 5; /-> x✝¹ x✝ : Space  ⊢ oq i * oq j * (cl (1 / pa i) (PC i) x✝¹ * cl (1 / pa j) (PC j) x✝ * (1 / ‖x✝¹ - x✝‖)) = oq i * cl (1 / pa i) (PC i) x✝¹ * (oq j * cl (1 / pa j) (PC j) x✝) / ‖x✝¹ - x✝‖ -/ ring

theorem inv_bound (k : ℕ) {w : Space → ℝ} (hw : Nice w) (c : ℕ → ℝ) :
    2 * ∑ i ∈ range nL, c i * zz w i ≤ Fm k w w + qf nL (oKer k) c := by
  have h0 := hw.t0
  --> h0 : Trial w
  have z : Trial fun _ : Space => (0 : ℝ) := Test.trial ⟨contDiff_const, .zero⟩
  --> z : Trial fun x => 0
  have t : Trial (ww (fun _ => 0) c) := by unfold ww; /-> ⊢ Trial fun x => (fun x => 0) x + ∑ a ∈ range nL, c a * gg a x -/ fun_prop
  --> t : Trial (ww (fun x => 0) c)
  have e : ∑ i ∈ range nL, c i * zz w i = ∫ x, ww (fun _ => 0) c x * w x := by
    simp only [zz, mul_comm _ (w _)]; rw [int_ww z (by fun_prop)]; /-> ⊢ ∑ x ∈ range nL, c x * ∫ (x_1 : Space), w x_1 * gg x x_1 = (∫ (x : Space), w x * 0) + ∑ a ∈ range nL, c a * ∫ (x : Space), w x * gg a x -/ simp
  --> e : ∑ i ∈ range nL, c i * zz w i = ∫ (x : Space), ww (fun x => 0) c x * w x
  rw [e, Fm]
  --> ⊢ 2 * ∫ (x : Space), ww (fun x => 0) c x * w x ≤ (if k < 4 then ∫ (x : Space), 1 / ‖x - NR k‖ * (w x * w x) else form₁ (fun x => 0) w w) + qf nL (oKer k) c
  split_ifs with h
  --> h : k < 4  ⊢ … ≤ (∫ (x : Space), 1 / ‖x - NR k‖ * (w x * w x)) + qf nL (oKer k) c
  · have := pot_ww z (v := fun x => ‖x - NR k‖) (by fun_prop) c
    --> this : ∫ (x : Space), ‖x - NR k‖ * (ww (fun x => 0) c x * ww (fun x => 0) c x) = ((∫ (x : Space), ‖x - NR k‖ * (0 * 0)) + 2 * ∑ a ∈ range nL, c a * ∫ (x : Space), ‖x - NR k‖ * (gg a x * 0)) + qf nL (fun a b => ∫ (x : Space), ‖x - NR k‖ * (gg a x * gg b x)) c
    simp only [mul_zero, integral_zero, sum_const_zero, zero_add, ← oKer_lt h] at this
    --> this : ∫ (x : Space), ‖x - NR k‖ * (ww (fun x => 0) c x * ww (fun x => 0) c x) = qf nL (fun a b => oKer k a b) c
    rw [← this]
    --> ⊢ … ≤ … + ∫ (x : Space), ‖x - NR k‖ * (ww (fun x => 0) c x * ww (fun x => 0) c x)
    generalize ww _ c = ρ at t
    --> ρ : Space → ℝ;  t : Trial ρ
    --> ⊢ 2 * ∫ (x : Space), ρ x * w x ≤ … + ∫ (x : Space), ‖x - NR k‖ * (ρ x * ρ x)
    rw [← integral_add (by fun_prop) (by fun_prop), ← integral_const_mul]
    --> ⊢ ∫ (a : Space), 2 * (ρ a * w a) ≤ ∫ (a : Space), 1 / ‖a - NR k‖ * (w a * w a) + ‖a - NR k‖ * (ρ a * ρ a)
    refine integral_mono_ae (by fun_prop) (by fun_prop) ?_
    --> ⊢ (fun a => 2 * (ρ a * w a)) ≤ᵐ[volume] fun a => 1 / ‖a - NR k‖ * (w a * w a) + ‖a - NR k‖ * (ρ a * ρ a)
    filter_upwards [volume.ae_ne (NR k)] with x hx
    --> x : Space;  hx : x ≠ NR k
    --> ⊢ 2 * (ρ x * w x) ≤ 1 / ‖x - NR k‖ * (w x * w x) + ‖x - NR k‖ * (ρ x * ρ x)
    have r := norm_pos_iff.2 (sub_ne_zero.2 hx)
    --> r : 0 < ‖x - NR k‖
    rw [← sub_nonneg]
    --> ⊢ 0 ≤ 1 / ‖x - NR k‖ * (w x * w x) + ‖x - NR k‖ * (ρ x * ρ x) - 2 * (ρ x * w x)
    convert div_nonneg (sq_nonneg (w x - ‖x - NR k‖ * ρ x)) r.le using 1
    --> ⊢ … = (w x - ‖x - NR k‖ * ρ x) ^ 2 / ‖x - NR k‖
    field_simp; /-> ⊢ w x ^ 2 + ‖x - NR k‖ ^ 2 * ρ x ^ 2 - ‖x - NR k‖ * w x * ρ x * 2 = (w x - ‖x - NR k‖ * ρ x) ^ 2 -/ ring
  --> h : ¬k < 4
  --> ⊢ 2 * ∫ (x : Space), ww (fun x => 0) c x * w x ≤ form₁ (fun x => 0) w w + qf nL (oKer k) c
  · refine (hw.tinv t).trans_eq ?_
    --> ⊢ form₁ (fun x => 0) w w + (∫ (x : Space) (y : Space), ww (fun x => 0) c x * ww (fun x => 0) c y / ‖x - y‖) / (2 * π) = …
    simp only [ww, zero_add]
    --> ⊢ form₁ (fun x => 0) w w + (∫ (x : Space) (y : Space), ((∑ a ∈ range nL, c a * gg a x) * ∑ a ∈ range nL, c a * gg a y) / ‖x - y‖) / (2 * π) = …
    rw [repulsion_sum_sum _ _ _ _ (fun _ _ => by fun_prop) (fun _ _ => by fun_prop)]
    --> ⊢ form₁ (fun x => 0) w w + (∑ i ∈ range nL, c i * ∑ j ∈ range nL, c j * ∫ (x : Space) (y : Space), gg i x * gg j y / ‖x - y‖) / (2 * π) = …
    tensor [qf, oKer_ge h] []

def XX (k : ℕ) := low (oX k)
def YY (k a b : ℕ) : ℝ := ∑ j ∈ range nL, XX k j a * XX k j b
def EE (k a b : ℕ) : ℝ := FF k a b - ∑ j ∈ range nL, oV k a j * oV k b j
def lin (N : ℕ → ℕ → ℝ) (z d : ℕ → ℝ) : ℝ := ∑ i ∈ range nL, z i * ∑ a ∈ range nL, N i a * d a

theorem ker_bound (h : One.Facts) {k : ℕ} (hk : k < 5) {f : Space → ℝ} (hf : Test f) (d : ℕ → ℝ) :
    qf nL (YY k) (zz f) + 2 * lin (oN k) (zz f) d - qf nL (EE k) d ≤
      Fm k f f + 2 * ∑ a ∈ range nL, d a * Fm k (gg a) f := by
  obtain ⟨c, hc⟩ : ∃ c : ℕ → ℝ, ∀ j, c j = ∑ i ∈ range nL, XX k j i * zz (ww f d) i := ⟨_, fun _ => rfl⟩
  have h1 := inv_bound k (nice_ww hf.nice d) fun i => ∑ j ∈ range nL, XX k j i * c j
  --> h1 : 2 * ∑ i ∈ range nL, (∑ j ∈ range nL, XX k j i * c j) * zz (ww f d) i ≤ Fm k (ww f d) (ww f d) + qf nL (oKer k) fun i => ∑ j ∈ range nL, XX k j i * c j
  have h2 := conj_le (K := oKer k) (X := oX k) (KX := oKX k) (C := oC k) (d := fun _ => 1) (n := nL)
    (fun i j => by rw [oKer, oKer, max_comm, min_comm]) (fun _ _ k => if_pos k) (fun _ _ k => if_pos k)
    (by simpa only [nkd_eq] using h.2.1 k hk) c
  --> h2 : (qf nL (oKer k) fun i => ∑ j ∈ range nL, low (oX k) j i * c j) ≤ ∑ j ∈ range nL, 1 * c j ^ 2
  have h3 : ∑ i ∈ range nL, (∑ j ∈ range nL, XX k j i * c j) * zz (ww f d) i = ∑ j ∈ range nL, 1 * c j ^ 2 := by
    tensor [hc] []
  have h4 : ∑ j ∈ range nL, 1 * c j ^ 2 =
      ∑ j ∈ range nL, (∑ i ∈ range nL, XX k j i * zz f i + ∑ a ∈ range nL, oV k a j * d a) ^ 2 :=
    sum_congr rfl fun j hj => by
      --> j : ℕ;  hj : j ∈ range nL
      --> ⊢ 1 * c j ^ 2 = (∑ i ∈ range nL, XX k j i * zz f i + ∑ a ∈ range nL, oV k a j * d a) ^ 2
      rw [one_mul, hc]; congr 1
      --> ⊢ ∑ i ∈ range nL, XX k j i * zz (ww f d) i = ∑ i ∈ range nL, XX k j i * zz f i + ∑ a ∈ range nL, oV k a j * d a
      have : ∀ i, zz (ww f d) i = zz f i + ∑ a ∈ range nL, d a * pS i a := fun i => by
        --> i : ℕ  ⊢ zz (ww f d) i = zz f i + ∑ a ∈ range nL, d a * pS i a
        rw [zz, int_ww hf.trial (by fun_prop)]; /-> ⊢ (∫ (x : Space), gg i x * f x) + ∑ a ∈ range nL, d a * ∫ (x : Space), gg i x * gg a x = … -/ simp only [gg_S, zz]
      simp only [oV, sum_low hj, this, XX]; /-> ⊢ ∑ i ∈ range nL, low (oX k) j i * (zz f i + ∑ a ∈ range nL, d a * pS i a) = ∑ i ∈ range nL, low (oX k) j i * zz f i + ∑ x ∈ range nL, (∑ i ∈ range nL, low (oX k) j i * pS x i) * d x -/ tensor [] [pS_comm]
  have h5 : ∑ j ∈ range nL, 1 * c j ^ 2 ≤ Fm k (ww f d) (ww f d) := by rw [h3] at h1; unfold XX at h1; /-> h1 : 2 * ∑ j ∈ range nL, 1 * c j ^ 2 ≤ Fm k (ww f d) (ww f d) + qf nL (oKer k) fun i => ∑ j ∈ range nL, low (oX k) j i * c j -/ linarith
  rw [h4, Fm_ww k hf.trial] at h5
  --> h5 : ∑ j ∈ range nL, (∑ i ∈ range nL, XX k j i * zz f i + ∑ a ∈ range nL, oV k a j * d a) ^ 2 ≤ Fm k f f + 2 * ∑ a ∈ range nL, d a * Fm k (gg a) f + qf nL (FF k) d
  have n : ∀ i a, oN k i a = ∑ j ∈ range nL, XX k j i * oV k a j := fun i a => sum_low' nL i (oX k) (oV k a)
  clear h1 h2 h3 h4
  revert h5; /-> ⊢ ∑ j ∈ range nL, (∑ i ∈ range nL, XX k j i * zz f i + ∑ a ∈ range nL, oV k a j * d a) ^ 2 ≤ … + qf nL (FF k) d → qf nL (YY k) (zz f) + 2 * lin (oN k) (zz f) d - qf nL (EE k) d ≤ Fm k f f + 2 * ∑ a ∈ range nL, d a * Fm k (gg a) f -/ tensor [qf, lin, YY, EE, n] []

theorem ker_scaled (h : One.Facts) {k : ℕ} (hk : k < 5) {f : Space → ℝ} (hf : Test f) (y : ℕ → ℝ) {t : ℝ} (ht : 0 < t) (l : ℝ) :
    t * qf nL (YY k) (zz f) + 2 * l * lin (oN k) (zz f) y - l ^ 2 / t * qf nL (EE k) y ≤
      t * Fm k f f + 2 * l * ∑ a ∈ range nL, y a * Fm k (gg a) f := by
  obtain ⟨s, rfl⟩ : ∃ s, l = t * s := ⟨l / t, by field_simp⟩
  --> ⊢ t * qf nL (YY k) (zz f) + 2 * (t * s) * lin (oN k) (zz f) y - (t * s) ^ 2 / t * qf nL (EE k) y ≤ t * Fm k f f + 2 * (t * s) * ∑ a ∈ range nL, y a * Fm k (gg a) f
  rw [show (t * s) ^ 2 / t = t * s * s by field_simp]
  --> ⊢ … - t * s * s * qf nL (EE k) y ≤ …
  have := mul_le_mul_of_nonneg_left (ker_bound h hk hf fun a => s * y a) ht.le
  --> this : t * ((qf nL (YY k) (zz f) + 2 * lin (oN k) (zz f) fun a => s * y a) - qf nL (EE k) fun a => s * y a) ≤ t * (Fm k f f + 2 * ∑ a ∈ range nL, s * y a * Fm k (gg a) f)
  revert this; /-> ⊢ t * ((qf nL (YY k) (zz f) + 2 * lin (oN k) (zz f) fun a => s * y a) - qf nL (EE k) fun a => s * y a) ≤ t * (Fm k f f + 2 * ∑ a ∈ range nL, s * y a * Fm k (gg a) f) → … -/ tensor [qf, lin] []

def KK (c a b : ℕ) : ℝ := oth c * YY 4 a b + oet c * YY c a b + ∑ j ∈ range nL, oL c a j * oJ c j * oL c b j

theorem centre_bound (h : One.Facts) {c : ℕ} (hc : c < 4) {f : Space → ℝ} (hf : Test f) :
    qf nL (KK c) (zz f) ≤ Fm 4 f f - 9 * Fm c f f + oep c * ∫ x, f x ^ 2 := by
  have hh := h.1 c hc
  --> hh : 0 < oth c ∧ oth c < 1 ∧ 0 < oet c
  have t0 : 0 < oth c := by tauto
  have t1 : 0 < 1 - oth c := sub_pos.2 (by tauto)
  have t2 : 0 < oet c := by tauto
  obtain ⟨κ, hκ⟩ : ∃ κ, κ = (9 + oet c) / 9 / (1 - oth c) := ⟨_, rfl⟩
  have k0 : 0 < κ := by rw [hκ]; /-> ⊢ 0 < (9 + oet c) / 9 / (1 - oth c) -/ positivity
  obtain ⟨u, hu, B⟩ : ∃ u : ℕ × ℤ × ℕ → Space → ℝ, (∀ q ∈ hydrogenShells 8, Weight (u q)) ∧ ∀ w, Trial w →
      (∀ q ∈ hydrogenShells 8, ∫ x, u q x * w x = 0) →
      0 ≤ (1 - oth c) * Fm 4 w w - (9 + oet c) * Fm c w w + oep c * ∫ x, w x ^ 2 := by
    have hu : ∀ q ∈ hydrogenShells 8, Weight fun x => sturmian κ q (x - NR c) / ‖x - NR c‖ := fun q hq => by
      --> q : ℕ × ℤ × ℕ;  hq : q ∈ hydrogenShells 8  ⊢ Weight fun x => sturmian κ q (x - NR c) / ‖x - NR c‖
      have := trial_sturmian k0 hq
      --> this : Trial (sturmian κ q)
      have : Trial fun x => sturmian κ q (x - NR c) := by fun_prop
      fun_prop
    refine ⟨_, hu, fun w hw z => ?_⟩
    --> w : Space → ℝ;  hw : Trial w
    --> z : ∀ q ∈ hydrogenShells 8, ∫ (x : Space), sturmian κ q (x - NR c) / ‖x - NR c‖ * w x = 0
    have := hw.le_form₁ (by fun_prop) hu fun g hg => sturmian_shells k0 (NR c) 8 hg
    --> this : (-(κ ^ 2 / 2) * ∫ (x : Space), w x ^ 2) - ∑ a ∈ hydrogenShells 8, κ * (↑8 - ↑a.1 - ↑a.2.2) * (∫ (x : Space), sturmian κ a (x - NR c) / ‖x - NR c‖ * w x) ^ 2 ≤ form₁ (fun x => -(κ * (↑8 + 1)) / ‖x - NR c‖) w w
    rw [sum_eq_zero fun q hq => by rw [z q hq]; simp, form₁_split (by fun_prop) hw hw] at this
    --> this : … - 0 ≤ form₁ (fun x => 0) w w + ∫ (x : Space), -(κ * (↑8 + 1)) / ‖x - NR c‖ * (w x * w x)
    simp only [div_eq_mul_one_div (-_) ‖_‖, mul_assoc (-(κ * _)), integral_const_mul] at this
    --> this : … ≤ form₁ (fun x => 0) w w + -(κ * (↑8 + 1)) * ∫ (a : Space), 1 / ‖a - NR c‖ * (w a * w a)
    simp only [Fm, hc, lt_irrefl, if_true, if_false]
    --> ⊢ 0 ≤ ((1 - oth c) * form₁ (fun x => 0) w w - (9 + oet c) * ∫ (x : Space), 1 / ‖x - NR c‖ * (w x * w x)) + oep c * ∫ (x : Space), w x ^ 2
    refine (mul_nonneg t1.le (sub_nonneg.2 this)).trans_eq ?_
    --> ⊢ (1 - oth c) * ((form₁ (fun x => 0) w w + -(κ * (↑8 + 1)) * ∫ (a : Space), 1 / ‖a - NR c‖ * (w a * w a)) - ((-(κ ^ 2 / 2) * ∫ (x : Space), w x ^ 2) - 0)) = …
    generalize ∫ x, 1 / ‖x - NR c‖ * (w x * w x) = V
    --> V : ℝ
    --> ⊢ (1 - oth c) * (form₁ (fun x => 0) w w + -(κ * (↑8 + 1)) * V - …) = … - (9 + oet c) * V + oep c * ∫ (x : Space), w x ^ 2
    rw [hκ, oep]; push_cast; field_simp; /-> ⊢ ((1 - oth c) * 9 * (… * 9 + -((9 + oet c) * (8 + 1) * V)) * 2 - (-((9 + oet c) ^ 2 * ∫ (x : Space), w x ^ 2) - (1 - oth c) ^ 2 * 9 ^ 2 * 2 * 0)) * 162 = 9 ^ 2 * 2 * ((1 - oth c) * ((1 - oth c) * form₁ (fun x => 0) w w - (9 + oet c) * V) * 162 + (9 + oet c) ^ 2 * ∫ (x : Space), w x ^ 2) -/ ring
  have O : ∀ y, qf nL (oO c) y = (1 - oth c) * qf nL (FF 4) y + oep c * qf nL pS y - (9 + oet c) * qf nL (FF c) y +
      (1 - oth c) ^ 2 / oth c * qf nL (EE 4) y + (9 + oet c) ^ 2 / oet c * qf nL (EE c) y := fun y => by
    --> y : ℕ → ℝ
    --> ⊢ qf nL (oO c) y = (1 - oth c) * qf nL (FF 4) y + oep c * qf nL pS y - (9 + oet c) * qf nL (FF c) y + (1 - oth c) ^ 2 / oth c * qf nL (EE 4) y + (9 + oet c) ^ 2 / oet c * qf nL (EE c) y
    rw [qf_congr (B := fun a b => (1 - oth c) * FF 4 a b + oep c * pS a b - (9 + oet c) * FF c a b +
      (1 - oth c) ^ 2 / oth c * EE 4 a b + (9 + oet c) ^ 2 / oet c * EE c a b)]
    --> ⊢ qf nL (fun a b => (1 - oth c) * FF 4 a b + oep c * pS a b - (9 + oet c) * FF c a b + (1 - oth c) ^ 2 / oth c * EE 4 a b + (9 + oet c) ^ 2 / oet c * EE c a b) y = …
    · tensor [qf] []
    --> ⊢ ∀ i ∈ range nL, ∀ j ∈ range nL, oO c i j = (1 - oth c) * FF 4 i j + oep c * pS i j - (9 + oet c) * FF c i j + (1 - oth c) ^ 2 / oth c * EE 4 i j + (9 + oet c) ^ 2 / oet c * EE c i j
    · intro i hi j hj
      --> i : ℕ;  hi : i ∈ range nL;  j : ℕ;  hj : j ∈ range nL
      refine sym_half (C := oOh c) (F := fun a b => (1 - oth c) * FF 4 a b + oep c * pS a b - (9 + oet c) * FF c a b +
        (1 - oth c) ^ 2 / oth c * EE 4 a b + (9 + oet c) ^ 2 / oet c * EE c a b) (fun a _ b _ k => ?_) (fun a b => ?_) hi hj
      --> a : ℕ;  x✝¹ : a ∈ range nL;  b : ℕ;  x✝ : b ∈ range nL;  k : b ≤ a
      --> ⊢ oOh c a b = (1 - oth c) * FF 4 a b + oep c * pS a b - (9 + oet c) * FF c a b + (1 - oth c) ^ 2 / oth c * EE 4 a b + (9 + oet c) ^ 2 / oet c * EE c a b
      · simp only [oOh, oE, k, if_true, oF_eq _ k, EE]
      --> a b : ℕ
      --> ⊢ (1 - oth c) * FF 4 a b + oep c * pS a b - (9 + oet c) * FF c a b + (1 - oth c) ^ 2 / oth c * EE 4 a b + (9 + oet c) ^ 2 / oet c * EE c a b = (1 - oth c) * FF 4 b a + oep c * pS b a - (9 + oet c) * FF c b a + (1 - oth c) ^ 2 / oth c * EE 4 b a + (9 + oet c) ^ 2 / oet c * EE c b a
      · simp only [EE, FF_comm _ a b, pS_comm a b, mul_comm (oV _ a _)]
  have C := conj_le (K := oO c) (X := oX (5 + c)) (KX := oOX c) (C := oD c) (d := oJ c) (n := nL)
    (fun i j => by rw [oO, oO, max_comm, min_comm]) (fun _ _ k => if_pos k) (fun _ _ k => if_pos k)
    (by simpa only [nkd_eq] using h.2.2.1 c hc)
  --> C : ∀ (c_1 : ℕ → ℝ), (qf nL (oO c) fun i => ∑ j ∈ range nL, low (oX (5 + c)) j i * c_1 j) ≤ ∑ j ∈ range nL, oJ c j * c_1 j ^ 2
  obtain ⟨Y, hY⟩ : ∃ Y : (ℕ → ℝ) → ℕ → ℝ, ∀ e, Y e = fun i => ∑ j ∈ range nL, low (oX (5 + c)) j i * e j := ⟨_, fun _ => rfl⟩
  simp only [← hY] at C
  --> C : ∀ (c_1 : ℕ → ℝ), qf nL (oO c) (Y c_1) ≤ ∑ j ∈ range nL, oJ c j * c_1 j ^ 2
  have B' : ∀ f, Trial f → ∀ e : ℕ → ℝ, (∀ q ∈ hydrogenShells 8, ∑ j ∈ range nL,
      (∑ a ∈ range nL, low (oX (5 + c)) j a * ∫ x, u q x * gg a x) * e j = ∫ x, u q x * f x) →
      0 ≤ (1 - oth c) * (Fm 4 f f - 2 * ∑ a ∈ range nL, Y e a * Fm 4 (gg a) f + qf nL (FF 4) (Y e)) -
        (9 + oet c) * (Fm c f f - 2 * ∑ a ∈ range nL, Y e a * Fm c (gg a) f + qf nL (FF c) (Y e)) +
        oep c * ((∫ x, f x ^ 2) - 2 * ∑ a ∈ range nL, Y e a * zz f a + qf nL pS (Y e)) := fun f hf e he => by
    --> hf✝ : Test f✝;  hf : Trial f;  e : ℕ → ℝ
    --> he : ∀ q ∈ hydrogenShells 8, ∑ j ∈ range nL, (∑ a ∈ range nL, low (oX (5 + c)) j a * ∫ (x : Space), u q x * gg a x) * e j = ∫ (x : Space), u q x * f x
    --> ⊢ 0 ≤ (1 - oth c) * (Fm 4 f f - 2 * ∑ a ∈ range nL, Y e a * Fm 4 (gg a) f + qf nL (FF 4) (Y e)) - (9 + oet c) * (Fm c f f - 2 * ∑ a ∈ range nL, Y e a * Fm c (gg a) f + qf nL (FF c) (Y e)) + oep c * ((∫ (x : Space), f x ^ 2) - 2 * ∑ a ∈ range nL, Y e a * zz f a + qf nL pS (Y e))
    have h1 := B (ww f fun a => -Y e a) (by unfold ww; fun_prop) fun q hq => by
      --> q : ℕ × ℤ × ℕ;  hq : q ∈ hydrogenShells 8  ⊢ ∫ (x : Space), u q x * ww f (fun a => -Y e a) x = 0
      rw [int_ww hf (hu q hq), ← he q hq]; /-> ⊢ ∑ j ∈ range nL, (∑ a ∈ range nL, low (oX (5 + c)) j a * ∫ (x : Space), u q x * gg a x) * e j + ∑ a ∈ range nL, -Y e a * ∫ (x : Space), u q x * gg a x = 0 -/ tensor [hY] []
    --> h1 : 0 ≤ (1 - oth c) * Fm 4 (ww f fun a => -Y e a) (ww f fun a => -Y e a) - (9 + oet c) * Fm c (ww f fun a => -Y e a) (ww f fun a => -Y e a) + oep c * ∫ (x : Space), ww f (fun a => -Y e a) x ^ 2
    have h2 := pot_ww hf (v := fun _ => 1) (by fun_prop) fun a => -Y e a
    --> h2 : ∫ (x : Space), 1 * (ww f (fun a => -Y e a) x * ww f (fun a => -Y e a) x) = ((∫ (x : Space), 1 * (f x * f x)) + 2 * ∑ a ∈ range nL, -Y e a * ∫ (x : Space), 1 * (gg a x * f x)) + qf nL (fun a b => ∫ (x : Space), 1 * (gg a x * gg b x)) fun a => -Y e a
    simp only [one_mul, gg_S, ← sq] at h2
    --> h2 : ∫ (x : Space), ww f (fun a => -Y e a) x ^ 2 = ((∫ (x : Space), f x ^ 2) + 2 * ∑ x ∈ range nL, -Y e x * ∫ (x_1 : Space), gg x x_1 * f x_1) + qf nL (fun a b => pS a b) fun a => -Y e a
    rw [h2, Fm_ww _ hf, Fm_ww _ hf] at h1
    --> h1 : 0 ≤ (1 - oth c) * (Fm 4 f f + 2 * ∑ a ∈ range nL, -Y e a * Fm 4 (gg a) f + qf nL (FF 4) fun a => -Y e a) - (9 + oet c) * (Fm c f f + 2 * ∑ a ∈ range nL, -Y e a * Fm c (gg a) f + qf nL (FF c) fun a => -Y e a) + oep c * (((∫ (x : Space), f x ^ 2) + 2 * ∑ x ∈ range nL, -Y e x * ∫ (x_1 : Space), gg x x_1 * f x_1) + qf nL (fun a b => pS a b) fun a => -Y e a)
    simp only [qf, neg_mul, mul_neg, neg_neg, sum_neg_distrib, zz] at h1 ⊢
    --> ⊢ 0 ≤ (1 - oth c) * (… + ∑ i ∈ range nL, ∑ j ∈ range nL, Y e i * FF 4 i j * Y e j) - (9 + oet c) * (… + ∑ i ∈ range nL, ∑ j ∈ range nL, Y e i * FF c i j * Y e j) + oep c * (((∫ (x : Space), f x ^ 2) - 2 * ∑ a ∈ range nL, Y e a * ∫ (x : Space), gg a x * f x) + ∑ i ∈ range nL, ∑ j ∈ range nL, Y e i * pS i j * Y e j)
    linarith
  have E0 : ∀ k < 5, ∀ y, 0 ≤ qf nL (EE k) y := fun k hk y => by
    --> k : ℕ;  hk : k < 5;  y : ℕ → ℝ  ⊢ 0 ≤ qf nL (EE k) y
    have := ker_bound h hk (f := fun _ => 0) ⟨contDiff_const, .zero⟩ y
    --> this : qf nL (YY k) (zz fun x => 0) + 2 * lin (oN k) (zz fun x => 0) y - qf nL (EE k) y ≤ (Fm k (fun x => 0) fun x => 0) + 2 * ∑ a ∈ range nL, y a * Fm k (gg a) fun x => 0
    simpa [Fm, form₁, pd, lin, zz, qf] using this
  obtain ⟨e, e1, e2⟩ := lehmann' (Q := hydrogenShells 8) (n := nL) (fun j => dn 9 (c * nL + j) = 1) (oJ c) (fun j => by simp [oJ]) (by decide +kernel)
    (fun q j => ∑ a ∈ range nL, low (oX (5 + c)) j a * ∫ x, u q x * gg a x) (fun q => ∫ x, u q x * f x)
    (by rw [card_filter]; exact h.2.2.2.1 c hc) (fun e he => by
      --> e : ℕ → ℝ
      --> he : ∀ q ∈ hydrogenShells 8, ∑ j ∈ range nL, (∑ a ∈ range nL, low (oX (5 + c)) j a * ∫ (x : Space), u q x * gg a x) * e j = 0
      --> ⊢ 0 ≤ ∑ j ∈ range nL, oJ c j * e j ^ 2
      have h1 := B' (fun _ => 0) (Test.trial ⟨contDiff_const, .zero⟩) e (by simpa only [mul_zero, integral_zero] using he)
      --> h1 : 0 ≤ (1 - oth c) * (((Fm 4 (fun x => 0) fun x => 0) - 2 * ∑ a ∈ range nL, Y e a * Fm 4 (gg a) fun x => 0) + qf nL (FF 4) (Y e)) - (9 + oet c) * (((Fm c (fun x => 0) fun x => 0) - 2 * ∑ a ∈ range nL, Y e a * Fm c (gg a) fun x => 0) + qf nL (FF c) (Y e)) + oep c * ((∫ (x : Space), 0 ^ 2) - 2 * ∑ a ∈ range nL, Y e a * zz (fun x => 0) a + qf nL pS (Y e))
      have z : ∀ k g, Fm k g (fun _ => 0) = 0 := fun k g => by simp [Fm, form₁, pd]
      --> z : ∀ (k : ℕ) (g : Space → ℝ), (Fm k g fun x => 0) = 0
      simp [z, zz] at h1
      --> h1 : 0 ≤ (1 - oth c) * qf nL (FF 4) (Y e) - (9 + oet c) * qf nL (FF c) (Y e) + oep c * qf nL pS (Y e)
      have h2 := C e
      --> h2 : qf nL (oO c) (Y e) ≤ ∑ j ∈ range nL, oJ c j * e j ^ 2
      rw [O] at h2
      --> h2 : (1 - oth c) * qf nL (FF 4) (Y e) + oep c * qf nL pS (Y e) - (9 + oet c) * qf nL (FF c) (Y e) + (1 - oth c) ^ 2 / oth c * qf nL (EE 4) (Y e) + (9 + oet c) ^ 2 / oet c * qf nL (EE c) (Y e) ≤ ∑ j ∈ range nL, oJ c j * e j ^ 2
      have h3 := mul_nonneg (div_nonneg (sq_nonneg (1 - oth c)) t0.le) (E0 4 (by omega) (Y e))
      --> h3 : 0 ≤ (1 - oth c) ^ 2 / oth c * qf nL (EE 4) (Y e)
      have h4 := mul_nonneg (div_nonneg (sq_nonneg (9 + oet c)) t2.le) (E0 c (by omega) (Y e))
      --> h4 : 0 ≤ (9 + oet c) ^ 2 / oet c * qf nL (EE c) (Y e)
      linarith) fun j => ∑ i ∈ range nL, oL c i j * zz f i
  --> e : ℕ → ℝ
  --> e1 : ∀ q ∈ hydrogenShells 8, ∑ j ∈ range nL, (∑ a ∈ range nL, low (oX (5 + c)) j a * ∫ (x : Space), u q x * gg a x) * e j = ∫ (x : Space), u q x * f x
  --> e2 : ∑ j ∈ range nL, oJ c j * (∑ i ∈ range nL, oL c i j * zz f i) ^ 2 ≤ ∑ j ∈ range nL, ((2 * ∑ i ∈ range nL, oL c i j * zz f i) * e j - oJ c j * e j ^ 2)
  have h1 := B' f hf.trial e e1
  --> h1 : 0 ≤ (1 - oth c) * (Fm 4 f f - 2 * ∑ a ∈ range nL, Y e a * Fm 4 (gg a) f + qf nL (FF 4) (Y e)) - (9 + oet c) * (Fm c f f - 2 * ∑ a ∈ range nL, Y e a * Fm c (gg a) f + qf nL (FF c) (Y e)) + oep c * ((∫ (x : Space), f x ^ 2) - 2 * ∑ a ∈ range nL, Y e a * zz f a + qf nL pS (Y e))
  have h2 := C e
  --> h2 : qf nL (oO c) (Y e) ≤ ∑ j ∈ range nL, oJ c j * e j ^ 2
  rw [O] at h2
  --> h2 : (1 - oth c) * qf nL (FF 4) (Y e) + oep c * qf nL pS (Y e) - (9 + oet c) * qf nL (FF c) (Y e) + (1 - oth c) ^ 2 / oth c * qf nL (EE 4) (Y e) + (9 + oet c) ^ 2 / oet c * qf nL (EE c) (Y e) ≤ ∑ j ∈ range nL, oJ c j * e j ^ 2
  have h3 := ker_scaled h (k := 4) (by omega) hf (Y e) t0 (1 - oth c)
  --> h3 : oth c * qf nL (YY 4) (zz f) + 2 * (1 - oth c) * lin (oN 4) (zz f) (Y e) - (1 - oth c) ^ 2 / oth c * qf nL (EE 4) (Y e) ≤ oth c * Fm 4 f f + 2 * (1 - oth c) * ∑ a ∈ range nL, Y e a * Fm 4 (gg a) f
  have h4 := ker_scaled h (k := c) (by omega) hf (Y e) t2 (-(9 + oet c))
  --> h4 : oet c * qf nL (YY c) (zz f) + 2 * -(9 + oet c) * lin (oN c) (zz f) (Y e) - (-(9 + oet c)) ^ 2 / oet c * qf nL (EE c) (Y e) ≤ oet c * Fm c f f + 2 * -(9 + oet c) * ∑ a ∈ range nL, Y e a * Fm c (gg a) f
  have h5 : ∑ j ∈ range nL, 2 * (∑ i ∈ range nL, oL c i j * zz f i) * e j = 2 * lin (oM c) (zz f) (Y e) := by
    rw [sum_congr rfl fun j hj => by simp only [oL, sum_low hj]; /-> j : ℕ;  hj : j ∈ range nL  ⊢ (2 * ∑ x ∈ range nL, (∑ i ∈ range nL, low (oX (5 + c)) j i * oM c x i) * zz f x) * e j = ?m.1967 j -/ rfl]
    --> ⊢ ∑ j ∈ range nL, (2 * ∑ x ∈ range nL, (∑ i ∈ range nL, low (oX (5 + c)) j i * oM c x i) * zz f x) * e j = 2 * lin (oM c) (zz f) (Y e)
    tensor [lin, hY] []
  have h6 : lin kd (zz f) (Y e) = ∑ a ∈ range nL, Y e a * zz f a := sum_congr rfl fun i hi => by rw [sum_kd hi, mul_comm]
  have h7 : lin (oM c) (zz f) (Y e) = (1 - oth c) * lin (oN 4) (zz f) (Y e) - (9 + oet c) * lin (oN c) (zz f) (Y e) +
      oep c * lin kd (zz f) (Y e) := by tensor [lin, oM, nkd_eq] []
  have h8 : qf nL (KK c) (zz f) = oth c * qf nL (YY 4) (zz f) + oet c * qf nL (YY c) (zz f) +
      ∑ j ∈ range nL, oJ c j * (∑ i ∈ range nL, oL c i j * zz f i) ^ 2 := by tensor [qf, KK] []
  rw [sum_sub_distrib, h5, h7, h6] at e2
  --> e2 : … ≤ 2 * ((1 - oth c) * lin (oN 4) (zz f) (Y e) - (9 + oet c) * lin (oN c) (zz f) (Y e) + oep c * ∑ a ∈ range nL, Y e a * zz f a) - ∑ x ∈ range nL, oJ c x * e x ^ 2
  rw [neg_sq] at h4
  --> h4 : … - (9 + oet c) ^ 2 / oet c * qf nL (EE c) (Y e) ≤ …
  linarith

theorem oK_comm (a b : ℕ) : oK a b = oK b a := by rw [oK, oK, max_comm, min_comm]
/-- The one-electron Hamiltonian is at least a finite-rank form. -/
theorem one_bound (h : One.Facts) {f : Space → ℝ} (hf : Test f) :
    qf nL oK (zz f) ≤ form₁ vext f f + oEP * ∫ x, f x ^ 2 := by
  have y : ∀ k a b, b ≤ a → oY k a b = YY k a b := fun k a b l => by
    --> k a b : ℕ;  l : b ≤ a  ⊢ oY k a b = YY k a b
    rw [oY, if_pos l, YY, XX, ← sum_low']
    --> ⊢ ∑ j ∈ range (nL - a), oXt k a (a + j) * oXt k b (a + j) = ∑ j ∈ range (nL - a), oX k (a + j) a * low (oX k) (a + j) b
    exact sum_congr rfl fun j _ => by rw [low, if_pos (by omega)]; /-> j : ℕ;  x✝ : j ∈ range (nL - a)  ⊢ oXt k a (a + j) * oXt k b (a + j) = oX k (a + j) a * oX k (a + j) b -/ rfl
  rw [qf_congr (A := oK) fun i hi j hj => sym_half (C := oKl) (F := fun a b => ∑ c ∈ range 4, nuZ c / 9 * KK c a b)
    (fun a _ b _ l => by simp only [oKl, l, if_true, y _ _ _ l, KK, oLJ]) (fun a b => by tensor [KK, YY] []) hi hj]
  --> ⊢ qf nL (fun i j => ∑ c ∈ range 4, nuZ c / 9 * KK c i j) (zz f) ≤ form₁ vext f f + oEP * ∫ (x : Space), f x ^ 2
  have h1 := sum_le_sum (s := range 4) fun c hc => mul_le_mul_of_nonneg_left
    (centre_bound h (mem_range.1 hc) hf) (show 0 ≤ nuZ c / 9 by unfold nuZ; /-> ⊢ 0 ≤ ↑(if c = 0 then 3 else 2) / 9 -/ positivity)
  --> h1 : ∑ i ∈ range 4, nuZ i / 9 * qf nL (KK i) (zz f) ≤ ∑ i ∈ range 4, nuZ i / 9 * (Fm 4 f f - 9 * Fm i f f + oep i * ∫ (x : Space), f x ^ 2)
  refine le_of_eq_of_le ?_ (h1.trans_eq ?_)
  --> ⊢ qf nL (fun i j => ∑ c ∈ range 4, nuZ c / 9 * KK c i j) (zz f) = ∑ i ∈ range 4, nuZ i / 9 * qf nL (KK i) (zz f)
  · tensor [qf] []
  --> ⊢ ∑ i ∈ range 4, nuZ i / 9 * (Fm 4 f f - 9 * Fm i f f + oep i * ∫ (x : Space), f x ^ 2) = …
  · rw [form₁_vext hf.trial hf.trial]
    --> ⊢ … = (form₁ (fun x => 0) f f - ∑ c ∈ range 4, nuZ c * ∫ (x : Space), 1 / ‖x - NR c‖ * (f x * f x)) + oEP * ∫ (x : Space), f x ^ 2
    simp [oEP, sum_range_succ, nuZ, Fm]; ring
end QM
end
end

-- Module Inst
section
noncomputable section
namespace QM
open Finset
open Numerics (psd)
open scoped RealInnerProductSpace
variable {H : Type*} [SeminormedAddCommGroup H] [InnerProductSpace ℝ H]
variable {M n m : ℕ} {SP SQ P : T2} {a c b d an : Ops H} {num : ℕ → H →ₗ[ℝ] H}
set_option maxHeartbeats 2000000
open MeasureTheory Numerics
theorem dual_pair {N : ℕ} {R : T2} (hs : ∀ i j, R i j = R j i) (hp : ∀ x : T1, 5e-11 * Σ[i:N] x i ^ 2 ≤ qf N R x) : ∃ G : T2,
    (∀ z : T1, ∃ x : T1, Σ[i j:N] G i j * (z i * z j) = 2 * Σ[i:N] x i * z i - qf N R x) ∧
    ∀ w z : ℕ → H, 2 * Σ[i:N] ⟪w i, z i⟫ - bil N R w w ≤ bil N G z z := by
  obtain ⟨G, hG⟩ : ∃ G : T2, ∀[i j:N] Σ[k:N] R i k * G k j = kd i j := by
    let A : Matrix (Fin N) (Fin N) ℝ := .of fun i j => R i j
    have : A.det ≠ 0 := fun h => by
      --> h : A.det = 0  ⊢ False
      obtain ⟨v, h0, h1⟩ := Matrix.exists_mulVec_eq_zero_iff.2 h
      --> v : Fin N → ℝ;  h0 : v ≠ 0;  h1 : A.mulVec v = 0
      have h2 : ∀ i : Fin N, ∑ j : Fin N, R i j * v j = 0 := fun i => congrFun h1 i
      have := hp fun i => if h : i < N then v ⟨i, h⟩ else 0
      --> this : 5e-11 * ∑ i ∈ range N, (if h : i < N then v ⟨i, h⟩ else 0) ^ 2 ≤ qf N R fun i => if h : i < N then v ⟨i, h⟩ else 0
      simp only [qf, sum_range, Fin.is_lt, dite_true, Fin.eta, mul_assoc, ← mul_sum, h2, mul_zero, sum_const_zero] at this
      --> this : 5e-11 * ∑ x, v x ^ 2 ≤ 0
      exact h0 (funext fun i => by
        --> i : Fin N  ⊢ v i = 0 i
        have := single_le_sum (f := fun i => v i ^ 2) (fun i _ => sq_nonneg _) (mem_univ i)
        --> this : v i ^ 2 ≤ ∑ x, v x ^ 2
        exact pow_eq_zero_iff two_ne_zero |>.1 (le_antisymm (by linarith) (sq_nonneg (v i))))
    refine ⟨fun i j => if h : i < N ∧ j < N then A⁻¹ ⟨i, h.1⟩ ⟨j, h.2⟩ else 0, fun i hi j hj => ?_⟩
    --> i : ℕ;  hi : i ∈ range N;  j : ℕ;  hj : j ∈ range N
    --> ⊢ ∑ k ∈ range N, R i k * (fun i j => if h : i < N ∧ j < N then A⁻¹ ⟨i, ⋯⟩ ⟨j, ⋯⟩ else 0) k j = kd i j
    rw [mem_range] at hi hj
    --> hi : i < N;  hj : j < N
    have := congrFun₂ (A.mul_nonsing_inv this.isUnit) ⟨i, hi⟩ ⟨j, hj⟩
    --> this : (A * A⁻¹) ⟨i, hi⟩ ⟨j, hj⟩ = 1 ⟨i, hi⟩ ⟨j, hj⟩
    simpa [sum_range, hj, Matrix.mul_apply, Matrix.one_apply, kd, A] using this
  have k : ∀ {V : Type _} [AddCommGroup V] [Module ℝ V] (z : ℕ → V), ∀[i:N] Σ[k:N] R i k • Σ[j:N] G k j • z j = z i := fun z i hi => by
    --> V✝ : Type ?u.255;  z : ℕ → V✝;  i : ℕ;  hi : i ∈ range N
    --> ⊢ ∑ k ∈ range N, R i k • ∑ j ∈ range N, G k j • z j = z i
    simp only [smul_sum, smul_smul]; rw [sum_comm, ← sum_kd_smul hi z]
    --> ⊢ ∑ y ∈ range N, ∑ x ∈ range N, (R i x * G x y) • z y = ∑ j ∈ range N, kd i j • z j
    exact sum_congr rfl fun j hj => by rw [← sum_smul, hG i hi j hj]
  --> k : ∀ {V : Type ?u.255} [inst : AddCommGroup V] [inst_1 : Module ℝ V] (z : ℕ → V), ∀ i ∈ range N, ∑ k ∈ range N, R i k • ∑ j ∈ range N, G k j • z j = z i
  refine ⟨G, fun z => ⟨fun i => Σ[j:N] G i j * z j, ?_⟩, fun w z => ?_⟩
  --> z : T1
  --> ⊢ … = 2 * ∑ i ∈ range N, (fun i => ∑ j ∈ range N, G i j * z j) i * z i - qf N R fun i => ∑ j ∈ range N, G i j * z j
  · have : qf N R (fun i => Σ[j:N] G i j * z j) = Σ[i:N] (Σ[j:N] G i j * z j) * z i := sum_congr rfl fun i hi => by
      --> i : ℕ;  hi : i ∈ range N
      --> ⊢ ∑ j ∈ range N, … * R i j * (fun i => ∑ j ∈ range N, G i j * z j) j = (∑ j ∈ range N, G i j * z j) * z i
      rw [← sum_kd hi z, sum_congr rfl fun j hj => congrArg (· * z j) (hG i hi j hj).symm]; /-> ⊢ … = (∑ j ∈ range N, G i j * z j) * ∑ j ∈ range N, (∑ k ∈ range N, R i k * G k j) * z j -/ tensor [] []
    rw [this]; /-> ⊢ … = … - ∑ i ∈ range N, (∑ j ∈ range N, G i j * z j) * z i -/ tensor [] []
  --> w z : ℕ → H
  · have p : psd N R := fun x => le_trans (by positivity) (hp x)
    obtain ⟨x, hx⟩ : ∃ x : ℕ → H, ∀ i, x i = Σ[j:N] G i j • z j := ⟨_, fun _ => rfl⟩
    have e : ∀ y : ℕ → H, bil N R y x = Σ[i:N] ⟪y i, z i⟫ := fun y => sum_congr rfl fun i hi => by
      --> y : ℕ → H;  i : ℕ;  hi : i ∈ range N  ⊢ ∑ j ∈ range N, R i j * ⟪y i, x j⟫ = ⟪y i, z i⟫
      rw [← k z i hi]; /-> k : ∀ {V : Type u_1} [inst : AddCommGroup V] [inst_1 : Module ℝ V] (z : ℕ → V), …  ⊢ ∑ j ∈ range N, R i j * ⟪y i, x j⟫ = ⟪y i, ∑ k ∈ range N, R i k • ∑ j ∈ range N, G k j • z j⟫ -/ tensor [hx] []
    have a := psd_bil p fun i => w i - x i
    --> a : 0 ≤ bil N R (fun i => w i - x i) fun i => w i - x i
    have b : bil N R (fun i => w i - x i) (fun i => w i - x i) = bil N R w w - 2 * bil N R w x + bil N R x x := by clear a; tensor [bil] [hs]
    have c : Σ[i:N] ⟪x i, z i⟫ = bil N G z z := by tensor [bil, hx] []
    rw [e, e] at b; /-> b : … = bil N R w w - 2 * ∑ i ∈ range N, ⟪w i, z i⟫ + ∑ i ∈ range N, ⟪x i, z i⟫ -/ linarith
theorem qf_err {N : ℕ} {A B : T2} (hN : N ≤ 1000*1000) (h : ∀[i j:N] |A i j - B i j - 2e-10 * kd i j| ≤ 1.5e-16) (x : T1) :
    qf N B x + 5e-11 * Σ[i:N] x i ^ 2 ≤ qf N A x := by
  have a : Σ[i j:N] (x i * B i j * x j + kd i j * (2e-10 * (x i * x j)) - 0.75e-16 * (x i ^ 2 + x j ^ 2)) ≤ qf N A x :=
    sum_le_sum fun i hi => sum_le_sum fun j hj => by
      --> i : ℕ;  hi : i ∈ range N;  j : ℕ;  hj : j ∈ range N
      --> ⊢ x i * B i j * x j + kd i j * (2e-10 * (x i * x j)) - 75e-18 * (x i ^ 2 + x j ^ 2) ≤ x i * A i j * x j
      have := abs_le.1 (h i hi j hj)
      --> this : -15e-17 ≤ A i j - B i j - 2e-10 * kd i j ∧ A i j - B i j - 2e-10 * kd i j ≤ 15e-17
      nlinarith [mul_nonneg (sub_nonneg.2 this.1) (sq_nonneg (x i + x j)), mul_nonneg (sub_nonneg.2 this.2) (sq_nonneg (x i - x j))]
  simp only [sum_add_distrib, sum_sub_distrib] at a
  --> a : ∑ x_1 ∈ range N, ∑ x_2 ∈ range N, x x_1 * B x_1 x_2 * x x_2 + ∑ x_1 ∈ range N, ∑ x_2 ∈ range N, kd x_1 x_2 * (2e-10 * (x x_1 * x x_2)) - ∑ x_1 ∈ range N, ∑ x_2 ∈ range N, 75e-18 * (x x_1 ^ 2 + x x_2 ^ 2) ≤ qf N A x
  rw [sum_congr rfl fun i hi => sum_kd hi fun j => 2e-10 * (x i * x j)] at a
  --> a : … + ∑ i ∈ range N, 2e-10 * (x i * x i) - … ≤ qf N A x
  simp only [← mul_sum, sum_add_distrib, sum_const, card_range, nsmul_eq_mul, ← sq] at a
  --> a : … + 2e-10 * ∑ i ∈ range N, x i ^ 2 - 75e-18 * (↑N * ∑ i ∈ range N, x i ^ 2 + ↑N * ∑ i ∈ range N, x i ^ 2) ≤ qf N A x
  have b : (N:ℝ) ≤ 1000000 := by exact_mod_cast hN
  have c : 0 ≤ Σ[i:N] x i ^ 2 := by positivity
  rw [qf]; /-> ⊢ ∑ i ∈ range N, ∑ j ∈ range N, x i * B i j * x j + 5e-11 * ∑ i ∈ range N, x i ^ 2 ≤ qf N A x -/ nlinarith
theorem pair_fun (N : ℕ) (A B : ℕ → ℕ) (x : T1) {u : (Fin 2 → Space) → ℝ} (hu : Trial u) :
    2 * Σ[i:N] x i * (∫ y : Fin 2 → Space, gg (A i) (y 0) * gg (B i) (y 1) * u y) - qf N (fun i j => R0 (A i) (B i) (A j) (B j)) x ≤
      ∫ y : Fin 2 → Space, 1 / ‖y 0 - y 1‖ * u y ^ 2 := by
  obtain ⟨g, eg⟩ : ∃ g : ℕ → (Fin 2 → Space) → ℝ, ∀ i y, gg (A i) (y 0) * gg (B i) (y 1) = g i y := ⟨_, fun _ _ => rfl⟩
  have hg : ∀ i, Trial (g i) := fun i => by rw [← funext (eg i)]; /-> i : ℕ  ⊢ Trial fun x => gg (A i) (x 0) * gg (B i) (x 1) -/ exact Trial.pair (trial_gg _) (trial_gg _)
  have hw : Weight fun y : Fin 2 → Space => ‖y 0 - y 1‖ := by first | fun_prop | exact Tempered.weight (by fun_prop)
  have hi : ∀ f g : (Fin 2 → Space) → ℝ, Trial f → Trial g → Integrable fun y : Fin 2 → Space => ‖y 0 - y 1‖ * (f y * g y) := fun f g hf hg => by
    --> eg : ∀ (i : ℕ) (y : Fin 2 → Space), gg (A i) (y 0) * gg (B i) (y 1) = g✝ i y
    --> hg✝ : ∀ (i : ℕ), Trial (g✝ i);  f g : (Fin 2 → Space) → ℝ;  hf : Trial f;  hg : Trial g
    --> ⊢ Integrable (fun y => ‖y 0 - y 1‖ * (f y * g y)) volume
    revert hw; generalize hW : (fun y : Fin 2 → Space => ‖y 0 - y 1‖) = W; intro hw
    --> W : (Fin 2 → Space) → ℝ;  hW : (fun y => ‖y 0 - y 1‖) = W;  hw : Weight W
    simp only [show ∀ y : Fin 2 → Space, ‖y 0 - y 1‖ = W y from congrFun hW]; /-> ⊢ Integrable (fun y => W y * (f y * g y)) volume -/ fun_prop
  have e1 : ∀ i j, R0 (A i) (B i) (A j) (B j) = ∫ y : Fin 2 → Space, ‖y 0 - y 1‖ * (g i y * g j y) := fun i j => by
    --> i j : ℕ  ⊢ R0 (A i) (B i) (A j) (B j) = ∫ (y : Fin 2 → Space), ‖y 0 - y 1‖ * (g i y * g j y)
    have e : ∀ y : Fin 2 → Space, ∏ m, ![fun z => gg (A i) z * gg (A j) z, fun z => gg (B i) z * gg (B j) z] m (y m) = g i y * g j y := fun y => by
      --> y : Fin 2 → Space
      --> ⊢ ∏ m, ![fun z => gg (A i) z * gg (A j) z, fun z => gg (B i) z * gg (B j) z] m (y m) = g i y * g j y
      simp [← eg]; /-> ⊢ gg (A i) (y 0) * gg (A j) (y 0) * (gg (B i) (y 1) * gg (B j) (y 1)) = gg (A i) (y 0) * gg (B i) (y 1) * (gg (A j) (y 0) * gg (B j) (y 1)) -/ ring
    have := Slater.integral_two ![fun z => gg (A i) z * gg (A j) z, fun z => gg (B i) z * gg (B j) z] (i := 0) (j := 1) (by decide) (fun a b => ‖a - b‖)
      (by simp only [e]; /-> ⊢ Integrable (fun x => ‖x 0 - x 1‖ * (g i x * g j x)) volume -/ exact hi _ _ (hg i) (hg j))
    simp only [e] at this
    --> this : ∫ (x : Config (Nat.succ 0).succ), ‖x 0 - x 1‖ * (g i x * g j x) = (∫ (y : Space) (z : Space), ![fun z => gg (A i) z * gg (A j) z, fun z => gg (B i) z * gg (B j) z] 0 y * ![fun z => gg (A i) z * gg (A j) z, fun z => gg (B i) z * gg (B j) z] 1 z * ‖y - z‖) * ∏ m ∈ (univ.erase 1).erase 0, ∫ (y : Space), ![fun z => gg (A i) z * gg (A j) z, fun z => gg (B i) z * gg (B j) z] m y
    rw [this, show ((univ : Finset (Fin 2)).erase 1).erase 0 = ∅ by decide, prod_empty, mul_one]; /-> ⊢ R0 (A i) (B i) (A j) (B j) = ∫ (y : Space) (z : Space), ![fun z => gg (A i) z * gg (A j) z, fun z => gg (B i) z * gg (B j) z] 0 y * ![fun z => gg (A i) z * gg (A j) z, fun z => gg (B i) z * gg (B j) z] 1 z * ‖y - z‖ -/ exact (gg_r4 _ _ _ _).symm
  obtain ⟨f, ef⟩ : ∃ f : (Fin 2 → Space) → ℝ, f = fun y => Σ[i:N] x i * g i y := ⟨_, rfl⟩
  have hf : Trial f := by rw [ef]; /-> ⊢ Trial fun y => ∑ i ∈ range N, x i * g i y -/ fun_prop
  have e2 : qf N (fun i j => R0 (A i) (B i) (A j) (B j)) x = ∫ y : Fin 2 → Space, ‖y 0 - y 1‖ * (f y * f y) := by
    rw [show (fun y : Fin 2 → Space => ‖y 0 - y 1‖ * (f y * f y)) = fun y => Σ[i j:N] (x i * x j) * (‖y 0 - y 1‖ * (g i y * g j y)) by
      ext y; simp only [ef]; tensor [] [], integral_finsetSum _ fun i _ => integrable_finsetSum _ fun j _ => (hi _ _ (hg i) (hg j)).const_mul _]
    --> ⊢ … = ∑ i ∈ range N, ∫ (a : Fin 2 → Space), ∑ i_1 ∈ range N, x i * x i_1 * (‖a 0 - a 1‖ * (g i a * g i_1 a)) ∂volume
    refine sum_congr rfl fun i _ => ?_
    --> i : ℕ;  x✝ : i ∈ range N  ⊢ ∑ j ∈ range N, x i * … i j * x j = …
    rw [integral_finsetSum _ fun j _ => (hi _ _ (hg i) (hg j)).const_mul _]
    --> ⊢ … = ∑ i_1 ∈ range N, ∫ (a : Fin 2 → Space), … ∂volume
    exact sum_congr rfl fun j _ => by simp only [e1, integral_const_mul]; /-> j : ℕ;  x✝ : j ∈ range N  ⊢ (x i * ∫ (y : Fin 2 → Space), ‖y 0 - y 1‖ * (g i y * g j y)) * x j = x i * x j * ∫ (y : Fin 2 → Space), ‖y 0 - y 1‖ * (g i y * g j y) ∂volume -/ ring
  have e3 : Σ[i:N] x i * (∫ y, g i y * u y) = ∫ y, f y * u y := by
    simp (disch := intros; fun_prop) only [ef, sum_mul, mul_assoc, integral_finsetSum, integral_const_mul]
  simp only [eg]
  --> ⊢ (2 * ∑ x_1 ∈ range N, x x_1 * ∫ (y : Fin 2 → Space), g x_1 y * u y) - … ≤ …
  rw [e2, e3, ← integral_const_mul, ← integral_sub (by fun_prop) (hi _ _ hf hf)]
  --> ⊢ ∫ (a : Fin 2 → Space), 2 * (f a * u a) - ‖a 0 - a 1‖ * (f a * f a) ∂volume ≤ …
  refine integral_mono_ae (Integrable.sub (by fun_prop) (hi _ _ hf hf)) (by fun_prop) ?_
  --> ⊢ (fun a => 2 * (f a * u a) - ‖a 0 - a 1‖ * (f a * f a)) ≤ᵐ[volume] fun y => 1 / ‖y 0 - y 1‖ * u y ^ 2
  filter_upwards [ECG.ae_combo_ne (u := ![(1:ℝ), -1]) (by simp) 0] with y hy
  --> y : Fin 2 → Space;  hy : ECG.combo ![1, -1] y ≠ 0
  --> ⊢ 2 * (f y * u y) - ‖y 0 - y 1‖ * (f y * f y) ≤ 1 / ‖y 0 - y 1‖ * u y ^ 2
  have r : 0 < ‖y 0 - y 1‖ := by simpa [ECG.combo, sub_eq_add_neg] using hy
  rw [one_div, inv_mul_eq_div, le_div_iff₀ r]; /-> ⊢ (2 * (f y * u y) - ‖y 0 - y 1‖ * (f y * f y)) * ‖y 0 - y 1‖ ≤ u y ^ 2 -/ nlinarith [sq_nonneg (u y - ‖y 0 - y 1‖ * f y)]

def anF : Ops Fock := fun s i => Fock.destroy s (gg i)
def numF : ℕ → Fock →ₗ[ℝ] Fock := fun s => Fock.number s fun _ => 1
def PairB (an : Ops H) (v : H) (V : ℝ) : Prop := ∀ w : ℕ → ℕ → ℕ → ℕ → H,
  Σ[s t:2] (2 * Σ[μ ν:nL] ⟪w s t μ ν, an t ν (an s μ v)⟫ - Σ[μ ν i j:nL] Rt μ ν i j * ⟪w s t μ ν, w s t i j⟫) ≤ 2 * V
theorem sum_dmI (n : ℕ) (f : T2) : Σ[i j:n] f i j = Σ[I:n*n] f (I/n) (I%n) := by
  rw [sum_range (n := n*n), ← finProdFinEquiv.sum_comp, Fintype.sum_prod_type]; simp only [sum_range]
  --> ⊢ ∑ i, ∑ i_1, f ↑i ↑i_1 = ∑ x, ∑ y, f (↑(finProdFinEquiv (x, y)) / n) (↑(finProdFinEquiv (x, y)) % n)
  exact sum_congr rfl fun i _ => sum_congr rfl fun j _ => by
    --> i : Fin n;  x✝¹ : i ∈ univ;  j : Fin n;  x✝ : j ∈ univ
    --> ⊢ f ↑i ↑j = f (↑(finProdFinEquiv (i, j)) / n) (↑(finProdFinEquiv (i, j)) % n)
    simp [Nat.add_mul_div_left _ _ i.pos, Nat.div_eq_of_lt j.2, Nat.mod_eq_of_lt j.2]
theorem energy_ge (h1 : One.Facts) (h2 : Rk.Facts) {up : ℕ} (hup : up ≤ 7) {ψ : (Fin 7 → Space) → ℝ} (hψ : Test ψ) (hP : Pauli up ψ) (h : ∫ x, ψ x ^ 2 = 1) :
    ∃ (v : Fock) (V : ℝ), Nm[v] = 1 ∧ Eig numF (sv (up, 7-up)) v ∧ PairB anF v V ∧
      enuc - 7 * oEP + (Σ[s:2] bil nL oK (anF s · v) (anF s · v) + V) ≤ (molecule 7 up nuclei).energy ψ := by
  have hr : Rapid ψ := by fun_prop
  have rg : ∀ i, Rapid (gg i) := by fun_prop
  refine ⟨Fock.embed up ψ, ∑ i : Fin 7, ∑ j ∈ Iio i, ∫ x : Fin 7 → Space, 1 / ‖x i - x j‖ * ψ x ^ 2, ?_, fun s hs => ?_, fun w => ?_, ?_⟩
  --> ⊢ ⟪Fock.embed up ψ, Fock.embed up ψ⟫ = 1
  · rw [Fock.inner_embed hP hr hr, ← h]; /-> ⊢ ∫ (x : Config 7), ψ x * ψ x = ∫ (x : Fin 7 → Space), ψ x ^ 2 -/ simp only [sq]
  --> s : ℕ;  hs : s ∈ range 2  ⊢ (numF s) (Fock.embed up ψ) = sv (up, 7 - up) s • Fock.embed up ψ
  · have : sv (up, 7-up) s = spinCount 7 up s := by rw [mem_range] at hs; /-> hs : s < 2 -/ interval_cases s <;> simp [sv, spinCount]
    simp [this, numF, Fock.number_embed s hr measurable_const fun _ => le_refl |(1:ℝ)|, card_spin hup, Fock.embed_smul hr]
  --> w : ℕ → ℕ → ℕ → ℕ → Fock
  --> ⊢ ∑ s ∈ range 2, ∑ t ∈ range 2, (2 * ∑ μ ∈ range nL, ∑ ν ∈ range nL, ⟪w s t μ ν, (anF t ν) ((anF s μ) (Fock.embed up ψ))⟫ - ∑ μ ∈ range nL, ∑ ν ∈ range nL, ∑ i ∈ range nL, ∑ j ∈ range nL, Rt μ ν i j * ⟪w s t μ ν, w s t i j⟫) ≤ 2 * ∑ i, ∑ j < i, ∫ (x : Fin 7 → Space), 1 / ‖x i - x j‖ * ψ x ^ 2
  · have er := qf_err (N := nL*nL) (A := fun I J => Rt (I/nL) (I%nL) (J/nL) (J%nL)) (B := fun I J => R0 (I/nL) (I%nL) (J/nL) (J%nL))
      (Nat.mul_le_mul h2.1 h2.1) fun I hI J hJ => by
        --> I : ℕ;  hI : I ∈ range (nL * nL);  J : ℕ;  hJ : J ∈ range (nL * nL)
        --> ⊢ |Rt (I / nL) (I % nL) (J / nL) (J % nL) - R0 (I / nL) (I % nL) (J / nL) (J % nL) - 2e-10 * kd I J| ≤ 15e-17
        rw [show kd I J = kd (I/nL) (J/nL) * kd (I%nL) (J%nL) by simp only [kd, Nat.ext_div_mod_iff nL I J, ite_and]; /-> ⊢ (if I / nL = J / nL then if I % nL = J % nL then 1 else 0 else 0) = (if I / nL = J / nL then 1 else 0) * if I % nL = J % nL then 1 else 0 -/ simp only [ite_mul, one_mul, zero_mul]]
        --> ⊢ |… - 2e-10 * (kd (I / nL) (J / nL) * kd (I % nL) (J % nL))| ≤ 15e-17
        exact Rt_err h2 (Nat.div_lt_of_lt_mul (mem_range.1 hI)) (Nat.mod_lt _ nL_pos) (Nat.div_lt_of_lt_mul (mem_range.1 hJ)) (Nat.mod_lt _ nL_pos)
    --> er : ∀ (x : T1), qf (nL * nL) (fun I J => R0 (I / nL) (I % nL) (J / nL) (J % nL)) x + 5e-11 * ∑ i ∈ range (nL * nL), x i ^ 2 ≤ qf (nL * nL) (fun I J => Rt (I / nL) (I % nL) (J / nL) (J % nL)) x
    obtain ⟨G, g1, g2⟩ := dual_pair (H := Fock) (N := nL*nL) (R := fun I J => Rt (I/nL) (I%nL) (J/nL) (J%nL)) (fun _ _ => Rt_comm ..) fun x => by
      --> x : T1
      --> ⊢ 5e-11 * ∑ i ∈ range (nL * nL), x i ^ 2 ≤ qf (nL * nL) (fun I J => Rt (I / nL) (I % nL) (J / nL) (J % nL)) x
      have := pair_fun (nL*nL) (·/nL) (·%nL) x (u := fun y => 0 * (gg 0 (y 0) * gg 0 (y 1))) (by have := Trial.pair (trial_gg 0) (trial_gg 0); /-> this : Trial fun x => gg 0 (x 0) * gg 0 (x 1)  ⊢ Trial fun y => 0 * (gg 0 (y 0) * gg 0 (y 1)) -/ first | fun_prop | exact this.const_mul 0)
      --> this : (2 * ∑ i ∈ range (nL * nL), x i * ∫ (y : Fin 2 → Space), gg (i / nL) (y 0) * gg (i % nL) (y 1) * (0 * (gg 0 (y 0) * gg 0 (y 1)))) - qf (nL * nL) (fun i j => R0 (i / nL) (i % nL) (j / nL) (j % nL)) x ≤ ∫ (y : Fin 2 → Space), 1 / ‖y 0 - y 1‖ * (0 * (gg 0 (y 0) * gg 0 (y 1))) ^ 2
      simp only [zero_mul, mul_zero, integral_zero, sum_const_zero, sq] at this
      --> this : 0 - qf (nL * nL) (fun i j => R0 (i / nL) (i % nL) (j / nL) (j % nL)) x ≤ 0
      linarith [er x]
    --> G : T2
    --> g1 : ∀ (z : T1), ∃ x, ∑ i ∈ range (nL * nL), ∑ j ∈ range (nL * nL), G i j * (z i * z j) = 2 * ∑ i ∈ range (nL * nL), x i * z i - qf (nL * nL) (fun I J => Rt (I / nL) (I % nL) (J / nL) (J % nL)) x
    --> g2 : ∀ (w z : ℕ → Fock), 2 * ∑ i ∈ range (nL * nL), ⟪w i, z i⟫ - bil (nL * nL) (fun I J => Rt (I / nL) (I % nL) (J / nL) (J % nL)) w w ≤ bil (nL * nL) G z z
    have e := sum_pairs_by_spin up fun i j : Fin 7 => ∫ x : Fin 7 → Space, 1 / ‖x i - x j‖ * ψ x ^ 2
    --> e : ∑ i, ∑ j < i, ((∫ (x : Fin 7 → Space), 1 / ‖x i - x j‖ * ψ x ^ 2) + ∫ (x : Fin 7 → Space), 1 / ‖x j - x i‖ * ψ x ^ 2) = ∑ s ∈ range 2, ∑ t ∈ range 2, ∑ i with spin up i = s, ∑ j with spin up j = t ∧ j ≠ i, ∫ (x : Fin 7 → Space), 1 / ‖x i - x j‖ * ψ x ^ 2
    have e' : ∀ i j : Fin 7, (∫ x : Fin 7 → Space, 1 / ‖x i - x j‖ * ψ x ^ 2) + (∫ x : Fin 7 → Space, 1 / ‖x j - x i‖ * ψ x ^ 2) = 2 * ∫ x : Fin 7 → Space, 1 / ‖x i - x j‖ * ψ x ^ 2 := fun i j => by
      --> i j : Fin 7
      --> ⊢ (∫ (x : Fin 7 → Space), 1 / ‖x i - x j‖ * ψ x ^ 2) + ∫ (x : Fin 7 → Space), 1 / ‖x j - x i‖ * ψ x ^ 2 = 2 * …
      rw [two_mul]; congr 2; ext x; /-> x : Fin 7 → Space  ⊢ 1 / ‖x j - x i‖ * ψ x ^ 2 = 1 / ‖x i - x j‖ * ψ x ^ 2 -/ rw [norm_sub_rev]
    simp only [e', ← mul_sum] at e
    --> e : 2 * ∑ i, ∑ i_1 < i, ∫ (x : Fin 7 → Space), 1 / ‖x i - x i_1‖ * ψ x ^ 2 = …
    rw [e]; refine sum_le_sum fun s _ => sum_le_sum fun t _ => ?_
    --> s : ℕ;  x✝¹ : s ∈ range 2;  t : ℕ;  x✝ : t ∈ range 2
    --> ⊢ … - … ≤ ∑ i with spin up i = s, ∑ j with spin up j = t ∧ j ≠ i, …
    refine le_trans ?_ (lift_pairs (I := range (nL*nL)) (M := G) (w := fun y => 1 / ‖y 0 - y 1‖) (f := fun I => gg (I/nL)) (g := fun I => gg (I%nL))
      s t hP hψ (by fun_prop) (fun _ _ => ⟨rg _, rg _⟩) fun u hu _ => ?_)
    --> ⊢ … ≤ ∑ a ∈ range (nL * nL), ∑ b ∈ range (nL * nL), G a b * spinRdm₂ up ψ s t (gg (a / nL)) (gg (a % nL)) (gg (b / nL)) (gg (b % nL))
    · have := g2 (fun I => w s t (I/nL) (I%nL)) fun I => anF t (I%nL) (anF s (I/nL) (Fock.embed up ψ))
      --> this : (2 * ∑ i ∈ range (nL * nL), ⟪w s t (i / nL) (i % nL), (anF t (i % nL)) ((anF s (i / nL)) (Fock.embed up ψ))⟫ - bil (nL * nL) (fun I J => Rt (I / nL) (I % nL) (J / nL) (J % nL)) (fun I => w s t (I / nL) (I % nL)) fun I => w s t (I / nL) (I % nL)) ≤ bil (nL * nL) G (fun I => (anF t (I % nL)) ((anF s (I / nL)) (Fock.embed up ψ))) fun I => (anF t (I % nL)) ((anF s (I / nL)) (Fock.embed up ψ))
      refine le_of_eq_of_le ?_ (this.trans_eq ?_)
      --> ⊢ … = 2 * ∑ i ∈ range (nL * nL), ⟪w s t (i / nL) (i % nL), (anF t (i % nL)) ((anF s (i / nL)) (Fock.embed up ψ))⟫ - bil (nL * nL) (fun I J => Rt (I / nL) (I % nL) (J / nL) (J % nL)) (fun I => w s t (I / nL) (I % nL)) fun I => w s t (I / nL) (I % nL)
      · simp only [↓sum_dmI nL, bil]
      --> ⊢ (bil (nL * nL) G (fun I => (anF t (I % nL)) ((anF s (I / nL)) (Fock.embed up ψ))) fun I => (anF t (I % nL)) ((anF s (I / nL)) (Fock.embed up ψ))) = …
      · simp only [bil, anF, Fock.inner_destroy₂ _ _ hP hr (rg _) (rg _) (rg _) (rg _)]
    --> u : (Fin 2 → Space) → ℝ;  hu : Test u;  x✝ : s = t → Pauli 2 u
    --> ⊢ ∑ a ∈ range (nL * nL), ∑ b ∈ range (nL * nL), G a b * ((∫ (y : Fin 2 → Space), gg (a / nL) (y 0) * gg (a % nL) (y 1) * u y) * ∫ (y : Fin 2 → Space), gg (b / nL) (y 0) * gg (b % nL) (y 1) * u y) ≤ ∫ (y : Config 2), 1 / ‖y 0 - y 1‖ * u y ^ 2
    · obtain ⟨x, hx⟩ := g1 fun I => ∫ y : Fin 2 → Space, gg (I/nL) (y 0) * gg (I%nL) (y 1) * u y
      --> x : T1
      --> hx : ∑ i ∈ range (nL * nL), ∑ j ∈ range (nL * nL), G i j * ((∫ (y : Fin 2 → Space), gg (i / nL) (y 0) * gg (i % nL) (y 1) * u y) * ∫ (y : Fin 2 → Space), gg (j / nL) (y 0) * gg (j % nL) (y 1) * u y) = (2 * ∑ i ∈ range (nL * nL), x i * ∫ (y : Fin 2 → Space), gg (i / nL) (y 0) * gg (i % nL) (y 1) * u y) - qf (nL * nL) (fun I J => Rt (I / nL) (I % nL) (J / nL) (J % nL)) x
      have := pair_fun (nL*nL) (·/nL) (·%nL) x (u := u) (by fun_prop)
      --> this : (2 * ∑ i ∈ range (nL * nL), x i * ∫ (y : Fin 2 → Space), gg (i / nL) (y 0) * gg (i % nL) (y 1) * u y) - qf (nL * nL) (fun i j => R0 (i / nL) (i % nL) (j / nL) (j % nL)) x ≤ ∫ (y : Fin 2 → Space), 1 / ‖y 0 - y 1‖ * u y ^ 2
      have c : 0 ≤ Σ[i:nL*nL] x i ^ 2 := by positivity
      linarith [er x]
  --> ⊢ enuc - 7 * oEP + ((∑ s ∈ range 2, bil nL oK (fun x => (anF s x) (Fock.embed up ψ)) fun x => (anF s x) (Fock.embed up ψ)) + ∑ i, ∑ j < i, ∫ (x : Fin 7 → Space), 1 / ‖x i - x j‖ * ψ x ^ 2) ≤ (molecule 7 up nuclei).energy ψ
  · have l := fun s => lift_spin (t := range nL) (f := gg) (M := fun a b => -oK a b) (e := -oEP) s hup hψ weight_vext (fun _ _ => rg _) fun u hu => by
      --> s : ℕ;  u : Space → ℝ;  hu : Test u
      --> ⊢ -oEP * ∫ (y : Space), u y ^ 2 ≤ form₁ vext u u + ∑ a ∈ range nL, ∑ b ∈ range nL, -oK a b * ((∫ (y : Space), gg a y * u y) * ∫ (y : Space), gg b y * u y)
      have := one_bound h1 hu
      --> this : qf nL oK (zz u) ≤ form₁ vext u u + oEP * ∫ (x : Space), u x ^ 2
      have e : Σ[a b:nL] -oK a b * (zz u a * zz u b) = - qf nL oK (zz u) := by clear this; tensor [qf] []
      simp only [zz] at e; /-> e : ∑ a ∈ range nL, ∑ b ∈ range nL, -oK a b * ((∫ (x : Space), gg a x * u x) * ∫ (x : Space), gg b x * u x) = -qf nL oK (zz u) -/ linarith
    --> l : ∀ (s : ℕ), (↑(spinCount 7 up s) * -oEP * ∫ (x : Config 7), ψ x ^ 2) - ∑ a ∈ range nL, ∑ b ∈ range nL, -oK a b * spinRdm₁ up ψ s (gg a) (gg b) ≤ ∑ i with spin up i = s, ((∫ (x : Config 7), gradSqOf i ψ x) / 2 + ∫ (x : Config 7), vext (x i) * ψ x ^ 2)
    have a := add_spins (l 0) (l 1)
    --> a : (↑(spinCount 7 up 0) * -oEP * ∫ (x : Config 7), ψ x ^ 2) - ∑ a ∈ range nL, ∑ b ∈ range nL, -oK a b * spinRdm₁ up ψ 0 (gg a) (gg b) + ((↑(spinCount 7 up 1) * -oEP * ∫ (x : Config 7), ψ x ^ 2) - ∑ a ∈ range nL, ∑ b ∈ range nL, -oK a b * spinRdm₁ up ψ 1 (gg a) (gg b)) ≤ ∑ i, ((∫ (x : Config 7), gradSqOf i ψ x) / 2 + ∫ (x : Config 7), vext (x i) * ψ x ^ 2)
    have hv := weight_vext
    --> hv : Weight vext
    rw [energy_eq (Weight.molecule ..) (by fun_prop)]
    --> ⊢ … ≤ ∑ i, (∫ (x : Config 7), gradSqOf i ψ x) / (2 * (molecule 7 up nuclei).mass i) + ∫ (x : Fin 7 → Space), (molecule 7 up nuclei).potential x * ψ x ^ 2
    simp only [molecule, coulomb, vext_eq, enuc_eq, sub_neg_eq_add, add_mul, sum_mul]
    --> ⊢ … ≤ ∑ x, (∫ (x_1 : Config 7), gradSqOf x ψ x_1) / (2 * 1) + ∫ (x : Fin 7 → Space), ∑ x_1, (∑ i < x_1, 1 / ‖x x_1 - x i‖ * ψ x ^ 2 + vext (x x_1) * ψ x ^ 2) + enuc * ψ x ^ 2
    simp (disch := intros; fun_prop) only [integral_add, integral_finsetSum, integral_const_mul enuc]
    --> ⊢ … ≤ … + (∑ x, ((∑ i < x, ∫ (a : Fin 7 → Space), 1 / ‖a x - a i‖ * ψ a ^ 2) + ∫ (a : Fin 7 → Space), vext (a x) * ψ a ^ 2) + enuc * ∫ (a : Fin 7 → Space), ψ a ^ 2)
    simp only [sum_range_succ _ 1, sum_range_one, bil, anF, Fock.inner_destroy₁ _ hP hr (rg _) (rg _)]
    --> ⊢ enuc - 7 * oEP + (∑ x ∈ range nL, ∑ x_1 ∈ range nL, oK x x_1 * spinRdm₁ up ψ 0 (gg x) (gg x_1) + ∑ x ∈ range nL, ∑ x_1 ∈ range nL, oK x x_1 * spinRdm₁ up ψ 1 (gg x) (gg x_1) + …) ≤ …
    simp only [h, neg_mul, sum_neg_distrib, sum_add_distrib, mul_one] at a ⊢
    --> a : ↑(spinCount 7 up 0) * -oEP - -∑ x ∈ range nL, ∑ x_1 ∈ range nL, oK x x_1 * spinRdm₁ up ψ 0 (gg x) (gg x_1) + (↑(spinCount 7 up 1) * -oEP - -∑ x ∈ range nL, ∑ x_1 ∈ range nL, oK x x_1 * spinRdm₁ up ψ 1 (gg x) (gg x_1)) ≤ ∑ x, (∫ (x_1 : Config 7), gradSqOf x ψ x_1) / 2 + ∑ x, ∫ (x_1 : Config 7), vext (x_1 x) * ψ x_1 ^ 2
    --> ⊢ … ≤ ∑ x, … / 2 + (((∑ x, ∑ i < x, …) + ∑ x, …) + enuc)
    simp only [spinCount, if_true, one_ne_zero, if_false, Nat.cast_sub hup, Nat.cast_ofNat] at a
    --> a : ↑up * -oEP - … + ((7 - ↑up) * -oEP - …) ≤ …
    linarith
end QM
end
end

-- Module Inst2
section
noncomputable section
namespace QM
open Finset
open Numerics (psd)
open scoped RealInnerProductSpace
variable {H : Type*} [SeminormedAddCommGroup H] [InnerProductSpace ℝ H]
variable {M n m : ℕ} {SP SQ P : T2} {a c b d an : Ops H} {num : ℕ → H →ₗ[ℝ] H}
set_option maxHeartbeats 2000000
open MeasureTheory Numerics
open FockSpace Fock in
theorem fock_bessel {ι : Type} (S : Finset ι) {f : ι → Space → ℝ} (hf : ∀ i, Rapid (f i))
    (h : ∀ c : ι → ℝ, ∑ i ∈ S, ∑ j ∈ S, c i * (∫ y, f i y * f j y) * c j ≤ ∑ i ∈ S, c i ^ 2) (s : ℕ) (v : Fock) :
    ∑ i ∈ S, Nm[Fock.destroy s (f i) v] ≤ ⟪v, Fock.number s (fun _ => 1) v⟫ := …  -- left out, as it's proved elsewhere
def fn (x : T1) : Space → ℝ := fun y => Σ[i:nL] x i * gg i y
theorem ov_sum {f : ℕ → Space → ℝ} {g : Space → ℝ} (hf : ∀ i, Trial (f i)) (hg : Trial g) (k : ℕ) (x : T1) :
    ∫ y, (Σ[i:k] x i * f i y) * g y = Σ[i:k] x i * ∫ y, f i y * g y := by
  simp (disch := intros; fun_prop) only [sum_mul, mul_assoc, integral_finsetSum, integral_const_mul]
theorem ov_sum' {f : ℕ → Space → ℝ} {g : Space → ℝ} (hf : ∀ i, Trial (f i)) (hg : Trial g) (k : ℕ) (x : T1) :
    ∫ y, g y * (Σ[i:k] x i * f i y) = Σ[i:k] x i * ∫ y, g y * f i y := by
  simp only [mul_comm (g _), ov_sum hf hg]
theorem pq_inst (ho : Orbitals M (combine nL gg P)) (hS : ∀ i p, SP i p = Σ[j:nL] P p j * pS i j) (hQ : ∀ i j, SQ i j = pS i j - Σ[p:M] SP i p * SP j p) :
    ∃ a c b d : Ops Fock, PQ M nL SP SQ P a c b d (fun s i => Fock.destroy s (gg i)) fun s => Fock.number s fun _ => 1 := by
  obtain ⟨φ, eφ⟩ : ∃ φ : ℕ → Space → ℝ, ∀ p, φ p = fun y => Σ[i:nL] P p i * gg i y := ⟨_, fun _ => rfl⟩
  obtain ⟨g, eg⟩ : ∃ g : ℕ → Space → ℝ, ∀ i, g i = fun y => gg i y - Σ[p:M] SP i p * φ p y := ⟨_, fun _ => rfl⟩
  have tφ : ∀ p, Trial (φ p) := fun p => by rw [eφ]; /-> p : ℕ  ⊢ Trial fun y => ∑ i ∈ range nL, P p i * gg i y -/ fun_prop
  have tg : ∀ p, Trial (g p) := fun p => by rw [eg]; /-> p : ℕ  ⊢ Trial fun y => gg p y - ∑ p_1 ∈ range M, SP p p_1 * φ p_1 y -/ fun_prop
  have rφ : ∀ p, Rapid (φ p) := by fun_prop
  have rg : ∀ p, Rapid (g p) := by fun_prop
  have rr : ∀ p, Rapid (gg p) := by fun_prop
  have o1 : ∀[p q:M] ∫ y, φ p y * φ q y = kd p q := fun p hp q hq => by rw [eφ, eφ]; /-> p : ℕ;  hp : p ∈ range M;  q : ℕ;  hq : q ∈ range M  ⊢ ∫ (y : Space), (fun y => ∑ i ∈ range nL, P p i * gg i y) y * (fun y => ∑ i ∈ range nL, P q i * gg i y) y = kd p q -/ exact ho.overlap p (mem_range.1 hp) q (mem_range.1 hq)
  have o2 : ∀ i p, ∫ y, gg i y * φ p y = SP i p := fun i p => by simp only [eφ, ov_sum' trial_gg (trial_gg i), gg_S, hS]
  have o : ∀ i f, Trial f → ∫ y, g i y * f y = (∫ y, gg i y * f y) - Σ[p:M] SP i p * ∫ y, φ p y * f y := fun i f hf => by
    --> i : ℕ;  f : Space → ℝ;  hf : Trial f
    --> ⊢ ∫ (y : Space), g i y * f y = (∫ (y : Space), gg i y * f y) - ∑ p ∈ range M, SP i p * ∫ (y : Space), φ p y * f y
    simp only [eg, sub_mul]; /-> ⊢ ∫ (y : Space), gg i y * f y - (∑ p ∈ range M, SP i p * φ p y) * f y = … -/ rw [integral_sub (by fun_prop) (by fun_prop), ov_sum tφ hf]
  have cm : ∀ f g : Space → ℝ, ∫ y, f y * g y = ∫ y, g y * f y := fun f g => by simp only [mul_comm]
  have o3 : ∀ i, ∀[p:M] ∫ y, g i y * φ p y = 0 := fun i p hp => by
    --> i p : ℕ;  hp : p ∈ range M  ⊢ ∫ (y : Space), g i y * φ p y = 0
    rw [o _ _ (tφ p), o2, sub_eq_zero, ← sum_kd hp (SP i)]
    --> ⊢ ∑ j ∈ range M, kd p j * SP i j = ∑ p_1 ∈ range M, SP i p_1 * ∫ (y : Space), φ p_1 y * φ p y
    exact sum_congr rfl fun q hq => by rw [o1 q hq p hp, kd_comm, mul_comm]
  have o3' : ∀ i, ∀[p:M] ∫ y, φ p y * g i y = 0 := fun i p hp => by rw [cm, o3 i p hp]
  have o4 : ∀ i j, ∫ y, g i y * g j y = SQ i j := fun i j => by
    --> i j : ℕ  ⊢ ∫ (y : Space), g i y * g j y = SQ i j
    rw [cm, o _ _ (tg i), sum_eq_zero fun p hp => by rw [o3' i p hp, mul_zero], cm, o _ _ (trial_gg j), gg_S, hQ, sub_zero]
    --> ⊢ pS i j - ∑ p ∈ range M, SP i p * ∫ (y : Space), φ p y * gg j y = pS i j - ∑ p ∈ range M, SP i p * SP j p
    simp only [cm (φ _) (gg j), o2]
  refine ⟨fun s p => Fock.destroy s (φ p), fun s p => Fock.create s (φ p), fun s p => Fock.destroy s (g p), fun s p => Fock.create s (g p), ?_⟩
  --> ⊢ PQ M nL SP SQ P (fun s p => Fock.destroy s (φ p)) (fun s p => Fock.create s (φ p)) (fun s p => Fock.destroy s (g p)) (fun s p => Fock.create s (g p)) (fun s i => Fock.destroy s (gg i)) fun s => Fock.number s fun x => 1
  have nd : ∀ f, Rapid f → ∀ t, Low (fun s => Fock.number s fun _ => 1) t (Fock.destroy t f) := fun f hf t s v => by
    --> f : Space → ℝ;  hf : Rapid f;  t s : ℕ;  v : Fock
    --> ⊢ ((fun s => Fock.number s fun x => 1) s) ((Fock.destroy t f) v) = (Fock.destroy t f) (((fun s => Fock.number s fun x => 1) s) v) - kd s t • (Fock.destroy t f) v
    simp only [Fock.number_destroy _ _ _ hf measurable_const fun _ => le_refl |(1:ℝ)|]; /-> ⊢ ((Fock.destroy t f) ((Fock.number s fun x => 1) v) - if t = s then (Fock.destroy t fun y => 1 * f y) v else 0) = (Fock.destroy t f) ((Fock.number s fun x => 1) v) - kd s t • (Fock.destroy t f) v -/ simp [kd, eq_comm]
  --> nd : ∀ (f : Space → ℝ), Rapid f → ∀ (t : ℕ), Low (fun s => Fock.number s fun x => 1) t (Fock.destroy t f)
  exact {
    ca := fun s p u v => Fock.inner_create ..
    db := fun s p u v => Fock.inner_create ..
    aa := fun s p t q v => Fock.destroy_destroy ..
    ba := fun s p t q v => Fock.destroy_destroy ..
    ana := fun s p t q v => Fock.destroy_destroy ..
    anan := fun s p t q v => Fock.destroy_destroy ..
    cc := fun s p t q v => Fock.create_create ..
    ac := fun {p q} hp hq s t v => by simp only [Fock.destroy_create _ _ _ (rφ p) (rφ q), o1 p hp q hq]; congr 2; simp [kd]; /-> p q : ℕ;  hp : p ∈ range M;  hq : q ∈ range M;  s t : ℕ;  v : Fock  ⊢ (if s = t then if p = q then 1 else 0 else 0) = if p = q then if s = t then 1 else 0 else 0 -/ split_ifs <;> rfl
    bc := fun {p} hp s i t v => by simp [Fock.destroy_create _ _ _ (rg i) (rφ p), o3 i p hp]
    bd := fun s i t j v => by simp [Fock.destroy_create _ _ _ (rg i) (rg j), o4, kd]
    na := fun t p => nd _ (rφ p) t
    nb := fun t p => nd _ (rg p) t
    nc := fun s t p v => by simp only [Fock.number_create _ _ _ (rφ p) measurable_const fun _ => le_refl |(1:ℝ)|]; /-> s t p : ℕ;  v : Fock  ⊢ ((Fock.create t (φ p)) ((Fock.number s fun x => 1) v) + if t = s then (Fock.create t fun y => 1 * φ p y) v else 0) = (Fock.create t (φ p)) ((Fock.number s fun x => 1) v) + kd s t • (Fock.create t (φ p)) v -/ simp [kd, eq_comm]
    haP := fun s p v => by simp only [eφ]; /-> s p : ℕ;  v : Fock  ⊢ (Fock.destroy s fun y => ∑ i ∈ range nL, P p i * gg i y) v = ∑ i ∈ range nL, P p i • (Fock.destroy s (gg i)) v -/ exact Fock.destroy_sum _ _ (fun i _ => rr i) _
    han := fun s i v => by
      --> s i : ℕ;  v : Fock
      --> ⊢ (Fock.destroy s (gg i)) v = (Fock.destroy s (g i)) v + ∑ p ∈ range M, SP i p • (Fock.destroy s (φ p)) v
      have := Fock.destroy_sum s v (I := insertNone (range M)) (F := fun o => o.elim (g i) φ) (fun o _ => by cases o; exacts [rg i, rφ _]) fun o => o.elim 1 (SP i)
      --> this : (Fock.destroy s fun y => ∑ a ∈ insertNone (range M), a.elim 1 (SP i) * a.elim (g i) φ y) v = ∑ a ∈ insertNone (range M), a.elim 1 (SP i) • (Fock.destroy s (a.elim (g i) φ)) v
      simp only [sum_insertNone, Option.elim, one_mul, one_smul] at this
      --> this : (Fock.destroy s fun y => g i y + ∑ x ∈ range M, SP i x * φ x y) v = (Fock.destroy s (g i)) v + ∑ x ∈ range M, SP i x • (Fock.destroy s (φ x)) v
      simp only [← this]; /-> ⊢ (Fock.destroy s (gg i)) v = (Fock.destroy s fun y => g i y + ∑ x ∈ range M, SP i x * φ x y) v -/ simp [eg]
    bes := fun s v k E hE => by
      --> s : ℕ;  v : Fock;  k : ℕ;  E : T2
      --> hE : ∀ (x : T1), (qf nL SQ fun i => ∑ j ∈ range k, E j i * x j) ≤ ∑ j ∈ range k, x j ^ 2
      --> ⊢ ∑ j ∈ range k, ⟪∑ i ∈ range nL, E j i • (Fock.destroy s (g i)) v, ∑ i ∈ range nL, E j i • (Fock.destroy s (g i)) v⟫ + ∑ p ∈ range M, ⟪(Fock.destroy s (φ p)) v, (Fock.destroy s (φ p)) v⟫ ≤ ⟪v, (Fock.number s fun x => 1) v⟫
      have tE : ∀ j, Trial fun y => Σ[i:nL] E j i * g i y := by fun_prop
      have := fock_bessel ((range k).disjSum (range M)) (f := Sum.elim (fun j y => Σ[i:nL] E j i * g i y) φ)
        (fun o => by cases o; exacts [by simp only [Sum.elim_inl]; fun_prop, rφ _]) (fun x => by
          --> x : ℕ ⊕ ℕ → ℝ
          --> ⊢ ∑ i ∈ (range k).disjSum (range M), ∑ j ∈ (range k).disjSum (range M), (x i * ∫ (y : Space), Sum.elim (fun j y => ∑ i ∈ range nL, E j i * g i y) φ i y * Sum.elim (fun j y => ∑ i ∈ range nL, E j i * g i y) φ j y) * x j ≤ ∑ i ∈ (range k).disjSum (range M), x i ^ 2
          simp only [sum_disjSum, Sum.elim_inl, Sum.elim_inr, ov_sum tg (tE _), ov_sum' tg (tg _), ov_sum tg (tφ _), ov_sum' tg (tφ _), o4]
          simp +contextual only [↓sumS, o1, o3, o3', mul_zero, sum_const_zero, zero_mul, add_zero, zero_add]
          --> ⊢ ∑ x_1 ∈ range k, ∑ x_2 ∈ range k, (x (Sum.inl x_1) * ∑ x ∈ range nL, E x_1 x * ∑ x_3 ∈ range nL, E x_2 x_3 * SQ x x_3) * x (Sum.inl x_2) + ∑ x_1 ∈ range M, ∑ x_2 ∈ range M, x (Sum.inr x_1) * kd x_1 x_2 * x (Sum.inr x_2) ≤ ∑ x_1 ∈ range k, x (Sum.inl x_1) ^ 2 + ∑ x_1 ∈ range M, x (Sum.inr x_1) ^ 2
          have := hE fun j => x (.inl j)
          --> this : (qf nL SQ fun i => ∑ j ∈ range k, E j i * x (Sum.inl j)) ≤ ∑ j ∈ range k, x (Sum.inl j) ^ 2
          refine add_le_add (le_trans (le_of_eq ?_) this) (sum_le_sum fun p hp => ?_)
          --> ⊢ … = qf nL SQ fun i => ∑ j ∈ range k, E j i * x (Sum.inl j)
          · clear this; tensor [qf] []
          --> p : ℕ;  hp : p ∈ range M
          --> ⊢ ∑ x_1 ∈ range M, x (Sum.inr p) * kd p x_1 * x (Sum.inr x_1) ≤ x (Sum.inr p) ^ 2
          · simp only [mul_assoc, ← mul_sum, sum_kd hp, sq, le_refl]) s v
      --> this : ∑ i ∈ (range k).disjSum (range M), ⟪(Fock.destroy s (Sum.elim (fun j y => ∑ i ∈ range nL, E j i * g i y) φ i)) v, (Fock.destroy s (Sum.elim (fun j y => ∑ i ∈ range nL, E j i * g i y) φ i)) v⟫ ≤ ⟪v, (Fock.number s fun x => 1) v⟫
      simpa only [sum_disjSum, Sum.elim_inl, Sum.elim_inr, Fock.destroy_sum _ _ fun i _ => rg i] using this }
end QM
end
end

-- Module LBd
def LBd.Facts : Prop :=
  (((0 : ℝ) < Numerics.«d_th») ∧ (((0 : ℝ) < Numerics.«d_ta») ∧ ((0 : ℝ) < Numerics.«d_om»))) ∧
  (∀ «i» : ℕ, «i» < Numerics.«d_M» → ((0 : ℝ) < (Numerics.«d_GW» «i» «i»))) ∧
  (∀ «t» : ℕ, «t» < (5 : ℕ) → ((0 : ℝ) ≤ (Numerics.«d_cap» «t»))) ∧
  (Numerics.psd Numerics.«tk» fun … (the rest restates the numerics in Lean)
section
noncomputable section
namespace QM
open Finset

open scoped RealInnerProductSpace
variable {H : Type*} [SeminormedAddCommGroup H] [InnerProductSpace ℝ H]
variable {M n m : ℕ} {SP SQ P : T2} {a c b d an : Ops H} {num : ℕ → H →ₗ[ℝ] H}
set_option maxHeartbeats 2000000
open Numerics
theorem d_modes (h : ∀ i < d_M, 0 < d_GW i i) : ∀ o < tno, ∀ i, tMo o i = Σ[p:d_M] d_Ro o p * d_P p i := fun o ho i => by
  --> ⊢ tMo o i = ∑ p ∈ range d_M, d_Ro o p * d_P p i
  have l : d_m + o + 1 ≤ d_M := by unfold d_M; /-> ⊢ d_m + o + 1 ≤ d_m + tno + dpar 104 -/ omega
  have p := Real.sqrt_pos.2 (h _ l)
  --> p : 0 < √(d_GW (d_m + o) (d_m + o))
  have e : d_C (d_m+o) i = tMo o i := by simp [d_C, ho]
  have e1 : d_GW (d_m+o) (d_m+o) / √(d_GW (d_m+o) (d_m+o)) * d_P (d_m+o) i = tMo o i - Σ[k:d_m+o] d_GW k (d_m+o) / √(d_GW k k) * d_P k i := by
    rw [Real.div_sqrt, d_P, e, mul_div_cancel₀ _ p.ne']
  simp only [d_Ro, ite_ms, ms_mul]
  --> ⊢ tMo o i = ∑ p ∈ range d_M, ms (d_m + o + 1) p (d_GW p (d_m + o) / √(d_GW p p) * d_P p i)
  rw [sum_ms l, sum_range_succ, e1]; /-> ⊢ tMo o i = ∑ x ∈ range (d_m + o), d_GW x (d_m + o) / √(d_GW x x) * d_P x i + (tMo o i - ∑ k ∈ range (d_m + o), d_GW k (d_m + o) / √(d_GW k k) * d_P k i) -/ ring
theorem d_GG_eq (t k l p T K L P) : d_GG t k l p T K L P = Σ[i:nL] d_x t k l p i * d_x T K L P i := by
  unfold d_GG d_Gt; split_ifs
  --> h✝ : tmk t k l p T K L P = 1  ⊢ d_dot t k l p T K L P = ∑ i ∈ range nL, d_x t k l p i * d_x T K L P i
  · rfl
  --> h✝¹ : ¬tmk t k l p T K L P = 1;  h✝ : tmk T K L P t k l p = 1
  --> ⊢ d_dot T K L P t k l p = ∑ i ∈ range nL, d_x t k l p i * d_x T K L P i
  · exact sum_congr rfl fun _ _ => mul_comm _ _
  --> h✝¹ : ¬tmk t k l p T K L P = 1;  h✝ : ¬tmk T K L P t k l p = 1
  --> ⊢ d_dot t k l p T K L P = ∑ i ∈ range nL, d_x t k l p i * d_x T K L P i
  · rfl
theorem d_Z_eq (i j) : d_Z i j = Σ[e:tnt] Σ[μ:nL] scat e (d_Xl e) μ i * Σ[ν:nL] scat e (d_Xl e) ν j * d_G μ ν := sum_congr rfl fun e _ => by
  --> ⊢ d_Z2 e i j = ∑ μ ∈ range nL, scat e (d_Xl e) μ i * ∑ ν ∈ range nL, scat e (d_Xl e) ν j * d_G μ ν
  have e1 : ∀ i, d_Z1 e j i = sel (tln (tsw e)) (tsu (tsw e)) (d_Zl e i) j := fun i => sel_skip (tln (tsw e)) (tsu (tsw e)) (d_Zl e i) j
  have e2 : d_Z2 e i j = sel (tln (tsw e)) (tsu (tsw e)) (d_Z1 e j) i := sel_skip (tln (tsw e)) (tsu (tsw e)) (d_Z1 e j) i
  simp only [scat, sum_sel' (tsu_lt e)]; rw [e2]; clear e2; /-> ⊢ sel (tln (tsw e)) (tsu (tsw e)) (d_Z1 e j) i = ∑ l ∈ range (tln e), sel (tln (tsw e)) (tsu (tsw e)) (d_Xl e l) i * ∑ l_1 ∈ range (tln e), sel (tln (tsw e)) (tsu (tsw e)) (d_Xl e l_1) j * d_G (tsu e l) (tsu e l_1) -/ tensor [sel_kd, e1, d_Zl, d_GX] []
theorem d_TT_eq (s t r u e) : Σ[μ ν:nL] scat e (d_Xl e) μ ν * (d_Lb s μ r * d_Lb t ν u) = d_TT s t r u e := by rw [sum_scat]; /-> ⊢ ∑ i ∈ range (tln e), ∑ j ∈ range (tln (tsw e)), d_Xl e i j * (d_Lb s (tsu e i) r * d_Lb t (tsu (tsw e) j) u) = d_TT s t r u e -/ tensor [d_TT, d_LX] []
theorem d_hP_eq (e p i) : d_hP p i e = Σ[μ ν:nL] scat e (d_Xl e) μ ν * (d_L i μ * d_SP ν p) := by rw [sum_scat]; /-> ⊢ d_hP p i e = ∑ i_1 ∈ range (tln e), ∑ j ∈ range (tln (tsw e)), d_Xl e i_1 j * (d_L i (tsu e i_1) * d_SP (tsu (tsw e) j) p) -/ tensor [d_hP, d_XP] []
theorem d_hL_eq (t e p i) : d_hL t p i e = Σ[μ ν:nL] scat e (d_Xl e) μ ν * (d_Lb t μ p * d_L i ν) := by rw [sum_scat]; /-> ⊢ d_hL t p i e = ∑ i_1 ∈ range (tln e), ∑ j ∈ range (tln (tsw e)), d_Xl e i_1 j * (d_Lb t (tsu e i_1) p * d_L i (tsu (tsw e) j)) -/ tensor [d_hL, d_LX] []
theorem d_dQ_eq (e f) : d_dQ e f = Σ[μ ν:nL] scat e (d_Xl e) μ ν * Σ[i j:nL] scat f (d_Xl f) i j * (d_G μ i * d_SQ ν j) := by
  simp only [sum_scat]; /-> ⊢ d_dQ e f = ∑ i ∈ range (tln e), ∑ j ∈ range (tln (tsw e)), d_Xl e i j * ∑ i_1 ∈ range (tln f), ∑ j_1 ∈ range (tln (tsw f)), d_Xl f i_1 j_1 * (d_G (tsu e i) (tsu f i_1) * d_SQ (tsu (tsw e) j) (tsu (tsw f) j_1)) -/ tensor [d_dQ, d_XS, d_GX] []
theorem d_core (h2 : Two.Facts) (h : LBd.Facts) (hp : PQ d_M nL d_SP d_SQ d_P a c b d an num) {v V}
    (hv : Eig num (sv (4, 7-4)) v) (hV : VB (tk*4+tnt+tnm) (tR 0) (tR 1) (PR an v) V) :
    d_LB * Nm[v] ≤ Σ[s:2] bil nL oK (an s · v) (an s · v) + V := by
  obtain ⟨⟨hθ, hτ, hω⟩, f1, f2, f3, f4, f5, f6, f7, f8, f9, f10, f11, f12, f13, -⟩ := h
  --> hθ : 0 < d_th;  hτ : 0 < d_ta;  hω : 0 < d_om;  f1 : ∀ i < d_M, 0 < d_GW i i
  --> f2 : ∀ t < 5, 0 ≤ d_cap t;  f3 : psd tk fun i j => nkd i j - d_KC (max i j) (min i j)
  --> f4 : ∀ t < 5, psd (tk + d_M) fun i j => if i < tk then if j < tk then d_cap t * d_U 5 i j - d_U t i j else -d_UO t (j - tk) i else if j < tk then -d_UO t (i - tk) j else d_Ct t (i - tk) (j - tk) + d_cap t * nkd (i - tk) (j - tk) - ∑ l ∈ range tk, d_SP (tq l) (i - tk) * d_UO t (j - tk) l
  --> f5 : ∀ t < 2, psd ((tk + d_M) * 4) fun I J => d_pm t (I / 4) (I % 4) (J / 4) (J % 4)
  --> f6 : ∀ e < tnt, ∀ p < d_m, ∀ r < d_m, d_Wt (tsw e) r p = d_Wt e p r
  --> f7 : psd (d_m * d_m) fun I J => d_om * nkd (I / d_m) (J / d_m) * nkd (I % d_m) (J % d_m) - ∑ e ∈ range tnt, d_Wt e (I / d_m) (I % d_m) * d_Wt e (J / d_m) (J % d_m)
  --> f8 : psd (nL + nL) fun i j => if i < nL then if j < nL then d_A i j - d_cz * d_Z i j + ∑ p ∈ range d_M, d_Lq i p * d_P p j else d_IP (j - nL) i else if j < nL then d_IP (i - nL) j else d_G (i - nL) (j - nL)
  --> f9 : ∀ p < d_M, ∀ q < p, tPP (p * (p - 1) / 2 + q) = p ∧ tQQ (p * (p - 1) / 2 + q) = q
  --> f10 : ∀ a < 4 + 1, ∀ b < 8 - 4, d_LB < d_val a b
  --> f11 : ∀ a < 4 + 1, ∀ b < 8 - 4, ∀ s < 2, psd d_M fun p q => d_r1 (d_ce a b) s p q + ∑ t ∈ range 2, (d_sv a b t - nkd t s) * d_cA (d_ce a b) s t p q - dm 140 (a * 4 + b) s * nkd p q + ∑ j ∈ range 5, d_Fo a b s j p * d_Fo a b s j q
  --> f12 : ∀ e < d_nce, ∀ s < 2, psd (d_M * (d_M - 1) / 2) fun I J => d_Ra e s (tPP I) (tQQ I) (tPP J) (tQQ J)
  --> f13 : ∀ e < d_nce, psd (d_M * d_M) fun I J => d_R e 0 1 (I / d_M) (I % d_M) (J / d_M) (J % d_M) + d_R e 1 0 (I % d_M) (I / d_M) (J % d_M) (J / d_M)
  have hm : d_m ≤ d_M := by unfold d_M; /-> ⊢ d_m ≤ d_m + tno + dpar 104 -/ omega
  have hc := hp.toCAR
  --> hc : CAR d_M a c
  have hN : Σ[s:2] sv (4, 7-4) s = 7 := by norm_num [sum_range_succ, sv]
  have hT : Tot num 7 v := by rw [Tot, sum_congr rfl hv, ← sum_smul, hN]
  have p1 := PR_dense h2 hp (d_modes f1) v
  --> p1 : ∀ (s t j : ℕ), j ∈ range tk → ∀ o ∈ range 4, PR an v s t (j * 4 + o) = (lc d_M (a t) (d_Ro o)) ((an s (tq j)) v)
  have p3 := PR_misc h2 hp (d_modes f1) v
  --> p3 : ∀ (s t e : ℕ), e ∈ range tnm → PR an v s t (tk * 4 + tnt + e) = ∑ r ∈ range d_M, ∑ u ∈ range d_M, (d_Ro (tmi e 0) r * d_Ro (tmi e 1) u) • (a t u) ((a s r) v)
  obtain ⟨u, hu, e0⟩ := hp.sectors hv d_LB d_th⁻¹ d_h0 d_h1 d_h2 d_y0 d_f1 d_f2 (by
    --> ⊢ ∀ (k : ℕ × ℕ), k.1 ≤ (4, 7 - 4).1 → k.2 ≤ (4, 7 - 4).2 → ∀ (v : H), Eig (NP d_M a c) (sv k) v → d_LB * ⟪v, v⟫ ≤ ev d_M a d_h0 d_h1 d_h2 v - (if k = (4, 7 - 4) then 0 else d_th⁻¹) * ev d_M a d_y0 d_f1 d_f2 v
    rintro ⟨x, y⟩ hx hy v hv
    --> hv✝ : Eig num (sv (4, 7 - 4)) v✝;  hV : VB (tk * 4 + tnt + tnm) (tR 0) (tR 1) (PR an v✝) V
    --> hT : Tot num 7 v✝
    --> p1 : ∀ (s t j : ℕ), j ∈ range tk → ∀ o ∈ range 4, PR an v✝ s t (j * 4 + o) = (lc d_M (a t) (d_Ro o)) ((an s (tq j)) v✝)
    --> p3 : ∀ (s t e : ℕ), e ∈ range tnm → PR an v✝ s t (tk * 4 + tnt + e) = ∑ r ∈ range d_M, ∑ u ∈ range d_M, … • (a t u) ((a s r) v✝)
    --> x y : ℕ;  hx : (x, y).1 ≤ (4, 7 - 4).1;  hy : (x, y).2 ≤ (4, 7 - 4).2
    --> hv : Eig (NP d_M a c) (sv (x, y)) v
    --> ⊢ d_LB * ⟪v, v⟫ ≤ ev d_M a d_h0 d_h1 d_h2 v - (if (x, y) = (4, 7 - 4) then 0 else d_th⁻¹) * ev d_M a d_y0 d_f1 d_f2 v
    have hx' : x < 4 + 1 := by simp at hx; /-> hx : x ≤ 4 -/ omega
    have hy' : y < 8 - 4 := by simp at hy; /-> hy : y ≤ 3 -/ omega
    have he : d_ce x y < d_nce := by
      have := Nat.mod_lt (dn 141 (x*4+y)) (show 0 < dpar 110 + 1 by omega)
      --> this : dn 141 (x * 4 + y) % (dpar 110 + 1) < dpar 110 + 1
      unfold d_ce d_nce; /-> ⊢ (if x = 4 ∧ y = 7 - 4 then 0 else dn 141 (x * 4 + y) % (dpar 110 + 1) + 1) < dpar 110 + 2 -/ split_ifs <;> omega
    have hw : (if (x, y) = (4, 7-4) then 0 else d_th⁻¹) = d_cw (d_ce x y) := by
      simp only [Prod.mk.injEq]; unfold d_ce; /-> ⊢ (if x = 4 ∧ y = 7 - 4 then 0 else d_th⁻¹) = d_cw (if x = 4 ∧ y = 7 - 4 then 0 else dn 141 (x * 4 + y) % (dpar 110 + 1) + 1) -/ split_ifs <;> simp [d_cw]
    rw [hw]
    --> ⊢ d_LB * ⟪v, v⟫ ≤ ev d_M a d_h0 d_h1 d_h2 v - d_cw (d_ce x y) * ev d_M a d_y0 d_f1 d_f2 v
    exact hc.cert (P := tPP) (Q := tQQ) f9 (d_cL (d_ce x y)) (d_cO (d_ce x y)) d_cF (d_cY (d_ce x y)) (d_R (d_ce x y)) (d_cA (d_ce x y)) (d_r1 (d_ce x y))
      (d_Fo x y) (dm 140 (x*4+y)) (sv (x, y)) (by rfl) (by rfl) (by rfl) (f12 _ he) (f13 _ he) (by rw [← nkd_eq]; exact f11 x hx' y hy') (f10 x hx' y hy') hv)
  --> u : H;  hu : ∀ s ∈ range 2, ∀ i ∈ range nL, Null ((b s i) u)
  --> e0 : d_LB * ⟪v, v⟫ ≤ ev d_M a d_h0 d_h1 d_h2 v - d_th⁻¹ * ev d_M a d_y0 d_f1 d_f2 (v - u)
  have hY : LInv tk (fun i j => d_SQ (tq i) (tq j)) (d_U 5) :=
    linv_of (D := d_XD 5) (X := d_X 5) (KX := d_KX) (C := d_KC) rfl (fun i j => by simp only [d_SQ, pS_comm (tq i), mul_comm (d_SP (tq i) _)])
      (fun i j h => if_pos h) (fun i j h => if_pos h) (by rw [← nkd_eq]; /-> ⊢ psd tk fun i j => nkd i j - d_KC (max i j) (min i j) -/ exact f3)
      (gram_half (n := tk) (D := d_XD 5) (X := d_X 5) (U := d_Uh 5) rfl fun i j h => if_pos h)
  have eA := hp.sideA (k := tk) (nt := tnt) (nm := tnm) (YO := d_UO 5) (OO := d_OO) tq_lt hY (by intros; rfl) (by intros; rfl) (U := d_U) (C := d_Ct) (UO := d_UO) (E := d_E) (Ep := d_Ep) (N := d_N)
    (Pm := fun e r u => d_Pm r u e) (PU := fun e r u => d_PU r u e) (hs1 := d_hs1) (κ := tka) (act := d_act) (Ro := d_Ro) (kk := d_kk) (Um := tUF 5) (cap := d_cap) (w := d_w)
    (hs2 := d_hs2) (CD := d_CD) (UD := tUD) (hm2 := d_hm2) (pr := PR an v) (by intros; rfl) f2 (fun _ _ => abs_nonneg _) (fun t i j => by rw [d_U, d_U, max_comm, min_comm]) (by intros; /-> t✝ p✝ j✝ : ℕ  ⊢ d_UO t✝ p✝ j✝ = ∑ l ∈ range tk, d_U t✝ j✝ l * d_SP (tq l) p✝ -/ rfl)
    (by rw [← nkd_eq]; exact f4) (by intros; rfl) (by intros; rfl) f5 (by rw [← nkd_eq]; intros; rfl) (by intros; rfl) (by intros; rfl) (by intros; rfl) (by intros; rfl) hv hN p1 p3
  --> eA : (∑ s ∈ range 2, bil tk (fun i j => ∑ t ∈ range 5, d_w t * d_U t i j) (fun j => (an s (tq j)) v) fun j => (an s (tq j)) v) + ev d_M a (-7 * ∑ t ∈ range 5, d_w t * d_cap t) d_hs1 (fun x t p q r u => d_hs2 t p q r u + d_hm2 p q r u) v ≤ ∑ s ∈ range 2, ∑ t ∈ range 2, bil (tk * 4 + tnt + tnm) (blk tk tnt tUD (tUF 5)) (PR an v s t) (PR an v s t)
  have eT : ∀ s t r u e, Σ[μ ν:nL] scat e (d_Xl e) μ ν * (d_Lb s μ r * d_Lb t ν u) = d_TT s t r u e := d_TT_eq
  obtain ⟨C, eC, hC⟩ := hp.cross (k := tk) (nt := tnt) (nm := tnm) (m := d_m) (sw := tsw) tq_lt (X := fun e => scat e (d_Xl e)) (Ft := fun e => tF (tk*4+e)) (Λ := d_Lb) (W' := d_Wp)
    (Wt := d_Wt) (Pm := fun e r u => d_Pm r u e) (hP := fun e p i => d_hP p i e) (Ro := d_Ro) (L := d_L) (T := d_T) (x := d_x) (hL := fun t e p i => d_hL t p i e) (pr := PR an v) (v := v)
    (tsw_ok h2) (scat_split h2 (X := d_Xl) (D := fun e i j => dm 115 (e*tns+i) j) (by intros; /-> e✝ i✝ j✝ : ℕ  ⊢ d_Xl e✝ i✝ j✝ = (tFs e✝ i✝ j✝ + tFs (tsw e✝) j✝ i✝) / 2 + dm 115 (e✝ * tns + i✝) j✝ - dm 115 (tsw e✝ * tns + j✝) i✝ -/ rfl))
    (fun e he => by ext p l; simp only [d_Wp, tU_eq, blk2 he, zero_mul, sum_const_zero, sub_zero, d_Wt]) (by simpa only [mem_range] using f6)
    (by simp only [eT]; intros; rfl) (by intros; rfl) d_hP_eq d_hL_eq p1 (by intros; rfl) p3
  --> C : ℕ → ℕ → H
  --> eC : ∑ s ∈ range 2, ∑ t ∈ range 2, ∑ i ∈ range (tk * 4 + tnt + tnm), ⟪xi d_m a (d_Wp i) s t v, PR an v s t i⟫ = ∑ s ∈ range 2, ∑ μ ∈ range nL, ⟪C s μ, (an s μ) v - ∑ p ∈ range d_M, d_Lb s μ p • (a s p) v⟫ + ∑ s ∈ range 2, ∑ t ∈ range 2, ∑ p ∈ range d_m, ∑ l ∈ range d_m, ∑ r ∈ range d_M, ∑ u ∈ range d_M, d_T s t p l r u * ⟪(a t l) ((a s p) v), (a t u) ((a s r) v)⟫
  --> hC : ∀ (s i : ℕ) (y : T1), ∑ j ∈ range nL, d_L i j • C s j - ∑ r ∈ range d_m, y r • (a s r) v = ∑ t ∈ range 2, ∑ e ∈ range tnt, (lc nL (d t) fun ν => ∑ μ ∈ range nL, d_L i μ * scat e (d_Xl e) μ ν) (xi d_m a (d_Wt e) s t v) + op3 d_M d_m a c (fun t r l p => d_x t r l p i) y s v
  have eB := hp.sideB (nt := tnt) hm (A := d_A) (Z := d_Z) (G := d_G) (H0 := dsym 117) (La := d_La) (L := d_L) (ZS := d_ZS) (Lq := d_Lq) (dQ := d_dQ) (X := fun e => scat e (d_Xl e)) (Λ := d_Lb)
    (Wt := d_Wt) (lam := d_lam) (Y := d_Y) (hb1 := d_hb1) (x := d_x) (GG := d_GG) (XX := d_XX) (θ := d_th) (τ := d_ta) (ω := d_om) d_chi
    (gram_half (n := nL) (D := dm 114) (X := d_L) (U := d_Gh) rfl fun i j h => if_pos h) d_Z_eq d_dQ_eq (by intros; rfl) (by intros; rfl) (by rw [← nkd_eq]; exact f8) (by intros; rfl) d_GG_eq (by intros; rfl) (by intros; rfl) (by intros; /-> s✝ p✝ r✝ : ℕ  ⊢ d_hb1 s✝ p✝ r✝ = (dsym 117 p✝ r✝ + if p✝ < d_m then if r✝ < d_m then d_Y s✝ p✝ r✝ else 0 else 0) - 30 * d_om / d_ta * (1 - d_chi p✝) * (1 - d_chi r✝) * ∑ k ∈ range d_m, ∑ l ∈ range d_m, d_GG s✝ k l p✝ s✝ k l r✝ -/ rfl)
    hω.le (psd_pair (M := d_m) (R := fun p q r u => d_om*kd p r*kd q u - Σ[e:tnt] d_Wt e p q*d_Wt e r u) (by rw [← nkd_eq]; exact f7)) hθ hτ hT hu hC
  have e1 := hc.final (k := tk) (nt := tnt) hm tq_lt (A := d_A) (K := oK) (UW := d_UW) (dQ := d_dQ) (tMaj h2) hV (θ := d_th) (W := d_W) (B := d_B) (W' := d_Wp) (Wt := d_Wt) (WB := d_WB)
    (by intros; rfl) (by intros; rfl) (by intros; rfl) (by intros; rfl) eA eC eB
  exact e0.trans e1
theorem d_lower (h0 : One.Facts) (h1 : Rk.Facts) (h2 : Two.Facts) (h : LBd.Facts)
    (hS : Regular ((molecule 7 4 nuclei).restrict fun ψ => PureSpin 4 ψ)) :
    enuc - 7*oEP + d_LB ≤ ((molecule 7 4 nuclei).restrict fun ψ => PureSpin 4 ψ).groundEnergy := by
  refine (Regular.le_groundEnergy_iff_states hS).2 fun ψ hψ => ?_
  --> ψ : (Fin 7 → Space) → ℝ;  hψ : ((molecule 7 4 nuclei).restrict fun ψ => PureSpin 4 ψ).IsState ψ
  --> ⊢ enuc - 7 * oEP + d_LB ≤ ((molecule 7 4 nuclei).restrict fun ψ => PureSpin 4 ψ).energy ψ
  obtain ⟨v, V, n1, hv, hV, e⟩ := energy_ge (up := 4) h0 h1 (by omega) ⟨hψ.1, hψ.2.1⟩ hψ.2.2.1.1 hψ.2.2.2
  --> v : Fock;  V : ℝ;  n1 : ⟪v, v⟫ = 1;  hv : Eig numF (sv (4, 7 - 4)) v;  hV : PairB anF v V
  --> e : enuc - 7 * oEP + ((∑ s ∈ range 2, bil nL oK (fun x => (anF s x) v) fun x => (anF s x) v) + V) ≤ (molecule 7 4 nuclei).energy ψ
  have O := orbitals_of_gramSchmidt (n := d_M) (M := nL) (U := d_P) (fun p _ => trial_gg p) pS d_C d_GW (fun p _ q _ => gg_S p q)
    (fun j _ i _ => by rw [d_GW]; rfl) (fun i p => by rw [d_P]) h.2.1
  --> O : Orbitals d_M (combine nL gg d_P)
  obtain ⟨a, c, b, d, hp⟩ := pq_inst (SP := d_SP) (SQ := d_SQ) O (by intros; rfl) (by intros; /-> i✝ j✝ : ℕ  ⊢ d_SQ i✝ j✝ = pS i✝ j✝ - ∑ p ∈ range d_M, d_SP i✝ p * d_SP j✝ p -/ rfl)
  --> a c b d : Ops Fock
  --> hp : PQ d_M nL d_SP d_SQ d_P a c b d (fun s i => Fock.destroy s (gg i)) fun s => Fock.number s fun x => 1
  have := d_core h2 h hp hv (vb_of (F := tF) (z := fun s t μ ν => anF t ν (anF s μ v)) Rt_swap (fun _ _ _ _ => hp.anan ..) (tR_eq 0) (tR_eq 1) hV)
  --> this : d_LB * ⟪v, v⟫ ≤ (∑ s ∈ range 2, bil nL oK (fun x => (Fock.destroy s (gg x)) v) fun x => (Fock.destroy s (gg x)) v) + V
  rw [n1, mul_one] at this
  --> this : d_LB ≤ (∑ s ∈ range 2, bil nL oK (fun x => (Fock.destroy s (gg x)) v) fun x => (Fock.destroy s (gg x)) v) + V
  exact (add_le_add le_rfl this).trans e
end QM
end
end

-- Module LBq
def LBq.Facts : Prop :=
  (((0 : ℝ) < Numerics.«q_th») ∧ (((0 : ℝ) < Numerics.«q_ta») ∧ ((0 : ℝ) < Numerics.«q_om»))) ∧
  (∀ «i» : ℕ, «i» < Numerics.«q_M» → ((0 : ℝ) < (Numerics.«q_GW» «i» «i»))) ∧
  (∀ «t» : ℕ, «t» < (5 : ℕ) → ((0 : ℝ) ≤ (Numerics.«q_cap» «t»))) ∧
  (Numerics.psd Numerics.«tk» fun … (the rest restates the numerics in Lean)
section
noncomputable section
namespace QM
open Finset

open scoped RealInnerProductSpace
variable {H : Type*} [SeminormedAddCommGroup H] [InnerProductSpace ℝ H]
variable {M n m : ℕ} {SP SQ P : T2} {a c b d an : Ops H} {num : ℕ → H →ₗ[ℝ] H}
set_option maxHeartbeats 2000000
open Numerics
theorem q_modes (h : ∀ i < q_M, 0 < q_GW i i) : ∀ o < tno, ∀ i, tMo o i = Σ[p:q_M] q_Ro o p * q_P p i := fun o ho i => by
  --> ⊢ tMo o i = ∑ p ∈ range q_M, q_Ro o p * q_P p i
  have l : q_m + o + 1 ≤ q_M := by unfold q_M; /-> ⊢ q_m + o + 1 ≤ q_m + tno + dpar 304 -/ omega
  have p := Real.sqrt_pos.2 (h _ l)
  --> p : 0 < √(q_GW (q_m + o) (q_m + o))
  have e : q_C (q_m+o) i = tMo o i := by simp [q_C, ho]
  have e1 : q_GW (q_m+o) (q_m+o) / √(q_GW (q_m+o) (q_m+o)) * q_P (q_m+o) i = tMo o i - Σ[k:q_m+o] q_GW k (q_m+o) / √(q_GW k k) * q_P k i := by
    rw [Real.div_sqrt, q_P, e, mul_div_cancel₀ _ p.ne']
  simp only [q_Ro, ite_ms, ms_mul]
  --> ⊢ tMo o i = ∑ p ∈ range q_M, ms (q_m + o + 1) p (q_GW p (q_m + o) / √(q_GW p p) * q_P p i)
  rw [sum_ms l, sum_range_succ, e1]; /-> ⊢ tMo o i = ∑ x ∈ range (q_m + o), q_GW x (q_m + o) / √(q_GW x x) * q_P x i + (tMo o i - ∑ k ∈ range (q_m + o), q_GW k (q_m + o) / √(q_GW k k) * q_P k i) -/ ring
theorem q_GG_eq (t k l p T K L P) : q_GG t k l p T K L P = Σ[i:nL] q_x t k l p i * q_x T K L P i := by
  unfold q_GG q_Gt; split_ifs
  --> h✝ : tmk t k l p T K L P = 1  ⊢ q_dot t k l p T K L P = ∑ i ∈ range nL, q_x t k l p i * q_x T K L P i
  · rfl
  --> h✝¹ : ¬tmk t k l p T K L P = 1;  h✝ : tmk T K L P t k l p = 1
  --> ⊢ q_dot T K L P t k l p = ∑ i ∈ range nL, q_x t k l p i * q_x T K L P i
  · exact sum_congr rfl fun _ _ => mul_comm _ _
  --> h✝¹ : ¬tmk t k l p T K L P = 1;  h✝ : ¬tmk T K L P t k l p = 1
  --> ⊢ q_dot t k l p T K L P = ∑ i ∈ range nL, q_x t k l p i * q_x T K L P i
  · rfl
theorem q_Z_eq (i j) : q_Z i j = Σ[e:tnt] Σ[μ:nL] scat e (q_Xl e) μ i * Σ[ν:nL] scat e (q_Xl e) ν j * q_G μ ν := sum_congr rfl fun e _ => by
  --> ⊢ q_Z2 e i j = ∑ μ ∈ range nL, scat e (q_Xl e) μ i * ∑ ν ∈ range nL, scat e (q_Xl e) ν j * q_G μ ν
  have e1 : ∀ i, q_Z1 e j i = sel (tln (tsw e)) (tsu (tsw e)) (q_Zl e i) j := fun i => sel_skip (tln (tsw e)) (tsu (tsw e)) (q_Zl e i) j
  have e2 : q_Z2 e i j = sel (tln (tsw e)) (tsu (tsw e)) (q_Z1 e j) i := sel_skip (tln (tsw e)) (tsu (tsw e)) (q_Z1 e j) i
  simp only [scat, sum_sel' (tsu_lt e)]; rw [e2]; clear e2; /-> ⊢ sel (tln (tsw e)) (tsu (tsw e)) (q_Z1 e j) i = ∑ l ∈ range (tln e), sel (tln (tsw e)) (tsu (tsw e)) (q_Xl e l) i * ∑ l_1 ∈ range (tln e), sel (tln (tsw e)) (tsu (tsw e)) (q_Xl e l_1) j * q_G (tsu e l) (tsu e l_1) -/ tensor [sel_kd, e1, q_Zl, q_GX] []
theorem q_TT_eq (s t r u e) : Σ[μ ν:nL] scat e (q_Xl e) μ ν * (q_Lb s μ r * q_Lb t ν u) = q_TT s t r u e := by rw [sum_scat]; /-> ⊢ ∑ i ∈ range (tln e), ∑ j ∈ range (tln (tsw e)), q_Xl e i j * (q_Lb s (tsu e i) r * q_Lb t (tsu (tsw e) j) u) = q_TT s t r u e -/ tensor [q_TT, q_LX] []
theorem q_hP_eq (e p i) : q_hP p i e = Σ[μ ν:nL] scat e (q_Xl e) μ ν * (q_L i μ * q_SP ν p) := by rw [sum_scat]; /-> ⊢ q_hP p i e = ∑ i_1 ∈ range (tln e), ∑ j ∈ range (tln (tsw e)), q_Xl e i_1 j * (q_L i (tsu e i_1) * q_SP (tsu (tsw e) j) p) -/ tensor [q_hP, q_XP] []
theorem q_hL_eq (t e p i) : q_hL t p i e = Σ[μ ν:nL] scat e (q_Xl e) μ ν * (q_Lb t μ p * q_L i ν) := by rw [sum_scat]; /-> ⊢ q_hL t p i e = ∑ i_1 ∈ range (tln e), ∑ j ∈ range (tln (tsw e)), q_Xl e i_1 j * (q_Lb t (tsu e i_1) p * q_L i (tsu (tsw e) j)) -/ tensor [q_hL, q_LX] []
theorem q_dQ_eq (e f) : q_dQ e f = Σ[μ ν:nL] scat e (q_Xl e) μ ν * Σ[i j:nL] scat f (q_Xl f) i j * (q_G μ i * q_SQ ν j) := by
  simp only [sum_scat]; /-> ⊢ q_dQ e f = ∑ i ∈ range (tln e), ∑ j ∈ range (tln (tsw e)), q_Xl e i j * ∑ i_1 ∈ range (tln f), ∑ j_1 ∈ range (tln (tsw f)), q_Xl f i_1 j_1 * (q_G (tsu e i) (tsu f i_1) * q_SQ (tsu (tsw e) j) (tsu (tsw f) j_1)) -/ tensor [q_dQ, q_XS, q_GX] []
theorem q_core (h2 : Two.Facts) (h : LBq.Facts) (hp : PQ q_M nL q_SP q_SQ q_P a c b d an num) {v V}
    (hv : Eig num (sv (5, 7-5)) v) (hV : VB (tk*4+tnt+tnm) (tR 0) (tR 1) (PR an v) V) :
    q_LB * Nm[v] ≤ Σ[s:2] bil nL oK (an s · v) (an s · v) + V := by
  obtain ⟨⟨hθ, hτ, hω⟩, f1, f2, f3, f4, f5, f6, f7, f8, f9, f10, f11, f12, f13, -⟩ := h
  --> hθ : 0 < q_th;  hτ : 0 < q_ta;  hω : 0 < q_om;  f1 : ∀ i < q_M, 0 < q_GW i i
  --> f2 : ∀ t < 5, 0 ≤ q_cap t;  f3 : psd tk fun i j => nkd i j - q_KC (max i j) (min i j)
  --> f4 : ∀ t < 5, psd (tk + q_M) fun i j => if i < tk then if j < tk then q_cap t * q_U 5 i j - q_U t i j else -q_UO t (j - tk) i else if j < tk then -q_UO t (i - tk) j else q_Ct t (i - tk) (j - tk) + q_cap t * nkd (i - tk) (j - tk) - ∑ l ∈ range tk, q_SP (tq l) (i - tk) * q_UO t (j - tk) l
  --> f5 : ∀ t < 2, psd ((tk + q_M) * 4) fun I J => q_pm t (I / 4) (I % 4) (J / 4) (J % 4)
  --> f6 : ∀ e < tnt, ∀ p < q_m, ∀ r < q_m, q_Wt (tsw e) r p = q_Wt e p r
  --> f7 : psd (q_m * q_m) fun I J => q_om * nkd (I / q_m) (J / q_m) * nkd (I % q_m) (J % q_m) - ∑ e ∈ range tnt, q_Wt e (I / q_m) (I % q_m) * q_Wt e (J / q_m) (J % q_m)
  --> f8 : psd (nL + nL) fun i j => if i < nL then if j < nL then q_A i j - q_cz * q_Z i j + ∑ p ∈ range q_M, q_Lq i p * q_P p j else q_IP (j - nL) i else if j < nL then q_IP (i - nL) j else q_G (i - nL) (j - nL)
  --> f9 : ∀ p < q_M, ∀ q < p, tPP (p * (p - 1) / 2 + q) = p ∧ tQQ (p * (p - 1) / 2 + q) = q
  --> f10 : ∀ a < 5 + 1, ∀ b < 8 - 5, q_LB < q_val a b
  --> f11 : ∀ a < 5 + 1, ∀ b < 8 - 5, ∀ s < 2, psd q_M fun p q => q_r1 (q_ce a b) s p q + ∑ t ∈ range 2, (q_sv a b t - nkd t s) * q_cA (q_ce a b) s t p q - dm 340 (a * 4 + b) s * nkd p q + ∑ j ∈ range 5, q_Fo a b s j p * q_Fo a b s j q
  --> f12 : ∀ e < q_nce, ∀ s < 2, psd (q_M * (q_M - 1) / 2) fun I J => q_Ra e s (tPP I) (tQQ I) (tPP J) (tQQ J)
  --> f13 : ∀ e < q_nce, psd (q_M * q_M) fun I J => q_R e 0 1 (I / q_M) (I % q_M) (J / q_M) (J % q_M) + q_R e 1 0 (I % q_M) (I / q_M) (J % q_M) (J / q_M)
  have hm : q_m ≤ q_M := by unfold q_M; /-> ⊢ q_m ≤ q_m + tno + dpar 304 -/ omega
  have hc := hp.toCAR
  --> hc : CAR q_M a c
  have hN : Σ[s:2] sv (5, 7-5) s = 7 := by norm_num [sum_range_succ, sv]
  have hT : Tot num 7 v := by rw [Tot, sum_congr rfl hv, ← sum_smul, hN]
  have p1 := PR_dense h2 hp (q_modes f1) v
  --> p1 : ∀ (s t j : ℕ), j ∈ range tk → ∀ o ∈ range 4, PR an v s t (j * 4 + o) = (lc q_M (a t) (q_Ro o)) ((an s (tq j)) v)
  have p3 := PR_misc h2 hp (q_modes f1) v
  --> p3 : ∀ (s t e : ℕ), e ∈ range tnm → PR an v s t (tk * 4 + tnt + e) = ∑ r ∈ range q_M, ∑ u ∈ range q_M, (q_Ro (tmi e 0) r * q_Ro (tmi e 1) u) • (a t u) ((a s r) v)
  obtain ⟨u, hu, e0⟩ := hp.sectors hv q_LB q_th⁻¹ q_h0 q_h1 q_h2 q_y0 q_f1 q_f2 (by
    --> ⊢ ∀ (k : ℕ × ℕ), k.1 ≤ (5, 7 - 5).1 → k.2 ≤ (5, 7 - 5).2 → ∀ (v : H), Eig (NP q_M a c) (sv k) v → q_LB * ⟪v, v⟫ ≤ ev q_M a q_h0 q_h1 q_h2 v - (if k = (5, 7 - 5) then 0 else q_th⁻¹) * ev q_M a q_y0 q_f1 q_f2 v
    rintro ⟨x, y⟩ hx hy v hv
    --> hv✝ : Eig num (sv (5, 7 - 5)) v✝;  hV : VB (tk * 4 + tnt + tnm) (tR 0) (tR 1) (PR an v✝) V
    --> hT : Tot num 7 v✝
    --> p1 : ∀ (s t j : ℕ), j ∈ range tk → ∀ o ∈ range 4, PR an v✝ s t (j * 4 + o) = (lc q_M (a t) (q_Ro o)) ((an s (tq j)) v✝)
    --> p3 : ∀ (s t e : ℕ), e ∈ range tnm → PR an v✝ s t (tk * 4 + tnt + e) = ∑ r ∈ range q_M, ∑ u ∈ range q_M, … • (a t u) ((a s r) v✝)
    --> x y : ℕ;  hx : (x, y).1 ≤ (5, 7 - 5).1;  hy : (x, y).2 ≤ (5, 7 - 5).2
    --> hv : Eig (NP q_M a c) (sv (x, y)) v
    --> ⊢ q_LB * ⟪v, v⟫ ≤ ev q_M a q_h0 q_h1 q_h2 v - (if (x, y) = (5, 7 - 5) then 0 else q_th⁻¹) * ev q_M a q_y0 q_f1 q_f2 v
    have hx' : x < 5 + 1 := by simp at hx; /-> hx : x ≤ 5 -/ omega
    have hy' : y < 8 - 5 := by simp at hy; /-> hy : y ≤ 2 -/ omega
    have he : q_ce x y < q_nce := by
      have := Nat.mod_lt (dn 341 (x*4+y)) (show 0 < dpar 310 + 1 by omega)
      --> this : dn 341 (x * 4 + y) % (dpar 310 + 1) < dpar 310 + 1
      unfold q_ce q_nce; /-> ⊢ (if x = 5 ∧ y = 7 - 5 then 0 else dn 341 (x * 4 + y) % (dpar 310 + 1) + 1) < dpar 310 + 2 -/ split_ifs <;> omega
    have hw : (if (x, y) = (5, 7-5) then 0 else q_th⁻¹) = q_cw (q_ce x y) := by
      simp only [Prod.mk.injEq]; unfold q_ce; /-> ⊢ (if x = 5 ∧ y = 7 - 5 then 0 else q_th⁻¹) = q_cw (if x = 5 ∧ y = 7 - 5 then 0 else dn 341 (x * 4 + y) % (dpar 310 + 1) + 1) -/ split_ifs <;> simp [q_cw]
    rw [hw]
    --> ⊢ q_LB * ⟪v, v⟫ ≤ ev q_M a q_h0 q_h1 q_h2 v - q_cw (q_ce x y) * ev q_M a q_y0 q_f1 q_f2 v
    exact hc.cert (P := tPP) (Q := tQQ) f9 (q_cL (q_ce x y)) (q_cO (q_ce x y)) q_cF (q_cY (q_ce x y)) (q_R (q_ce x y)) (q_cA (q_ce x y)) (q_r1 (q_ce x y))
      (q_Fo x y) (dm 340 (x*4+y)) (sv (x, y)) (by rfl) (by rfl) (by rfl) (f12 _ he) (f13 _ he) (by rw [← nkd_eq]; exact f11 x hx' y hy') (f10 x hx' y hy') hv)
  --> u : H;  hu : ∀ s ∈ range 2, ∀ i ∈ range nL, Null ((b s i) u)
  --> e0 : q_LB * ⟪v, v⟫ ≤ ev q_M a q_h0 q_h1 q_h2 v - q_th⁻¹ * ev q_M a q_y0 q_f1 q_f2 (v - u)
  have hY : LInv tk (fun i j => q_SQ (tq i) (tq j)) (q_U 5) :=
    linv_of (D := q_XD 5) (X := q_X 5) (KX := q_KX) (C := q_KC) rfl (fun i j => by simp only [q_SQ, pS_comm (tq i), mul_comm (q_SP (tq i) _)])
      (fun i j h => if_pos h) (fun i j h => if_pos h) (by rw [← nkd_eq]; /-> ⊢ psd tk fun i j => nkd i j - q_KC (max i j) (min i j) -/ exact f3)
      (gram_half (n := tk) (D := q_XD 5) (X := q_X 5) (U := q_Uh 5) rfl fun i j h => if_pos h)
  have eA := hp.sideA (k := tk) (nt := tnt) (nm := tnm) (YO := q_UO 5) (OO := q_OO) tq_lt hY (by intros; rfl) (by intros; rfl) (U := q_U) (C := q_Ct) (UO := q_UO) (E := q_E) (Ep := q_Ep) (N := q_N)
    (Pm := fun e r u => q_Pm r u e) (PU := fun e r u => q_PU r u e) (hs1 := q_hs1) (κ := tka) (act := q_act) (Ro := q_Ro) (kk := q_kk) (Um := tUF 5) (cap := q_cap) (w := q_w)
    (hs2 := q_hs2) (CD := q_CD) (UD := tUD) (hm2 := q_hm2) (pr := PR an v) (by intros; rfl) f2 (fun _ _ => abs_nonneg _) (fun t i j => by rw [q_U, q_U, max_comm, min_comm]) (by intros; /-> t✝ p✝ j✝ : ℕ  ⊢ q_UO t✝ p✝ j✝ = ∑ l ∈ range tk, q_U t✝ j✝ l * q_SP (tq l) p✝ -/ rfl)
    (by rw [← nkd_eq]; exact f4) (by intros; rfl) (by intros; rfl) f5 (by rw [← nkd_eq]; intros; rfl) (by intros; rfl) (by intros; rfl) (by intros; rfl) (by intros; rfl) hv hN p1 p3
  --> eA : (∑ s ∈ range 2, bil tk (fun i j => ∑ t ∈ range 5, q_w t * q_U t i j) (fun j => (an s (tq j)) v) fun j => (an s (tq j)) v) + ev q_M a (-7 * ∑ t ∈ range 5, q_w t * q_cap t) q_hs1 (fun x t p q r u => q_hs2 t p q r u + q_hm2 p q r u) v ≤ ∑ s ∈ range 2, ∑ t ∈ range 2, bil (tk * 4 + tnt + tnm) (blk tk tnt tUD (tUF 5)) (PR an v s t) (PR an v s t)
  have eT : ∀ s t r u e, Σ[μ ν:nL] scat e (q_Xl e) μ ν * (q_Lb s μ r * q_Lb t ν u) = q_TT s t r u e := q_TT_eq
  obtain ⟨C, eC, hC⟩ := hp.cross (k := tk) (nt := tnt) (nm := tnm) (m := q_m) (sw := tsw) tq_lt (X := fun e => scat e (q_Xl e)) (Ft := fun e => tF (tk*4+e)) (Λ := q_Lb) (W' := q_Wp)
    (Wt := q_Wt) (Pm := fun e r u => q_Pm r u e) (hP := fun e p i => q_hP p i e) (Ro := q_Ro) (L := q_L) (T := q_T) (x := q_x) (hL := fun t e p i => q_hL t p i e) (pr := PR an v) (v := v)
    (tsw_ok h2) (scat_split h2 (X := q_Xl) (D := fun e i j => dm 315 (e*tns+i) j) (by intros; /-> e✝ i✝ j✝ : ℕ  ⊢ q_Xl e✝ i✝ j✝ = (tFs e✝ i✝ j✝ + tFs (tsw e✝) j✝ i✝) / 2 + dm 315 (e✝ * tns + i✝) j✝ - dm 315 (tsw e✝ * tns + j✝) i✝ -/ rfl))
    (fun e he => by ext p l; simp only [q_Wp, tU_eq, blk2 he, zero_mul, sum_const_zero, sub_zero, q_Wt]) (by simpa only [mem_range] using f6)
    (by simp only [eT]; intros; rfl) (by intros; rfl) q_hP_eq q_hL_eq p1 (by intros; rfl) p3
  --> C : ℕ → ℕ → H
  --> eC : ∑ s ∈ range 2, ∑ t ∈ range 2, ∑ i ∈ range (tk * 4 + tnt + tnm), ⟪xi q_m a (q_Wp i) s t v, PR an v s t i⟫ = ∑ s ∈ range 2, ∑ μ ∈ range nL, ⟪C s μ, (an s μ) v - ∑ p ∈ range q_M, q_Lb s μ p • (a s p) v⟫ + ∑ s ∈ range 2, ∑ t ∈ range 2, ∑ p ∈ range q_m, ∑ l ∈ range q_m, ∑ r ∈ range q_M, ∑ u ∈ range q_M, q_T s t p l r u * ⟪(a t l) ((a s p) v), (a t u) ((a s r) v)⟫
  --> hC : ∀ (s i : ℕ) (y : T1), ∑ j ∈ range nL, q_L i j • C s j - ∑ r ∈ range q_m, y r • (a s r) v = ∑ t ∈ range 2, ∑ e ∈ range tnt, (lc nL (d t) fun ν => ∑ μ ∈ range nL, q_L i μ * scat e (q_Xl e) μ ν) (xi q_m a (q_Wt e) s t v) + op3 q_M q_m a c (fun t r l p => q_x t r l p i) y s v
  have eB := hp.sideB (nt := tnt) hm (A := q_A) (Z := q_Z) (G := q_G) (H0 := dsym 317) (La := q_La) (L := q_L) (ZS := q_ZS) (Lq := q_Lq) (dQ := q_dQ) (X := fun e => scat e (q_Xl e)) (Λ := q_Lb)
    (Wt := q_Wt) (lam := q_lam) (Y := q_Y) (hb1 := q_hb1) (x := q_x) (GG := q_GG) (XX := q_XX) (θ := q_th) (τ := q_ta) (ω := q_om) q_chi
    (gram_half (n := nL) (D := dm 314) (X := q_L) (U := q_Gh) rfl fun i j h => if_pos h) q_Z_eq q_dQ_eq (by intros; rfl) (by intros; rfl) (by rw [← nkd_eq]; exact f8) (by intros; rfl) q_GG_eq (by intros; rfl) (by intros; rfl) (by intros; /-> s✝ p✝ r✝ : ℕ  ⊢ q_hb1 s✝ p✝ r✝ = (dsym 317 p✝ r✝ + if p✝ < q_m then if r✝ < q_m then q_Y s✝ p✝ r✝ else 0 else 0) - 30 * q_om / q_ta * (1 - q_chi p✝) * (1 - q_chi r✝) * ∑ k ∈ range q_m, ∑ l ∈ range q_m, q_GG s✝ k l p✝ s✝ k l r✝ -/ rfl)
    hω.le (psd_pair (M := q_m) (R := fun p q r u => q_om*kd p r*kd q u - Σ[e:tnt] q_Wt e p q*q_Wt e r u) (by rw [← nkd_eq]; exact f7)) hθ hτ hT hu hC
  have e1 := hc.final (k := tk) (nt := tnt) hm tq_lt (A := q_A) (K := oK) (UW := q_UW) (dQ := q_dQ) (tMaj h2) hV (θ := q_th) (W := q_W) (B := q_B) (W' := q_Wp) (Wt := q_Wt) (WB := q_WB)
    (by intros; rfl) (by intros; rfl) (by intros; rfl) (by intros; rfl) eA eC eB
  exact e0.trans e1
theorem q_lower (h0 : One.Facts) (h1 : Rk.Facts) (h2 : Two.Facts) (h : LBq.Facts)
    (hS : Regular ((molecule 7 5 nuclei).restrict fun ψ => PureSpin 5 ψ)) :
    enuc - 7*oEP + q_LB ≤ ((molecule 7 5 nuclei).restrict fun ψ => PureSpin 5 ψ).groundEnergy := by
  refine (Regular.le_groundEnergy_iff_states hS).2 fun ψ hψ => ?_
  --> ψ : (Fin 7 → Space) → ℝ;  hψ : ((molecule 7 5 nuclei).restrict fun ψ => PureSpin 5 ψ).IsState ψ
  --> ⊢ enuc - 7 * oEP + q_LB ≤ ((molecule 7 5 nuclei).restrict fun ψ => PureSpin 5 ψ).energy ψ
  obtain ⟨v, V, n1, hv, hV, e⟩ := energy_ge (up := 5) h0 h1 (by omega) ⟨hψ.1, hψ.2.1⟩ hψ.2.2.1.1 hψ.2.2.2
  --> v : Fock;  V : ℝ;  n1 : ⟪v, v⟫ = 1;  hv : Eig numF (sv (5, 7 - 5)) v;  hV : PairB anF v V
  --> e : enuc - 7 * oEP + ((∑ s ∈ range 2, bil nL oK (fun x => (anF s x) v) fun x => (anF s x) v) + V) ≤ (molecule 7 5 nuclei).energy ψ
  have O := orbitals_of_gramSchmidt (n := q_M) (M := nL) (U := q_P) (fun p _ => trial_gg p) pS q_C q_GW (fun p _ q _ => gg_S p q)
    (fun j _ i _ => by rw [q_GW]; rfl) (fun i p => by rw [q_P]) h.2.1
  --> O : Orbitals q_M (combine nL gg q_P)
  obtain ⟨a, c, b, d, hp⟩ := pq_inst (SP := q_SP) (SQ := q_SQ) O (by intros; rfl) (by intros; /-> i✝ j✝ : ℕ  ⊢ q_SQ i✝ j✝ = pS i✝ j✝ - ∑ p ∈ range q_M, q_SP i✝ p * q_SP j✝ p -/ rfl)
  --> a c b d : Ops Fock
  --> hp : PQ q_M nL q_SP q_SQ q_P a c b d (fun s i => Fock.destroy s (gg i)) fun s => Fock.number s fun x => 1
  have := q_core h2 h hp hv (vb_of (F := tF) (z := fun s t μ ν => anF t ν (anF s μ v)) Rt_swap (fun _ _ _ _ => hp.anan ..) (tR_eq 0) (tR_eq 1) hV)
  --> this : q_LB * ⟪v, v⟫ ≤ (∑ s ∈ range 2, bil nL oK (fun x => (Fock.destroy s (gg x)) v) fun x => (Fock.destroy s (gg x)) v) + V
  rw [n1, mul_one] at this
  --> this : q_LB ≤ (∑ s ∈ range 2, bil nL oK (fun x => (Fock.destroy s (gg x)) v) fun x => (Fock.destroy s (gg x)) v) + V
  exact (add_le_add le_rfl this).trans e
end QM
end
end

-- Module Main
def Main.Facts : Prop :=
  ((0.2286131 : ℝ) < ((((Numerics.«enuc» - ((7 : ℝ) * Numerics.«oEP»)) + Numerics.«q_LB») - Numerics.«d_UB»))) ∧
  (((Numerics.«q_UB» - ((Numerics.«enuc» - ((7 : ℝ) * Numerics.«oEP»)) + Numerics.«d_LB»))) < (0.9983917 : ℝ)) ∧
  True
theorem Facts.UBs (h : _root_.Facts) : UBs.Facts :=
  ⟨h.1, trivial⟩
theorem Facts.UBd (h : _root_.Facts) : UBd.Facts :=
  ⟨h.2.1, h.2.2.1, h.2.2.2.1, h.2.2.2.2.1, h.2.2.2.2.2.1, h.2.2.2.2.2.2.1, trivial⟩
theorem Facts.UBq (h : _root_.Facts) : UBq.Facts := …  -- left out, as it's much like another proof
theorem Facts.Rk (h : _root_.Facts) : Rk.Facts :=
  ⟨h.2.2.2.2.2.2.2.2.2.2.2.2.2.1, h.2.2.2.2.2.2.2.2.2.2.2.2.2.2.1, trivial⟩
theorem Facts.Two (h : _root_.Facts) : Two.Facts := …  -- left out, as it's much like another proof
theorem Facts.One (h : _root_.Facts) : One.Facts := …  -- left out, as it's much like another proof
theorem Facts.LBd (h : _root_.Facts) : LBd.Facts :=
  ⟨h.2.2.2.2.2.2.2.2.2.2.2.2.2.2.2.2.2.2.2.2.2.2.2.2.2.2.2.2.2.1, h.2.2.2.2.2.2.2.2.2.2.2.2.2.2.2.2.2.2.2.2.2.2.2.2.2.2.2.2.2.2.1, h.2.2.2.2.2.2.2.2.2.2.2.2.2.2.2.2.2.2.2.2.2.2.2.2.2.2.2.2.2.2.2.1, h.2.2.2.2.2.2.2.2.2.2.2.2.2.2.2.2.2.2.2.2.2.2.2.2.2.2.2.2.2.2.2.2.1, h.2.2.2.2.2.2.2.2.2.2.2.2.2.2.2.2.2.2.2.2.2.2.2.2.2.2.2.2.2.2.2.2.2.1, h.2.2.2.2.2.2.2.2.2.2.2.2.2.2.2.2.2.2.2.2.2.2.2.2.2.2.2.2.2.2.2.2.2.2.1, h.2.2.2.2.2.2.2.2.2.2.2.2.2.2.2.2.2.2.2.2.2.2.2.2.2.2.2.2.2.2.2.2.2.2.2.1, h.2.2.2.2.2.2.2.2.2.2.2.2.2.2.2.2.2.2.2.2.2.2.2.2.2.2.2.2.2.2.2.2.2.2.2.2.1, h.2.2.2.2.2.2.2.2.2.2.2.2.2.2.2.2.2.2.2.2.2.2.2.2.2.2.2.2.2.2.2.2.2.2.2.2.2.1, h.2.2.2.2.2.2.2.2.2.2.2.2.2.2.2.2.2.2.2.2.2.2.2.2.2.2.2.2.2.2.2.2.2.2.2.2.2.2.1, h.2.2.2.2.2.2.2.2.2.2.2.2.2.2.2.2.2.2.2.2.2.2.2.2.2.2.2.2.2.2.2.2.2.2.2.2.2.2.2.1, h.2.2.2.2.2.2.2.2.2.2.2.2.2.2.2.2.2.2.2.2.2.2.2.2.2.2.2.2.2.2.2.2.2.2.2.2.2.2.2.2.1, h.2.2.2.2.2.2.2.2.2.2.2.2.2.2.2.2.2.2.2.2.2.2.2.2.2.2.2.2.2.2.2.2.2.2.2.2.2.2.2.2.2.1, h.2.2.2.2.2.2.2.2.2.2.2.2.2.2.2.2.2.2.2.2.2.2.2.2.2.2.2.2.2.2.2.2.2.2.2.2.2.2.2.2.2.2.1, trivial⟩
theorem Facts.LBq (h : _root_.Facts) : LBq.Facts :=
  ⟨h.2.2.2.2.2.2.2.2.2.2.2.2.2.2.2.2.2.2.2.2.2.2.2.2.2.2.2.2.2.2.2.2.2.2.2.2.2.2.2.2.2.2.2.1, h.2.2.2.2.2.2.2.2.2.2.2.2.2.2.2.2.2.2.2.2.2.2.2.2.2.2.2.2.2.2.2.2.2.2.2.2.2.2.2.2.2.2.2.2.1, h.2.2.2.2.2.2.2.2.2.2.2.2.2.2.2.2.2.2.2.2.2.2.2.2.2.2.2.2.2.2.2.2.2.2.2.2.2.2.2.2.2.2.2.2.2.1, h.2.2.2.2.2.2.2.2.2.2.2.2.2.2.2.2.2.2.2.2.2.2.2.2.2.2.2.2.2.2.2.2.2.2.2.2.2.2.2.2.2.2.2.2.2.2.1, h.2.2.2.2.2.2.2.2.2.2.2.2.2.2.2.2.2.2.2.2.2.2.2.2.2.2.2.2.2.2.2.2.2.2.2.2.2.2.2.2.2.2.2.2.2.2.2.1, h.2.2.2.2.2.2.2.2.2.2.2.2.2.2.2.2.2.2.2.2.2.2.2.2.2.2.2.2.2.2.2.2.2.2.2.2.2.2.2.2.2.2.2.2.2.2.2.2.1, h.2.2.2.2.2.2.2.2.2.2.2.2.2.2.2.2.2.2.2.2.2.2.2.2.2.2.2.2.2.2.2.2.2.2.2.2.2.2.2.2.2.2.2.2.2.2.2.2.2.1, h.2.2.2.2.2.2.2.2.2.2.2.2.2.2.2.2.2.2.2.2.2.2.2.2.2.2.2.2.2.2.2.2.2.2.2.2.2.2.2.2.2.2.2.2.2.2.2.2.2.2.1, h.2.2.2.2.2.2.2.2.2.2.2.2.2.2.2.2.2.2.2.2.2.2.2.2.2.2.2.2.2.2.2.2.2.2.2.2.2.2.2.2.2.2.2.2.2.2.2.2.2.2.2.1, h.2.2.2.2.2.2.2.2.2.2.2.2.2.2.2.2.2.2.2.2.2.2.2.2.2.2.2.2.2.2.2.2.2.2.2.2.2.2.2.2.2.2.2.2.2.2.2.2.2.2.2.2.1, h.2.2.2.2.2.2.2.2.2.2.2.2.2.2.2.2.2.2.2.2.2.2.2.2.2.2.2.2.2.2.2.2.2.2.2.2.2.2.2.2.2.2.2.2.2.2.2.2.2.2.2.2.2.1, h.2.2.2.2.2.2.2.2.2.2.2.2.2.2.2.2.2.2.2.2.2.2.2.2.2.2.2.2.2.2.2.2.2.2.2.2.2.2.2.2.2.2.2.2.2.2.2.2.2.2.2.2.2.2.1, h.2.2.2.2.2.2.2.2.2.2.2.2.2.2.2.2.2.2.2.2.2.2.2.2.2.2.2.2.2.2.2.2.2.2.2.2.2.2.2.2.2.2.2.2.2.2.2.2.2.2.2.2.2.2.2.1, h.2.2.2.2.2.2.2.2.2.2.2.2.2.2.2.2.2.2.2.2.2.2.2.2.2.2.2.2.2.2.2.2.2.2.2.2.2.2.2.2.2.2.2.2.2.2.2.2.2.2.2.2.2.2.2.2.1, trivial⟩
theorem Facts.Main (h : _root_.Facts) : Main.Facts := …  -- left out, as it's much like another proof
section
theorem main : Facts → Claim (0.2286131) ∧ ¬Claim (0.9983917) := fun h => by
  --> ⊢ Claim 0.2286131 ∧ ¬Claim 0.9983917
  obtain ⟨rd, ud⟩ := QM.d_upper h.UBs h.UBd
  --> rd : QM.Regular ((molecule 7 4 nuclei).restrict fun ψ => PureSpin 4 ψ)
  --> ud : ((molecule 7 4 nuclei).restrict fun ψ => PureSpin 4 ψ).groundEnergy < Numerics.d_UB
  obtain ⟨rq, uq⟩ := QM.q_upper h.UBs h.UBq
  --> rq : QM.Regular ((molecule 7 5 nuclei).restrict fun ψ => PureSpin 5 ψ)
  --> uq : ((molecule 7 5 nuclei).restrict fun ψ => PureSpin 5 ψ).groundEnergy < Numerics.q_UB
  have ld := QM.d_lower h.One h.Rk h.Two h.LBd rd
  --> ld : Numerics.enuc - 7 * Numerics.oEP + Numerics.d_LB ≤ ((molecule 7 4 nuclei).restrict fun ψ => PureSpin 4 ψ).groundEnergy
  have lq := QM.q_lower h.One h.Rk h.Two h.LBq rq
  --> lq : Numerics.enuc - 7 * Numerics.oEP + Numerics.q_LB ≤ ((molecule 7 5 nuclei).restrict fun ψ => PureSpin 5 ψ).groundEnergy
  obtain ⟨a, b, -⟩ := h.Main
  --> a : 0.2286131 < Numerics.enuc - 7 * Numerics.oEP + Numerics.q_LB - Numerics.d_UB
  --> b : Numerics.q_UB - (Numerics.enuc - 7 * Numerics.oEP + Numerics.d_LB) < 0.9983917
  unfold Claim quantity states reference
  --> ⊢ 0.2286131 ≤ ((molecule 7 5 nuclei).restrict fun ψ => PureSpin 5 ψ).groundEnergy - ((molecule 7 4 nuclei).restrict fun ψ => PureSpin 4 ψ).groundEnergy ∧ ¬0.9983917 ≤ ((molecule 7 5 nuclei).restrict fun ψ => PureSpin 5 ψ).groundEnergy - ((molecule 7 4 nuclei).restrict fun ψ => PureSpin 4 ψ).groundEnergy
  constructor
  --> ⊢ 0.2286131 ≤ ((molecule 7 5 nuclei).restrict fun ψ => PureSpin 5 ψ).groundEnergy - ((molecule 7 4 nuclei).restrict fun ψ => PureSpin 4 ψ).groundEnergy
  · linarith
  --> ⊢ ¬0.9983917 ≤ ((molecule 7 5 nuclei).restrict fun ψ => PureSpin 5 ψ).groundEnergy - ((molecule 7 4 nuclei).restrict fun ψ => PureSpin 4 ψ).groundEnergy
  · intro c
    --> c : 0.9983917 ≤ ((molecule 7 5 nuclei).restrict fun ψ => PureSpin 5 ψ).groundEnergy - ((molecule 7 4 nuclei).restrict fun ψ => PureSpin 4 ψ).groundEnergy
    --> ⊢ False
    linarith
end
```
